# Lyapunov exponent of a binary alloy chain: bounds proved in Lean

## Problem

A particle hops on a chain whose sites have potential +5/4 or −5/4, independently and with equal probability (the Anderson–Bernoulli model). At energy 1/2, the transfer matrix of a site has rows (a, −1) and (1, 0), where a is −3/4 or 7/4. Let M(n) be the product of n independent such matrices. The number is the Lyapunov exponent: the limit of E[log ‖M(n)‖]/n, with the natural logarithm.

## Result

The exact value is between 0.234536449839874258537028 and 0.234536449839874539985428. The gap is 1.2e-15 of its size. This result is probabilistic: some of the numerical facts use random numbers, and the proof shows that the chance of a false bound passing is at most 10⁻⁹.

## The claim in Lean 4

```lean
import Mathlib

namespace Problem

noncomputable section

def transfer (b : Bool) : Matrix (Fin 2) (Fin 2) ℝ := !![if b then 7 / 4 else -3 / 4, -1; 1, 0]

def product {n : ℕ} (ω : Fin n → Bool) : Matrix (Fin 2) (Fin 2) ℝ :=
  (List.ofFn fun k => transfer (ω k)).prod

def meanLogNorm (n : ℕ) : ℝ :=
  (∑ ω : Fin n → Bool, Real.log (Real.sqrt (∑ i, ∑ j, product ω i j ^ 2))) / 2 ^ n

end

end Problem

noncomputable def value : ℝ :=
  Filter.limsup (fun n : ℕ => Problem.meanLogNorm n / (n : ℝ)) Filter.atTop

def Lower (b : ℝ) : Prop := b ≤ value

def Upper (b : ℝ) : Prop := value ≤ b
```

## Numerical facts for the lower bound

The proof assumes some finite numerical facts, as the proposition `Facts`, with their definitions in the namespace `Numerics`. They were checked in ball arithmetic by a generated program, which isn't shown.

Some assertions are random. `Passes d` says that those hold for a draw `d` of independent uniform numbers, whose law is `Chance.law`. Of them, `Facts` says only that they hold with probability above 10⁻⁹.

## Proof for the lower bound

Comments that start with `-->` or `/->` are Lean's own output: what is new in the first goal and its hypotheses before the next tactic, apart from very long entries. In them, … is a subterm that hasn't changed since that goal or hypothesis was last shown.

```lean
section -- Ly.Tac

/-! Tactics for reasoning about the program. -/
open Lean Meta Elab Tactic

/-- A power, as a literal. -/
macro:max b:num noWs "~" noWs n:num : term => pure (Syntax.mkNumLit (toString (b.getNat ^ n.getNat)))

def Holds {α : Type} (x : α) (P : α → Prop) : Prop := P x
/-- A table, as its own entry i sees it. -/
def before (T : ℕ → ℕ) (i y : ℕ) : ℕ := if y < i ∨ y < i / 2 ∨ y < i / 4 ∨ y < i / 8 then T y else 0
lemma before_eq {T : ℕ → ℕ} {i y : ℕ} (h : y < i) : before T i y = T y := if_pos (.inl h)

namespace Ly.Tac
def named (n : Name) : MetaM (Option Expr) := return ((← getLCtx).findFromUserName? n).map (·.toExpr)
mutual
partial def witness (f n : Name) (t : Expr) : MetaM Expr := do
  if ← isProp t then return ← restate f t
  if let .const c@(.str `Numerics _) _ := t then
    let rec go (t : Expr) (xs : Array Expr) : MetaM Expr := do
      let .forallE n d b _ := t | return mkAppN (mkConst (c ++ `mk)) xs
      go b (xs.push (← witness f n (d.instantiateRev xs)))
    return ← go (← getConstInfo (c ++ `mk)).type #[]
  let some i := (← getEnv).find? (f ++ n) | return (← named n).get!
  return mkAppN (mkConst i.name) (← i.type.getForallBinderNames.dropLast.toArray.filterMapM named)

/-- Proves a restatement of the function f. Only the kernel checks that the two sides agree. -/
partial def restate (f : Name) (goal : Expr) : MetaM Expr := do
  if goal.isForall then return ← forallTelescope goal fun xs b => do mkLambdaFVars xs (← restate f b)
  match_expr goal with
  | And a b => return mkApp4 (mkConst ``And.intro) a b (← restate f a) (← restate f b)
  | Exists t p =>
    let x ← witness f p.bindingName! t
    return mkApp4 (mkConst ``Exists.intro [1]) t p x (← restate f (p.beta #[x]))
  | Eq t a _ =>
    if let .const c _ := a.getAppFn then
      if ← isRecursiveDefinition c then
        return mkAppN (mkConst (← getUnfoldEqnFor? c).get!) a.getAppArgs
    return mkApp2 (mkConst ``Eq.refl [1]) t a
  | Holds _ x p => lambdaTelescope x fun ds x => do
    let v ← if x.getAppFn.isFVar then pure (← x.getAppFn.fvarId!.getDecl).value else pure (← getConstInfo x.getAppFn.constName!).value!
    let rec go (t : Expr) (xs : Array Expr) : MetaM Expr := do
      if let .letE n ty v b _ := t.consumeMData then
        let v := v.instantiateRev xs
        unless v.hasAnyFVar (ds.contains <| .fvar ·) do return ← withLetDecl n ty v fun y => go b (xs.push y)
      let r ← mkLambdaFVars ds (t.instantiateRev xs)
      withLetDecl `out (← inferType r) r fun y => do
        mkLetFVars ((xs.extract x.getAppNumArgs).push y) (mkApp2 (mkConst ``id [0]) (p.beta #[y]) (← restate f (p.beta #[y])))
    go (x.getAppNumArgs.fold (fun _ _ e => e.consumeMData.bindingBody!) v) x.getAppArgs
  | _ => throwError "cannot restate {goal}"
end

elab "bridge" : tactic => withMainContext do
  let .str ns n := (← Term.getDeclName?).get! | return
  (← getMainGoal).assign (← restate (.str ns (n.dropEnd 3).toString) (← instantiateMVars (← getMainTarget)))

/-- Takes apart `∃ x, p ∧ ... ∧ q`, keeping the names. -/
elab "unpack " t:term : tactic => withMainContext do
  let rec names (e : Expr) (fuel : ℕ) : List Name := match fuel with
    | 0 => []
    | k + 1 => if e.isAppOf ``Exists then e.appArg!.bindingName! :: e.appArg!.bindingName!.appendAfter "_eq" :: names e.appArg!.bindingBody!.appArg! k else [`result_eq]
  let ps ← (names (← instantiateMVars (← inferType (← elabTerm t none))).appArg!.bindingBody! 999).toArray.mapM fun n => `(rcasesPat| $(mkIdent n):ident)
  evalTactic (← `(tactic| obtain ⟨$[$ps:rcasesPat],*⟩ := $t))

/-- Turns each `have x := v` in the goal into a variable with `x_eq : x = v`. -/
elab "lets" : tactic => do
 let old := (← (← getMainGoal).getDecl).lctx
 evalTactic (← `(tactic| try extract_lets -merge -useContext))
 liftMetaTactic fun g => do
  let ds := (← getLCtx).foldl (fun a d => if old.contains d.fvarId then a else a.push d) (#[] : Array LocalDecl)
  let (_, g) ← g.assertHypotheses (ds.map fun d => {userName := d.userName.eraseMacroScopes.appendAfter "_eq", type := mkApp3 (mkConst ``Eq [1]) d.type d.toExpr d.value, value := mkApp2 (mkConst ``Eq.refl [1]) d.type d.toExpr})
  return [← ds.foldrM (fun d g => do
    let x (g : MVarId) : MetaM FVarId := g.withContext do return (← getLocalDeclFromUserName d.userName).fvarId
    let g ← g.clearValue (← x g)
    g.rename (← x g) d.userName.eraseMacroScopes) g]
macro "body " ts:term,* : tactic => `(tactic| (rewrite [$[$ts:term],*]; lets))
set_option hygiene false in macro "expand " t:term : tactic => `(tactic| (have E := $t; revert E; lets; intro E))

theorem fact.hDiv (a b : ℕ) : b * (a / b) + a % b = a := Nat.div_add_mod a b
theorem fact.hMod (a b : ℕ) : b * (a / b) + a % b = a := Nat.div_add_mod a b
theorem fact.hMod' (a b : ℕ) (h : 0 < b) : a % b < b := Nat.mod_lt a h
theorem fact.hSub (a b : ℕ) : a ≤ a - b + b ∧ a - b ≤ a := by omega
theorem fact.hSub' (a b : ℕ) (h : b ≤ a) : a - b + b = a := by omega
theorem fact.min (a b : ℕ) : min a b ≤ a ∧ min a b ≤ b := by omega
theorem fact.max (a b : ℕ) : a ≤ max a b ∧ b ≤ max a b := by omega
theorem fact.abs (a : ℝ) : a ≤ |a| ∧ -a ≤ |a| := ⟨le_abs_self a, neg_le_abs a⟩
lemma le_r (a b : ℕ) : a ≤ b ↔ (a : ℝ) ≤ b := by simp
lemma lt_r (a b : ℕ) : a < b ↔ (a : ℝ) + 1 ≤ b := by norm_cast
lemma eq_r (a b : ℕ) : a = b ↔ (a : ℝ) = b := by simp
lemma le_g (a b : ℕ) : a ≤ b ↔ (a : ℝ) < b + 1 := by norm_cast; /-> ⊢ a ≤ b ↔ a < b + 1 -/ omega
lemma lt_g (a b : ℕ) : a < b ↔ (a : ℝ) < b := by simp

partial def conjuncts (p t : Expr) : Array (Expr × Expr) := match_expr t with
  | And a b => conjuncts (mkApp3 (mkConst ``And.left) a b p) a ++ conjuncts (mkApp3 (mkConst ``And.right) a b p) b
  | Not a => if a.isEq || a.isAppOf ``And || (conjuncts p a).isEmpty then #[] else #[(p, t.consumeMData)]
  | _ => if [``Eq, ``LE.le, ``LT.lt, ``GE.ge, ``GT.gt].any t.consumeMData.isAppOf && [``Nat, ``Real].any (t.consumeMData.getArg! 0).isConstOf then #[(p, t.consumeMData)] else #[]

/-- Instantiates the theorems `fact.f` and `fact.f'` at each application of f. -/
partial def facts (e : Expr) : StateRefT (Std.HashSet Expr × Array (Expr × Expr)) TacticM Unit := do
  if (← get).1.contains e || e.isAppOf ``OfNat.ofNat || e.isLit then return
  modify fun s => (s.1.insert e, s.2)
  if (← inferType e).isConstOf ``Nat && !e.isAppOf ``HAdd.hAdd then modify fun s => (s.1, s.2.push (.app (mkConst ``Nat.zero_le) e, mkNatLE (mkNatLit 0) e))
  if !e.consumeMData.isApp || e.isAppOf ``ite then return
  let args := e.consumeMData.getAppArgs
  let .const (.str ns n) _ := e.consumeMData.getAppFn | return
  unless ns == `Numerics || ns.getRoot == `Ly do args.forM facts
  for s in [n, n ++ "'"] do
    let some i := (← getEnv).findConstVal? (.str `Ly.Tac.fact s) | continue
    let k := (i.type.getForallBinderNames.filter (· != `h)).length
    unless (← inferType args.back!) == i.type.bindingDomain! do continue
    let mut p := mkAppN (mkConst i.name) (args.extract (args.size - k))
    if let .forallE _ c _ _ ← inferType p then
      let m ← mkFreshExprSyntheticOpaqueMVar c
      try discard <| Tactic.run m.mvarId! (withoutRecover do evalTactic (← `(tactic| first | with_reducible assumption | (norm_num1; done) | omega))) catch _ => continue
      p := p.app (← instantiateMVars m)
    for q in conjuncts p (← inferType p) do
      unless (← get).1.contains (mkNot q.2) do modify (fun s => (s.1.insert (mkNot q.2), s.2.push q)); facts q.2

simproc_decl divInv ((_ / _ : ℝ)) := fun e => do
  unless e.appArg!.hasFVar do return .continue
  let p ← mkAppM ``div_eq_mul_inv #[e.appFn!.appArg!, e.appArg!]
  return .done {expr := (← inferType p).appArg!, proof? := p}
/-- Replaces the arithmetic hypotheses, and known facts about their terms, by their casts to ℝ. -/
elab "reals" o:"!"? "[" ts:term,* "]" : tactic => do
  let old := (← (← getMainGoal).getDecl).lctx
  for t in ts.getElems do evalTactic (← `(tactic| have _h := $t))
  withMainContext do
  let mut hs := #[]
  for d in ← getLCtx do
    unless d.isImplementationDetail || o.isSome && old.contains d.fvarId do hs := hs ++ conjuncts d.toExpr (← Core.betaReduce (← instantiateMVars d.type))
  let (_, _, fs) ← (((hs.map Prod.snd).push (← getMainTarget)).forM facts).run ({}, #[])
  let thms (l : List Name) (s : SimpTheorems) : MetaM Simp.Context := do
    Simp.mkContext {} #[← (l ++ [``eq_r, ``Nat.cast_add, ``Nat.cast_mul, ``Nat.cast_ofNat, ``Nat.cast_one, ``Nat.cast_zero, ``Nat.cast_pow]).foldlM (SimpTheorems.addConst · ·) s] (← if l.length = 2 then pure {} else getSimpCongrTheorems)
  let ctx ← thms [``le_r, ``lt_r] (← [``not_le, ``not_lt].foldlM (SimpTheorems.addConst · · false) ({} : SimpTheorems))
  -- Looking up the simproc by its name would wait for all earlier theorems.
  let procs := #[({} : Simprocs).addCore (← Simp.getSimprocDeclKeys? ``divInv).get! ``divInv true (.inl divInv)]
  let new ← (hs ++ fs).mapM fun (p, t) => do
    let (r, _) ← simp t ctx procs
    return {userName := ← mkFreshUserName `r, type := r.expr, value := mkApp4 (mkConst ``Eq.mp [0]) t r.expr (← r.getProof) p : Hypothesis}
  let gone ← liftMetaM getPropHyps
  liftMetaTactic fun g => do return [← (← g.assertHypotheses new).2.tryClearMany gone]
  liftMetaTactic fun g => do return (← simpTarget g (← thms [``eq_self, ``iff_self, ``le_g, ``lt_g] {}) procs).1.toList

partial def absLin : TacticM Unit := do
  try withoutRecover <| evalTactic (← `(tactic| linarith)) catch _ => withMainContext do
    let some e := (← getMainTarget).find? fun e => e.isAppOfArity ``abs 4 && !e.hasLooseBVars | throwError "lin failed\n{← getMainGoal}"
    for g in ← evalTacticAt (← `(tactic| rcases abs_choice $(← Term.exprToSyntax e.appArg!) with h | h <;> rewrite [h])) (← getMainGoal) do
      discard <| Tactic.run g absLin
elab "abs_lin" : tactic => absLin

/-- Linear arithmetic over ℕ and ℝ together. `lin!` uses only the given terms. -/
macro "lin" "[" ts:term,* "]" : tactic => `(tactic| (reals [$ts,*]; and_intros <;> abs_lin))
macro "lin!" "[" ts:term,* "]" : tactic => `(tactic| (reals ! [$ts,*]; and_intros <;> abs_lin))
macro "lin" : tactic => `(tactic| lin [])
partial def differ (a b : Expr) : MessageData :=
  if a == b then "" else if a.isApp && a.getAppFn == b.getAppFn then .joinSep (List.zipWith differ a.getAppArgs.toList b.getAppArgs.toList) ""
  else if a.isBinding && b.isBinding then differ a.bindingDomain! b.bindingDomain! ++ differ a.bindingBody! b.bindingBody! else m!"\n{a} =?= {b}"
/-- For debugging: shows the definitional equalities that the kernel can't check. -/
elab "kcheck " t:tacticSeq : tactic => do
  let g ← getMainGoal
  evalTactic t
  g.withContext do forEachExpr (← instantiateMVars (.mvar g)) fun e => do
    let .app f x := e | return
    let a := (← whnfD (← inferType f)).bindingDomain!; let b ← inferType x; let t ← IO.monoMsNow
    unless a == b || Kernel.isDefEq (← getEnv) (← getLCtx) a b matches .ok _ do throwError differ a.headBeta b.headBeta
    if t + 500 < (← IO.monoMsNow) then logError (differ a.headBeta b.headBeta)

/-- `omega`, with its atoms hidden where the kernel would otherwise unfold them. -/
elab "safe_omega" : tactic => liftMetaFinishingTactic fun g => do
  let some g ← g.falseOrByContra (useClassical := false) | return
  g.withContext do
    let m ← mkFreshExprSyntheticOpaqueMVar (← g.getType)
    Omega.omega (← getLocalHyps).toList m.mvarId! {}
    g.assign <| ← mkAuxTheorem (zetaDelta := true) (← g.getType) <| (← instantiateMVars m).replace fun e => do
      let (_, x, y) ← (← e.app2? ``id).1.eq?
      guard (y.isAppOf ``Lean.Omega.Coeffs.get)
      return .app (.lam `x (mkConst ``Int) (e.replace fun y => if y == x then some (.bvar 0) else none) .default) x
macro (priority := high) "omega" : tactic => `(tactic| safe_omega)
/-- Replaces the hypotheses by the given terms. -/
elab "keep" "[" ts:term,* "]" : tactic => withMainContext do
  let gone ← liftMetaM getPropHyps
  for t in ts.getElems do evalTactic (← `(tactic| have _h := $t))
  liftMetaTactic fun g => do return [← g.tryClearMany gone]
macro "om" "[" ts:term,* "]" : tactic => `(tactic| (keep [$ts,*]; omega))
macro "gr!" "[" ts:term,* "]" : tactic => `(tactic| (keep [$ts,*]; grind (splits := 30)))
macro "ω[" ts:term,* "]" : term => `(by om [$ts,*])
macro "λ[" ts:term,* "]" : term => `(by lin! [$ts,*])
macro "ω" : term => `(by omega)
macro "λ'" : term => `(by lin)
end Ly.Tac

end

section -- Ly.Iface


noncomputable section
namespace Numerics
noncomputable def cy0 («c» : ℕ) : ℕ := ((Numerics.HD (((6 : ℕ) * «c») + (0 : ℕ))))
theorem cy0_eq : ∀ («c» : ℕ), Numerics.cy0 «c» = ((Numerics.HD (((6 : ℕ) * «c») + (0 : ℕ)))) := by bridge
noncomputable def clen0 («c» : ℕ) : ℕ := (((Numerics.cy0 («c» + (1 : ℕ))) - (Numerics.cy0 «c»)))

-- Left out here: 11 repetitive declarations (clen0_eq, sadd, sadd_eq, …, adiff_eq).
noncomputable def cv0 («c» : ℕ) : ℕ := ((Numerics.HD (((6 : ℕ) * «c») + (1 : ℕ))))
theorem cv0_eq : ∀ («c» : ℕ), Numerics.cv0 «c» = ((Numerics.HD (((6 : ℕ) * «c») + (1 : ℕ)))) := by bridge
theorem field0_eq : ∀ («k» : ℕ), Numerics.field0 «k» = (have «w» : ℕ := (Numerics.KW («k» / (2 : ℕ))); have «lo» : ℕ := («w» % (4294967296 : ℕ)); have «hi» : ℕ := («w» / (4294967296 : ℕ)); (if ((«k» % (2 : ℕ)) = (0 : ℕ)) then «lo» else «hi»)) := by bridge
noncomputable def ups0 («k» : ℕ) : ℕ := (((Numerics.field0 «k») % (65536 : ℕ)))
theorem ups0_eq : ∀ («k» : ℕ), Numerics.ups0 «k» = (((Numerics.field0 «k») % (65536 : ℕ))) := by bridge
theorem cmom0_eq : ∀ («c» : ℕ) («j» : ℕ), Numerics.cmom0 «c» «j» = (have «w» : ℕ := (Numerics.HD ((((6 : ℕ) * «c») + (4 : ℕ)) + (min «j» (1 : ℕ)))); (if («j» = (0 : ℕ)) then ((«w» % (1099511627776 : ℕ)) * (256 : ℕ)) else ((if («j» = (1 : ℕ)) then («w» / (4294967296 : ℕ)) else («w» % (4294967296 : ℕ))) * (32 : ℕ)))) := by bridge
noncomputable def cmin («c» : ℕ) : ℕ := ((Numerics.HD (((6 : ℕ) * «c») + (2 : ℕ))))
theorem cmin_eq : ∀ («c» : ℕ), Numerics.cmin «c» = ((Numerics.HD (((6 : ℕ) * «c») + (2 : ℕ)))) := by bridge
noncomputable def cstep («c» : ℕ) : ℕ := ((Numerics.HD (((6 : ℕ) * «c») + (3 : ℕ))))
theorem cstep_eq : ∀ («c» : ℕ), Numerics.cstep «c» = ((Numerics.HD (((6 : ℕ) * «c») + (3 : ℕ)))) := by bridge
noncomputable def field («k» : ℕ) : ℕ := (have «w» : ℕ := (Numerics.KW («k» / (2 : ℕ))); have «lo» : ℕ := («w» % (4294967296 : ℕ)); have «hi» : ℕ := («w» / (4294967296 : ℕ)); (if ((«k» % (2 : ℕ)) = (0 : ℕ)) then «lo» else «hi»))
theorem field_eq : ∀ («k» : ℕ), Numerics.field «k» = (have «w» : ℕ := (Numerics.KW («k» / (2 : ℕ))); have «lo» : ℕ := («w» % (4294967296 : ℕ)); have «hi» : ℕ := («w» / (4294967296 : ℕ)); (if ((«k» % (2 : ℕ)) = (0 : ℕ)) then «lo» else «hi»)) := by bridge
noncomputable def sig («k» : ℕ) : ℕ := ((((Numerics.field «k») / (65536 : ℕ)) % (65536 : ℕ)))
theorem sig_eq : ∀ («k» : ℕ), Numerics.sig «k» = ((((Numerics.field «k») / (65536 : ℕ)) % (65536 : ℕ))) := by bridge
noncomputable def rho («k» : ℕ) : ℕ := ((((Numerics.cstep («k» / (32 : ℕ))) * (Numerics.sig «k»)) + (Numerics.cmin («k» / (32 : ℕ)))))
theorem rho_eq : ∀ («k» : ℕ), Numerics.rho «k» = ((((Numerics.cstep («k» / (32 : ℕ))) * (Numerics.sig «k»)) + (Numerics.cmin («k» / (32 : ℕ))))) := by bridge
noncomputable def rabs («k» : ℕ) : ℕ := ((((Numerics.adiff (Numerics.rho «k») (4611686018427387904 : ℕ)) / (16777216 : ℕ)) + (2 : ℕ)))
theorem rabs_eq : ∀ («k» : ℕ), Numerics.rabs «k» = ((((Numerics.adiff (Numerics.rho «k») (4611686018427387904 : ℕ)) / (16777216 : ℕ)) + (2 : ℕ))) := by bridge
noncomputable def ups («k» : ℕ) : ℕ := (((Numerics.field «k») % (65536 : ℕ)))
theorem ups_eq : ∀ («k» : ℕ), Numerics.ups «k» = (((Numerics.field «k») % (65536 : ℕ))) := by bridge
noncomputable def wid («k» : ℕ) : ℕ := ((((Numerics.ups («k» + (1 : ℕ))) + ((((«k» % (32 : ℕ)) + (1 : ℕ)) / (32 : ℕ)) * (65536 : ℕ))) - (Numerics.ups «k»)))
theorem wid_eq : ∀ («k» : ℕ), Numerics.wid «k» = ((((Numerics.ups («k» + (1 : ℕ))) + ((((«k» % (32 : ℕ)) + (1 : ℕ)) / (32 : ℕ)) * (65536 : ℕ))) - (Numerics.ups «k»))) := by bridge
noncomputable def knotmom («k» : ℕ) («j» : ℕ) : ℕ := (have «r» : ℕ := (Numerics.rabs «k»); have «w» : ℕ := (Numerics.wid «k»); (if («j» = (0 : ℕ)) then (if ((«r» < (85899345920 : ℕ)) ∧ (((«k» % (32 : ℕ)) = (31 : ℕ)) ∨ ((Numerics.ups «k») ≤ (Numerics.ups («k» + (1 : ℕ)))))) then «r» else (288230376151711744 : ℕ)) else (if («j» = (1 : ℕ)) then («r» * «w») else ((((«r» * «w») / (65536 : ℕ)) + (1 : ℕ)) * «w»))))
theorem knotmom_eq : ∀ («k» : ℕ) («j» : ℕ), Numerics.knotmom «k» «j» = (have «r» : ℕ := (Numerics.rabs «k»); have «w» : ℕ := (Numerics.wid «k»); (if («j» = (0 : ℕ)) then (if ((«r» < (85899345920 : ℕ)) ∧ (((«k» % (32 : ℕ)) = (31 : ℕ)) ∨ ((Numerics.ups «k») ≤ (Numerics.ups («k» + (1 : ℕ)))))) then «r» else (288230376151711744 : ℕ)) else (if («j» = (1 : ℕ)) then («r» * «w») else ((((«r» * «w») / (65536 : ℕ)) + (1 : ℕ)) * «w»)))) := by bridge
noncomputable def msum («c» : ℕ) («j» : ℕ) : ℕ := ((∑ «i» ∈ Finset.range (32 : ℕ), (Numerics.knotmom (((32 : ℕ) * «c») + «i») «j»)))
theorem msum_eq : ∀ («c» : ℕ) («j» : ℕ), Numerics.msum «c» «j» = ((∑ «i» ∈ Finset.range (32 : ℕ), (Numerics.knotmom (((32 : ℕ) * «c») + «i») «j»))) := by bridge
theorem msum0_eq : ∀ («c» : ℕ), Numerics.msum0 «c» = ((Numerics.msum «c» (0 : ℕ))) := by bridge
theorem msum1_eq : ∀ («c» : ℕ), Numerics.msum1 «c» = ((Numerics.msum «c» (1 : ℕ))) := by bridge
theorem msum2_eq : ∀ («c» : ℕ), Numerics.msum2 «c» = ((Numerics.msum «c» (2 : ℕ))) := by bridge
noncomputable def cmin0 («c» : ℕ) : ℕ := ((Numerics.HD (((6 : ℕ) * «c») + (2 : ℕ))))
theorem cmin0_eq : ∀ («c» : ℕ), Numerics.cmin0 «c» = ((Numerics.HD (((6 : ℕ) * «c») + (2 : ℕ)))) := by bridge
noncomputable def cstep0 («c» : ℕ) : ℕ := ((Numerics.HD (((6 : ℕ) * «c») + (3 : ℕ))))
theorem cstep0_eq : ∀ («c» : ℕ), Numerics.cstep0 «c» = ((Numerics.HD (((6 : ℕ) * «c») + (3 : ℕ)))) := by bridge
theorem ssum_eq : ∀ («c» : ℕ) («m» : ℕ), Numerics.ssum «c» «m» = ((∑ «j» ∈ Finset.range «m», ((Numerics.sig (((32 : ℕ) * «c») + «j»)) * (Numerics.wid (((32 : ℕ) * «c») + «j»))))) := by bridge
theorem chunkok_eq : ∀ («c» : ℕ), Numerics.chunkok «c» = (have «h» : ℕ := (Numerics.clen0 «c»); have «s» : ℕ := (Numerics.sadd (4611686018427387904 : ℕ) (Numerics.quo41 (Numerics.adiff (Numerics.cv0 («c» + (1 : ℕ))) (Numerics.cv0 «c»)) «h») (Numerics.ge (Numerics.cv0 («c» + (1 : ℕ))) (Numerics.cv0 «c»))); (if (((0 : ℕ) < «h») ∧ (((0 : ℕ) < «s») ∧ ((«s» = ((Numerics.cmin0 «c») + (Numerics.muldiv (Numerics.cstep0 «c») (Numerics.ssum «c» (32 : ℕ)) (65536 : ℕ)))) ∧ (((Numerics.ups0 (((32 : ℕ) * «c») + (32 : ℕ))) = (0 : ℕ)) ∧ (((Numerics.cmom0 «c» (0 : ℕ)) < (288230376151711744 : ℕ)) ∧ (((Numerics.msum0 «c») ≤ (Numerics.cmom0 «c» (0 : ℕ))) ∧ (((Numerics.msum1 «c») ≤ ((Numerics.cmom0 «c» (1 : ℕ)) * (65536 : ℕ))) ∧ ((Numerics.msum2 «c») ≤ ((Numerics.cmom0 «c» (2 : ℕ)) * (65536 : ℕ)))))))))) then (1 : ℕ) else (0 : ℕ))) := by bridge
theorem half_eq : ∀ («w» : ℕ) («e» : ℕ), Numerics.half «w» «e» = ((Nat.cast (if («e» = (0 : ℕ)) then («w» / (4294967296 : ℕ)) else («w» % (4294967296 : ℕ))) : ℝ)) := by bridge
theorem coef_eq : ∀ («w» : ℕ), Numerics.coef «w» = ((if ((«w» % (2 : ℕ)) = (1 : ℕ)) then (1.75 : ℝ) else (-(0.75 : ℝ)))) := by bridge

-- Left out here: 12 repetitive declarations (rinv_eq, rfwd_eq, RM_eq, …, limb_eq).
theorem PW_eq : ∀ («i» : ℕ), Numerics.PW «i» = (((2 : ℕ) ^ «i»)) := by bridge

-- Left out here: 7 repetitive declarations (digit_eq, rpos_eq, rimage_eq, …, cellterm_eq).
noncomputable def square («x» : ℕ) : ℕ := ((«x» * «x»))
theorem square_eq : ∀ («x» : ℕ), Numerics.square «x» = ((«x» * «x»)) := by bridge
noncomputable def peak («MX» : ℕ → ℕ) («VL» : ℕ → ℕ) («i» : ℕ) («mid» : ℕ) : ℕ := (have «hi» : ℕ := (max (max (max (max (max (max (max («VL» (((8 : ℕ) * «i») + (7 : ℕ))) («VL» (((8 : ℕ) * «i») + (6 : ℕ)))) («VL» (((8 : ℕ) * «i») + (5 : ℕ)))) («VL» (((8 : ℕ) * «i») + (4 : ℕ)))) («VL» (((8 : ℕ) * «i») + (3 : ℕ)))) («VL» (((8 : ℕ) * «i») + (2 : ℕ)))) («VL» (((8 : ℕ) * «i») + (1 : ℕ)))) («VL» (((8 : ℕ) * «i») + (0 : ℕ)))); have «lo» : ℕ := (min (min (min (min (min (min (min («VL» (((8 : ℕ) * «i») + (7 : ℕ))) («VL» (((8 : ℕ) * «i») + (6 : ℕ)))) («VL» (((8 : ℕ) * «i») + (5 : ℕ)))) («VL» (((8 : ℕ) * «i») + (4 : ℕ)))) («VL» (((8 : ℕ) * «i») + (3 : ℕ)))) («VL» (((8 : ℕ) * «i») + (2 : ℕ)))) («VL» (((8 : ℕ) * «i») + (1 : ℕ)))) («VL» (((8 : ℕ) * «i») + (0 : ℕ)))); (max (max («hi» - «mid») («mid» - «lo»)) (if («i» = (0 : ℕ)) then (0 : ℕ) else («MX» («i» - (1 : ℕ))))))
theorem peak_eq : ∀ («MX» : ℕ → ℕ) («VL» : ℕ → ℕ) («i» : ℕ) («mid» : ℕ), Numerics.peak «MX» «VL» «i» «mid» = (have «hi» : ℕ := (max (max (max (max (max (max (max («VL» (((8 : ℕ) * «i») + (7 : ℕ))) («VL» (((8 : ℕ) * «i») + (6 : ℕ)))) («VL» (((8 : ℕ) * «i») + (5 : ℕ)))) («VL» (((8 : ℕ) * «i») + (4 : … (the rest restates the numerics in Lean)
noncomputable def cy («c» : ℕ) : ℕ := ((Numerics.HD (((6 : ℕ) * «c») + (0 : ℕ))))
theorem cy_eq : ∀ («c» : ℕ), Numerics.cy «c» = ((Numerics.HD (((6 : ℕ) * «c») + (0 : ℕ)))) := by bridge
noncomputable def clen («c» : ℕ) : ℕ := (((Numerics.cy («c» + (1 : ℕ))) - (Numerics.cy «c»)))

-- Left out here: 43 repetitive declarations (clen_eq, raw, raw_eq, …, wid0_eq).
noncomputable def sig0 («k» : ℕ) : ℕ := ((((Numerics.field0 «k») / (65536 : ℕ)) % (65536 : ℕ)))
theorem sig0_eq : ∀ («k» : ℕ), Numerics.sig0 «k» = ((((Numerics.field0 «k») / (65536 : ℕ)) % (65536 : ℕ))) := by bridge
noncomputable def rho0 («k» : ℕ) : ℕ := ((((Numerics.cstep0 («k» / (32 : ℕ))) * (Numerics.sig0 «k»)) + (Numerics.cmin0 («k» / (32 : ℕ)))))
theorem rho0_eq : ∀ («k» : ℕ), Numerics.rho0 «k» = ((((Numerics.cstep0 («k» / (32 : ℕ))) * (Numerics.sig0 «k»)) + (Numerics.cmin0 («k» / (32 : ℕ))))) := by bridge
theorem rabs0_eq : ∀ («k» : ℕ), Numerics.rabs0 «k» = ((((Numerics.adiff (Numerics.rho0 «k») (4611686018427387904 : ℕ)) / (16777216 : ℕ)) + (2 : ℕ))) := by bridge

-- Left out here: 34 repetitive declarations (segmom_eq, segmoms_eq, cmom, …, edge_eq).
theorem rad_eq : ∀ («p» : ℕ), Numerics.rad «p» = ((Numerics.EX («p» % (256 : ℕ)))) := by bridge

-- Left out here: 14 repetitive declarations (combine5_eq, combine, combine_eq, …, resid_eq).
theorem RB_eq : ∀ («i» : ℕ), Numerics.RB «i» = ((Numerics.resid (41 : ℕ) («i» * (4398046511104 : ℕ)))) := by bridge

-- Left out here: 62 repetitive declarations (block_eq, record, record_eq, …, blocks_eq).
theorem steep_eq : ∀ («f» : ℕ), Numerics.steep «f» = ((Numerics.EX ((Numerics.RB («f» % (1048576 : ℕ))) % (256 : ℕ)))) := by bridge
theorem steeps_eq : ∀ («f» : ℕ) («cnt» : ℕ), Numerics.steeps «f» «cnt» = ((if («cnt» = (0 : ℕ)) then (Numerics.steep «f») else (min ((Numerics.steep «f») + (Numerics.steeps («f» + (1 : ℕ)) («cnt» - (1 : ℕ)))) (288230376151711744 : ℕ)))) := by bridge
theorem reach_eq : ∀ («lo» : ℕ) («len» : ℕ) («short» : ℕ) («sup» : ℕ) («limit» : ℕ) («b» : ℕ) («cls» : ℕ), Numerics.reach «lo» «len» «short» «sup» «limit» «b» «cls» = (have «cnt» : ℕ := ((((«lo» + «len») / (549755813888 : ℕ)) + (1 : ℕ)) - («lo» / (549755813888 : ℕ))); have «t» : ℕ := (if … (the rest restates the numerics in Lean)
theorem image_eq : ∀ («j» : ℕ) («n» : ℕ) («w0» : ℕ) («w1» : ℕ) («w2» : ℕ) («w3» : ℕ) («lo» : ℕ) («hi» : ℕ) («short» : ℕ) («sup» : ℕ) («limit» : ℕ) («b» : ℕ) («cls» : ℕ), Numerics.image «j» «n» «w0» «w1» «w2» «w3» «lo» «hi» «short» «sup» «limit» «b» «cls» = (have «c» : ℕ := (Numerics.digit («j» - (1 : ℕ)) «n» «w0» «w1» «w2» «w3»); (if (((Numerics.arc «lo» «hi») / (1152921504606846976 : ℕ)) ≠ (0 : ℕ)) then («b» * (65536 : ℕ)) else (if («j» = (0 : ℕ)) then (Numerics.reach «lo» (Numerics.arc «lo» «hi») (min «short» (Numerics.arc «lo» «hi»)) «sup» «limit» «b» «cls») else (Numerics.image («j» - (1 : ℕ)) «n» «w0» «w1» «w2» «w3» (Numerics.step «c» «lo» (0 : ℕ)) (Numerics.step «c» «hi» (1 : ℕ)) «short» «sup» «limit» «b» «cls»)))) := by bridge
noncomputable def slack («n» : ℕ) : ℕ := (((((3 : ℕ) * «n») / (8 : ℕ)) + (6 : ℕ)))
theorem slack_eq : ∀ («n» : ℕ), Numerics.slack «n» = (((((3 : ℕ) * «n») / (8 : ℕ)) + (6 : ℕ))) := by bridge
theorem least_eq : ∀ («s» : ℕ) («n» : ℕ) («col» : ℕ) («h» : ℕ), Numerics.least «s» «n» «col» «h» = (((Numerics.adiff (Numerics.dot «s» «col») (1073741824 : ℕ)) - (((Numerics.slack «n») + (1 : ℕ)) + ((((Numerics.adiff («s» / (4294967296 : ℕ)) (1073741824 : ℕ)) + (Numerics.adiff («s» % (4294967296 : ℕ)) (1073741824 : ℕ))) * ((«h» / (67108864 : ℕ)) + (1 : ℕ))) / (1073741824 : ℕ))))) := by bridge
noncomputable def point («s» : ℕ) («t» : ℕ) («n» : ℕ) («col» : ℕ) («up» : ℕ) : ℕ := ((Numerics.aim (((Numerics.dot «s» «col») * (2147483648 : ℕ)) + (2305843009213693952 : ℕ)) (((Numerics.dot «t» «col») * (2147483648 : ℕ)) + (2305843009213693952 : ℕ)) ((Numerics.slack «n») * (2147483648 : ℕ)) «up»))
theorem point_eq : ∀ («s» : ℕ) («t» : ℕ) («n» : ℕ) («col» : ℕ) («up» : ℕ), Numerics.point «s» «t» «n» «col» «up» = ((Numerics.aim (((Numerics.dot «s» «col») * (2147483648 : ℕ)) + (2305843009213693952 : ℕ)) (((Numerics.dot «t» «col») * (2147483648 : ℕ)) + (2305843009213693952 : ℕ)) ((Numerics.slack «n») * (2147483648 : ℕ)) «up»)) := by bridge
noncomputable def scales («n» : ℕ) («w» : ℕ) : ℕ := (have «touch» : ℕ := (Numerics.FE (28671 : ℕ)); (((((if ((0 : ℕ) < «n») then (Numerics.FE (Numerics.code6 («n» - (0 : ℕ)) «w»)) else (0 : ℕ)) + (if ((6 : ℕ) < «n») then (Numerics.FE (Numerics.code6 («n» - (6 : ℕ)) («w» / (4096 : ℕ)))) else (0 : ℕ))) + (if ((12 : ℕ) < «n») then (Numerics.FE (Numerics.code6 («n» - (12 : ℕ)) («w» / (16777216 : ℕ)))) else (0 : ℕ))) + (if ((18 : ℕ) < «n») then (Numerics.FE (Numerics.code6 («n» - (18 : ℕ)) («w» / (68719476736 : ℕ)))) else (0 : ℕ))) + (if ((24 : ℕ) < «n») then (Numerics.FE (Numerics.code6 («n» - (24 : ℕ)) («w» / (281474976710656 : ℕ)))) else (0 : ℕ))))
theorem scales_eq : ∀ («n» : ℕ) («w» : ℕ), Numerics.scales «n» «w» = (have «touch» : ℕ := (Numerics.FE (28671 : ℕ)); (((((if ((0 : ℕ) < «n») then (Numerics.FE (Numerics.code6 («n» - (0 : ℕ)) «w»)) else (0 : ℕ)) + (if ((6 : ℕ) < «n») then (Numerics.FE (Numerics.code6 («n» - (6 : ℕ)) («w» / (4096 : ℕ)))) else (0 : ℕ))) + (if ((12 : ℕ) < «n») then (Numerics.FE (Numerics.code6 («n» - (12 : ℕ)) («w» / (16777216 : ℕ)))) else (0 : ℕ))) + (if ((18 : ℕ) < «n») then (Numerics.FE (Numerics.code6 («n» - (18 : ℕ)) («w» / (68719476736 : ℕ)))) else (0 : ℕ))) + (if ((24 : ℕ) < «n») then (Numerics.FE (Numerics.code6 («n» - (24 : ℕ)) («w» / (281474976710656 : ℕ)))) else (0 : ℕ)))) := by bridge
theorem scales1_eq : ∀ («w» : ℕ), Numerics.scales1 «w» = ((Numerics.scales (30 : ℕ) «w»)) := by bridge

-- Left out here: 6 repetitive declarations (scales0_eq, scales2, scales2_eq, …, penalty_eq).
theorem huge_eq : ∀ («i» : ℕ), Numerics.huge «i» = (((«i» + (2 : ℕ)) ^ (200 : ℕ))) := by bridge

-- Left out here: 56 repetitive declarations (above_eq, estimate_eq, twice_eq, …, vary_eq).
theorem fact0 [h : Fact Facts] : (∀ «c» : ℕ, «c» < Numerics.NC → ((Numerics.chunkok «c») = (1 : ℕ))) := h.out.1
theorem fact1 [h : Fact Facts] : (((Numerics.ups0 (0 : ℕ)) = (0 : ℕ)) ∧ (((Numerics.NCS (1 : ℕ)) ≤ Numerics.NC) ∧ (((Numerics.cy0 (0 : ℕ)) = (0 : ℕ)) ∧ (((Numerics.cy0 (Numerics.NCS (1 : ℕ))) = (4611686018427387904 : ℕ)) ∧ (((Numerics.cy0 Numerics.NC) = (9223372036854775808 : ℕ)) ∧ (((Numerics.cv0 (0 : ℕ)) = (4611686018427387904 : ℕ)) ∧ (((Numerics.cv0 (Numerics.NCS (1 : ℕ))) = (4611686018427387904 : ℕ)) ∧ ((Numerics.cv0 Numerics.NC) = (9223372036854775808 : ℕ))))))))) := h.out.2.1
theorem fact2 [h : Fact Facts] : (∀ «c» : ℕ, «c» < (32768 : ℕ) → (∀ «q» : ℕ, «q» < (5 : ℕ) → (∀ «e» : ℕ, «e» < (2 : ℕ) → ((((4096 : ℕ) ≤ (Numerics.MS «c»)) ∧ (((Numerics.half (Numerics.MT (((5 : ℕ) * «c») + «q»)) «e») = ((2147483648 : ℝ) + (((if ((«q» % (4 : ℕ)) < (2 : ℕ)) then (1 : ℝ) else (-(1 : ℝ))) * (Nat.cast (Numerics.MS «c») : ℝ)) * (Numerics.RM «c» («q» % (2 : ℕ)) «e»)))) ∧ (((Nat.cast (Numerics.MS «c») : ℝ) * ((|(Numerics.RM «c» «e» (0 : ℕ))|) + (|(Numerics.RM «c» «e» (1 : ℕ))|))) < (2147483647 : ℝ)))) ∨ ((«c» / (4096 : ℕ)) = (6 : ℕ)))))) := h.out.2.2.1
theorem fact3 [h : Fact Facts] : (∀ «c» : ℕ, «c» < (28672 : ℕ) → (((0 : ℝ) < (Numerics.FS «c»)) ∧ (((((2 : ℝ)) ^ (Numerics.FE «c»)) ≤ ((Numerics.FS «c») ^ (8 : ℕ))) ∧ (((∑ «q» ∈ Finset.range (2 : ℕ), (∑ «e» ∈ Finset.range (2 : ℕ), ((Numerics.RM «c» «q» «e») ^ (2 : ℕ)))) ≤ ((Numerics.FS «c») ^ (2 : ℕ))) ∧ (∀ «q» : ℕ, «q» < (2 : ℕ) → (∀ «e» : ℕ, «e» < (2 : ℕ) → ((|(((Numerics.half (Numerics.FM (((2 : ℕ) * «c») + «q»)) «e») - (1073741824 : ℝ)) - (((1073741824 : ℝ) * (Numerics.RM «c» «q» «e»)) / (Numerics.FS «c»)))|) ≤ (0.5 : ℝ)))))))) := h.out.2.2.2.1
theorem fact4 [h : Fact Facts] : (((288230376151711744 : ℕ) ≤ (Numerics.EX (255 : ℕ))) ∧ (∀ «i» : ℕ, «i» < (2048 : ℕ) → ((((2 : ℝ)) ^ (Numerics.LG («i» + (1 : ℕ)))) ≤ (((Nat.cast («i» + (1 : ℕ)) : ℝ)) ^ (8 : ℕ))))) := h.out.2.2.2.2.1
theorem fact5 [h : Fact Facts] : (∀ «s» : ℕ, «s» < (2 : ℕ) → (∀ «j» : ℕ, «j» < (262144 : ℕ) → (((1 : ℝ) ≤ (Numerics.LU «s» «j»)) ∧ (((Numerics.LU «s» «j») ≤ (12 : ℝ)) ∧ ((∑ «a» ∈ Finset.range (4 : ℕ), (Numerics.cellterm «s» (((4096 : ℕ) + ((24576 : ℕ) * «s»)) + «a») «j»)) ≤ ((3.2 : ℝ) * (Numerics.LU «s» «j»))))))) := h.out.2.2.2.2.2.1
theorem fact6 [h : Fact Facts] : (∀ «i» : ℕ, «i» < (1048576 : ℕ) → ((0 : ℕ) < (Numerics.RB «i»))) := h.out.2.2.2.2.2.2.1
theorem fact7 [h : Fact Facts] : (((∑ «j» ∈ Finset.range (262144 : ℕ), ((Numerics.cellmax (1 : ℕ) «j» (1 : ℕ)) * (Nat.cast (∑ «i» ∈ Finset.range (32 : ℕ), (Numerics.block (((32 : ℕ) * «j») + «i»))) : ℝ)))) ≤ (2421135159674378752 : ℝ)) := h.out.2.2.2.2.2.2.2.1
theorem fact8 [h : Fact Facts] : (∀ «c» : ℕ, «c» < (255 : ℕ) → (((((2 : ℝ)) ^ («c» + (1 : ℕ))) ≤ (((Nat.cast (Numerics.EX («c» + (1 : ℕ))) : ℝ)) ^ (4 : ℕ))) ∨ ((288230376151711744 : ℕ) ≤ (Numerics.EX («c» + (1 : ℕ)))))) := h.out.2.2.2.2.2.2.2.2.1
theorem fact9 [h : Fact Facts] : (((Numerics.UB (0 : ℕ)) ≤ (700000 : ℕ)) ∧ (((Numerics.UB (1 : ℕ)) = (0 : ℕ)) ∧ (((Numerics.UB ((Numerics.UB (0 : ℕ)) + (1 : ℕ))) = (9007199254740992 : ℕ)) ∧ (∀ «i» : ℕ, «i» < (Numerics.UB (0 : ℕ)) → ((Numerics.UB («i» + (1 : ℕ))) < (Numerics.UB («i» + (2 : ℕ)))))))) := h.out.2.2.2.2.2.2.2.2.2.1
theorem fact10 [h : Fact Facts] : (((Numerics.SIDE) = (1 : ℕ)) ∧ ((Numerics.CLAIM) ≤ (-(0.000000000000256273 : ℝ)))) := h.out.2.2.2.2.2.2.2.2.2.2.1
theorem fact11 [h : Fact Facts] : (1 : ℝ) / 10 ^ 9 < Chance.law.real {d | Passes d} := h.out.2.2.2.2.2.2.2.2.2.2.2.1
macro "TAU" : term => `(485272495360)
macro "TC" : term => `(477690112620)
macro "SUPR" : term => `(575642118115033088)
macro "G0" : term => `(2163216933073925888)
macro "C0" : term => `(2774368288604728832)
macro "NL" : term => `(99)
macro "NU" : term => `(700000)
macro "FLAT" : term => `(1125899906842624)

-- Left out here: 10 repetitive declarations (termLIP, _aux_Proof___macroRules_Numerics_termGD_1, _aux_Proof___macroRules_Numerics_termNL2_1, …, unit_eq).
end Numerics
namespace Ly
open Finset Filter Problem

noncomputable abbrev V := ℝ × ℝ
noncomputable def nrm (v : V) : ℝ := |v.1| + |v.2|
noncomputable def det (u v : V) : ℝ := u.1 * v.2 - u.2 * v.1
noncomputable def co (b : Bool) : ℝ := if b then 7 / 4 else -3 / 4
noncomputable def tr (b : Bool) (v : V) : V := (co b * v.1 - v.2, v.1)
noncomputable def avg (h : V → ℝ) (v : V) : ℝ := (h (tr false v) + h (tr true v)) / 2
/-- The mean log norm after n steps. -/
noncomputable def gr (n : ℕ) : V → ℝ := avg^[n] fun v => Real.log (nrm v)

noncomputable def mact (M : Matrix (Fin 2) (Fin 2) ℝ) (v : V) : V := (M 0 0 * v.1 + M 0 1 * v.2, M 1 0 * v.1 + M 1 1 * v.2)
noncomputable def fro (M : Matrix (Fin 2) (Fin 2) ℝ) : ℝ := √(∑ i, ∑ j, M i j ^ 2)

lemma nrm_nonneg (v : V) : 0 ≤ nrm v := by unfold nrm; /-> ⊢ 0 ≤ |v.1| + |v.2| -/ positivity

lemma gr_succ (n : ℕ) (v : V) : gr (n + 1) v = (gr n (tr false v) + gr n (tr true v)) / 2 := by
  simp only [gr, Function.iterate_succ_apply', avg]

lemma mact_cons {n : ℕ} (b : Bool) (σ : Fin n → Bool) (v : V) :
    mact (Problem.product (Fin.cons b σ : Fin (n + 1) → Bool)) v = tr b (mact (Problem.product σ) v) := by
  have : Problem.product (Fin.cons b σ : Fin (n + 1) → Bool) = transfer b * Problem.product σ := by
    simp [Problem.product, List.ofFn_succ]
  rw [this]
  --> ⊢ mact (transfer b * product σ) v = tr b (mact (product σ) v)
  cases b <;> simp [mact, tr, co, transfer, Matrix.vecMul, dotProduct] <;> ring

lemma avg_iterate (n : ℕ) (h : V → ℝ) (v : V) :
    avg^[n] h v = (∑ σ : Fin n → Bool, h (mact (Problem.product σ) v)) / 2 ^ n := by
  induction n generalizing h with
  --> ⊢ avg^[0] h v = (∑ σ, h (mact (product σ) v)) / 2 ^ 0
  | zero => simp [Problem.product, mact]
  | succ n ih =>
    --> ih : ∀ (h : V → ℝ), avg^[n] h v = (∑ σ, h (mact (product σ) v)) / 2 ^ n
    --> ⊢ avg^[n + 1] h v = (∑ σ, h (mact (product σ) v)) / 2 ^ (n + 1)
    rw [Function.iterate_succ_apply, ih, ← (Fin.consEquiv fun _ => Bool).sum_comp, Fintype.sum_prod_type]
    --> ⊢ (∑ σ, avg h (mact (product σ) v)) / 2 ^ n = (∑ x, ∑ y, h (mact (product ((Fin.consEquiv fun x => Bool) (x, y))) v)) / 2 ^ (n + 1)
    simp only [Fin.consEquiv, Equiv.coe_fn_mk, mact_cons, avg, Fintype.sum_bool, ← sum_div, sum_add_distrib]
    --> ⊢ (∑ x, h (tr false (mact (product x) v)) + ∑ x, h (tr true (mact (product x) v))) / 2 / 2 ^ n = (∑ x, h (tr true (mact (product x) v)) + ∑ x, h (tr false (mact (product x) v))) / 2 ^ (n + 1)
    ring

lemma nrm_tr (b : Bool) (v : V) : nrm (tr b v) ≤ 3 * nrm v ∧ nrm v ≤ 3 * nrm (tr b v) := by
  cases b <;> simp only [nrm, tr, co] <;> norm_num <;> constructor <;> grind

lemma nrm_product {n : ℕ} (σ : Fin n → Bool) (v : V) :
    nrm (mact (Problem.product σ) v) ≤ 3 ^ n * nrm v ∧ nrm v ≤ 3 ^ n * nrm (mact (Problem.product σ) v) := by
  induction n with
  --> σ : Fin 0 → Bool
  --> ⊢ nrm (mact (product σ) v) ≤ 3 ^ 0 * nrm v ∧ nrm v ≤ 3 ^ 0 * nrm (mact (product σ) v)
  | zero => simp [Problem.product, mact]
  | succ n ih =>
    --> ih : ∀ (σ : Fin n → Bool), nrm (mact (product σ) v) ≤ 3 ^ n * nrm v ∧ nrm v ≤ 3 ^ n * nrm (mact (product σ) v)
    --> σ : Fin (n + 1) → Bool
    --> ⊢ nrm (mact (product σ) v) ≤ 3 ^ (n + 1) * nrm v ∧ nrm v ≤ 3 ^ (n + 1) * nrm (mact (product σ) v)
    rw [← Fin.cons_self_tail σ, mact_cons, pow_succ]
    --> ⊢ nrm (tr (σ 0) (mact (product (Fin.tail σ)) v)) ≤ 3 ^ n * 3 * nrm v ∧ nrm v ≤ 3 ^ n * 3 * nrm (tr (σ 0) (mact (product (Fin.tail σ)) v))
    obtain ⟨a, b⟩ := ih (Fin.tail σ)
    --> a : nrm (mact (product (Fin.tail σ)) v) ≤ 3 ^ n * nrm v
    --> b : nrm v ≤ 3 ^ n * nrm (mact (product (Fin.tail σ)) v)
    obtain ⟨c, d⟩ := nrm_tr (σ 0) (mact (Problem.product (Fin.tail σ)) v)
    --> c : nrm (tr (σ 0) (mact (product (Fin.tail σ)) v)) ≤ 3 * nrm (mact (product (Fin.tail σ)) v)
    --> d : nrm (mact (product (Fin.tail σ)) v) ≤ 3 * nrm (tr (σ 0) (mact (product (Fin.tail σ)) v))
    have : (0 : ℝ) < 3 ^ n := by positivity
    constructor <;> nlinarith

lemma fro_le (M) : fro M ≤ nrm (mact M (1, 0)) + nrm (mact M (0, 1)) := by
  simp only [fro, nrm, mact, Fin.sum_univ_two, mul_one, mul_zero, add_zero, zero_add]
  --> ⊢ √(M 0 0 ^ 2 + M 0 1 ^ 2 + (M 1 0 ^ 2 + M 1 1 ^ 2)) ≤ |M 0 0| + |M 1 0| + (|M 0 1| + |M 1 1|)
  rw [Real.sqrt_le_left (by positivity), ← sq_abs (M 0 0), ← sq_abs (M 0 1), ← sq_abs (M 1 0), ← sq_abs (M 1 1), ← sub_nonneg]
  --> ⊢ 0 ≤ (|M 0 0| + |M 1 0| + (|M 0 1| + |M 1 1|)) ^ 2 - (|M 0 0| ^ 2 + |M 0 1| ^ 2 + (|M 1 0| ^ 2 + |M 1 1| ^ 2))
  ring_nf; /-> ⊢ 0 ≤ |M 0 0| * |M 1 0| * 2 + |M 0 0| * |M 0 1| * 2 + |M 0 0| * |M 1 1| * 2 + |M 1 0| * |M 0 1| * 2 + |M 1 0| * |M 1 1| * 2 + |M 0 1| * |M 1 1| * 2 -/ positivity

lemma le_fro (M) : nrm (mact M (0, 1)) ≤ 2 * fro M := by
  simp only [fro, nrm, mact, Fin.sum_univ_two, mul_one, mul_zero, zero_add, two_mul]
  --> ⊢ |M 0 1| + |M 1 1| ≤ √(M 0 0 ^ 2 + M 0 1 ^ 2 + (M 1 0 ^ 2 + M 1 1 ^ 2)) + √(M 0 0 ^ 2 + M 0 1 ^ 2 + (M 1 0 ^ 2 + M 1 1 ^ 2))
  apply add_le_add <;> apply Real.abs_le_sqrt <;> nlinarith

lemma nrm_product_pos {n : ℕ} (σ : Fin n → Bool) (t : ℝ) :
    0 < nrm (mact (Problem.product σ) (t, 1)) ∧ -(n * Real.log 3) ≤ Real.log (nrm (mact (Problem.product σ) (t, 1))) := by
  have h : ((3 : ℝ) ^ n)⁻¹ ≤ nrm (mact (Problem.product σ) (t, 1)) := by
    rw [inv_le_iff_one_le_mul₀' (by positivity)]
    --> ⊢ 1 ≤ 3 ^ n * nrm (mact (product σ) (t, 1))
    exact le_trans (by simp [nrm]) (nrm_product σ _).2
  exact ⟨lt_of_lt_of_le (by positivity) h, by simpa using Real.log_le_log (by positivity) h⟩

lemma fro_pos {n : ℕ} (σ : Fin n → Bool) : 0 < fro (Problem.product σ) := by
  linarith [(nrm_product_pos σ 0).1, le_fro (Problem.product σ)]

lemma mean_le {n : ℕ} {f g : (Fin n → Bool) → ℝ} {c : ℝ} (h : ∀ σ, f σ ≤ g σ + c) :
    (∑ σ, f σ) / 2 ^ n ≤ (∑ σ, g σ) / 2 ^ n + c := by
  grw [sum_le_sum fun σ _ => h σ]
  --> ⊢ (∑ i, (g i + c)) / 2 ^ n ≤ (∑ σ, g σ) / 2 ^ n + c
  simp [sum_add_distrib, add_div]

lemma gr_le_mean (n : ℕ) : gr n (0, 1) ≤ meanLogNorm n + Real.log 2 := by
  rw [gr, avg_iterate]
  --> ⊢ (∑ σ, Real.log (nrm (mact (product σ) (0, 1)))) / 2 ^ n ≤ meanLogNorm n + Real.log 2
  refine mean_le fun σ => (Real.log_le_log (nrm_product_pos σ 0).1 (le_fro _)).trans ?_
  --> σ : Fin n → Bool
  --> ⊢ Real.log (2 * fro (product σ)) ≤ Real.log √(∑ i, ∑ j, product σ i j ^ 2) + Real.log 2
  rw [Real.log_mul two_ne_zero (fro_pos σ).ne', add_comm]; /-> ⊢ Real.log (fro (product σ)) + Real.log 2 ≤ Real.log √(∑ i, ∑ j, product σ i j ^ 2) + Real.log 2 -/ rfl

lemma mean_bounded : IsBoundedUnder (· ≤ ·) atTop fun n : ℕ => |meanLogNorm n / n| := by
  refine isBoundedUnder_of_eventually_le (a := Real.log 3 + Real.log 2) ?_
  --> ⊢ ∀ᶠ (x : ℕ) in atTop, |meanLogNorm x / ↑x| ≤ Real.log 3 + Real.log 2
  filter_upwards [eventually_ge_atTop 1] with n hn
  --> n : ℕ;  hn : 1 ≤ n  ⊢ |meanLogNorm n / ↑n| ≤ Real.log 3 + Real.log 2
  have hn : (1 : ℝ) ≤ n := by exact_mod_cast hn
  have a : meanLogNorm n ≤ (∑ _ : Fin n → Bool, 0) / 2 ^ n + Real.log (3 ^ n * 2) := mean_le fun σ => by
    --> σ : Fin n → Bool  ⊢ Real.log √(∑ i, ∑ j, product σ i j ^ 2) ≤ 0 + Real.log (3 ^ n * 2)
    rw [zero_add]
    --> ⊢ Real.log √(∑ i, ∑ j, product σ i j ^ 2) ≤ Real.log (3 ^ n * 2)
    refine Real.log_le_log (fro_pos σ) ((fro_le _).trans ?_)
    --> ⊢ nrm (mact (product σ) (1, 0)) + nrm (mact (product σ) (0, 1)) ≤ 3 ^ n * 2
    grw [(nrm_product σ _).1, (nrm_product σ _).1]
    --> ⊢ 3 ^ n * nrm (1, 0) + 3 ^ n * nrm (0, 1) ≤ 3 ^ n * 2
    simp [nrm, mul_two]
  --> a : meanLogNorm n ≤ (∑ x, 0) / 2 ^ n + Real.log (3 ^ n * 2)
  have b : (∑ _ : Fin n → Bool, 0) / 2 ^ n ≤ gr n (0, 1) + n * Real.log 3 := by
    rw [gr, avg_iterate]
    --> ⊢ (∑ x, 0) / 2 ^ n ≤ (∑ σ, Real.log (nrm (mact (product σ) (0, 1)))) / 2 ^ n + ↑n * Real.log 3
    exact mean_le fun σ => by linarith [(nrm_product_pos σ 0).2]
  --> b : (∑ x, 0) / 2 ^ n ≤ gr n (0, 1) + ↑n * Real.log 3
  simp [Real.log_mul] at a b
  --> a : meanLogNorm n ≤ ↑n * Real.log 3 + Real.log 2;  b : 0 ≤ gr n (0, 1) + ↑n * Real.log 3
  have := gr_le_mean n
  --> this : gr n (0, 1) ≤ meanLogNorm n + Real.log 2
  have : 0 < Real.log 2 := by positivity
  rw [abs_div, Nat.abs_cast, div_le_iff₀ (by linarith), abs_le]
  --> ⊢ -((Real.log 3 + Real.log 2) * ↑n) ≤ meanLogNorm n ∧ meanLogNorm n ≤ (Real.log 3 + Real.log 2) * ↑n
  constructor <;> nlinarith

theorem lower_of {L C : ℝ} (h : ∀ k : ℕ, 2 * k * L - C ≤ gr (2 * k) (0, 1)) : Lower L := by
  refine le_of_forall_sub_le fun ε hε => le_limsup_of_frequently_le ?_ (isBoundedUnder_le_abs.1 mean_bounded).1
  --> ε : ℝ;  hε : ε > 0  ⊢ ∃ᶠ (i : ℕ) in atTop, L - ε ≤ meanLogNorm i / ↑i
  refine frequently_atTop.2 fun a => ?_
  --> a : ℕ  ⊢ ∃ b, a ≤ b ∧ L - ε ≤ meanLogNorm b / ↑b
  obtain ⟨k, hk⟩ := exists_nat_gt ((C + Real.log 2) / ε)
  --> k : ℕ;  hk : (C + Real.log 2) / ε < ↑k
  rw [div_lt_iff₀ hε] at hk
  --> hk : C + Real.log 2 < ↑k * ε
  refine ⟨2 * (k + a + 1), by omega, ?_⟩
  --> ⊢ L - ε ≤ meanLogNorm (2 * (k + a + 1)) / ↑(2 * (k + a + 1))
  have := (h (k + a + 1)).trans (gr_le_mean _)
  --> this : 2 * ↑(k + a + 1) * L - C ≤ meanLogNorm (2 * (k + a + 1)) + Real.log 2
  rw [le_div_iff₀ (by positivity)]
  --> ⊢ (L - ε) * ↑(2 * (k + a + 1)) ≤ meanLogNorm (2 * (k + a + 1))
  push_cast at *
  --> this : 2 * (↑k + ↑a + 1) * L - C ≤ meanLogNorm (2 * (k + a + 1)) + Real.log 2
  --> ⊢ (L - ε) * (2 * (↑k + ↑a + 1)) ≤ meanLogNorm (2 * (k + a + 1))
  have : 0 ≤ (k + 2 * a + 2) * ε := by positivity
  linarith

lemma fro_le_of_two (M) {i j m : ℕ} (ne : i ≠ j) (hj : j ≤ m) (h : nrm (mact M (i, 1)) ≤ nrm (mact M (j, 1))) :
    fro M ≤ (3 + 2 * m) * nrm (mact M (j, 1)) := by
  have one : (1 : ℝ) ≤ |(j : ℝ) - i| := by exact_mod_cast Int.one_le_abs (z := (j : ℤ) - i) (by omega)
  have a (p q : ℝ) : |p| ≤ |p * j + q| + |p * i + q| := calc
    _ ≤ |p| * |(j : ℝ) - i| := le_mul_of_one_le_right (abs_nonneg _) one
    _ = |(p * j + q) - (p * i + q)| := by rw [← abs_mul]; /-> ⊢ |p * (↑j - ↑i)| = |p * ↑j + q - (p * ↑i + q)| -/ ring_nf
    _ ≤ _ := abs_sub _ _
  have b (p q : ℝ) : |q| ≤ |p * j + q| + |p| * m := by
    have := abs_sub (p * j + q) (p * j)
    --> this : |p * ↑j + q - p * ↑j| ≤ |p * ↑j + q| + |p * ↑j|
    simp only [add_sub_cancel_left, abs_mul, Nat.abs_cast] at this
    --> this : |q| ≤ |p * ↑j + q| + |p| * ↑j
    exact this.trans (by gcongr)
  grw [fro_le]
  --> ⊢ nrm (mact M (1, 0)) + nrm (mact M (0, 1)) ≤ (3 + 2 * ↑m) * nrm (mact M (↑j, 1))
  simp only [nrm, mact, mul_one, mul_zero, add_zero, zero_add] at h ⊢
  --> h : |M 0 0 * ↑i + M 0 1| + |M 1 0 * ↑i + M 1 1| ≤ |M 0 0 * ↑j + M 0 1| + |M 1 0 * ↑j + M 1 1|
  --> ⊢ |M 0 0| + |M 1 0| + (|M 0 1| + |M 1 1|) ≤ (3 + 2 * ↑m) * (|M 0 0 * ↑j + M 0 1| + |M 1 0 * ↑j + M 1 1|)
  have c : |M 0 0| + |M 1 0| ≤ 2 * (|M 0 0 * j + M 0 1| + |M 1 0 * j + M 1 1|) := by
    linarith [a (M 0 0) (M 0 1), a (M 1 0) (M 1 1)]
  linarith [b (M 0 0) (M 0 1), b (M 1 0) (M 1 1), mul_le_mul_of_nonneg_right c m.cast_nonneg]

lemma mean_le_gr (n m : ℕ) :
    m * meanLogNorm n ≤ ∑ j ∈ range (m + 1), gr n (j, 1) + (m * Real.log (3 + 2 * m) + n * Real.log 3) := by
  simp only [gr, avg_iterate, ← sum_div, meanLogNorm]
  --> ⊢ ↑m * ((∑ «ω», Real.log √(∑ i, ∑ j, product «ω» i j ^ 2)) / 2 ^ n) ≤ (∑ i ∈ range (m + 1), ∑ σ, Real.log (nrm (mact (product σ) (↑i, 1)))) / 2 ^ n + …
  rw [sum_comm, ← mul_div_assoc, mul_sum]
  --> ⊢ (∑ i, ↑m * Real.log √(∑ i_1, ∑ j, product i i_1 j ^ 2)) / 2 ^ n ≤ (∑ y, ∑ x ∈ range (m + 1), Real.log (nrm (mact (product y) (↑x, 1)))) / 2 ^ n + …
  refine mean_le fun σ => ?_
  --> σ : Fin n → Bool
  --> ⊢ ↑m * Real.log √(∑ i, ∑ j, product σ i j ^ 2) ≤ ∑ x ∈ range (m + 1), Real.log (nrm (mact (product σ) (↑x, 1))) + …
  obtain ⟨i, hi, h⟩ := exists_min_image (range (m + 1)) (fun j => nrm (mact (Problem.product σ) (j, 1))) (by simp)
  --> i : ℕ;  hi : i ∈ range (m + 1)
  --> h : ∀ x' ∈ range (m + 1), nrm (mact (product σ) (↑i, 1)) ≤ nrm (mact (product σ) (↑x', 1))
  have := sum_le_sum (s := (range (m + 1)).erase i) fun j hj => (Real.log_le_log (fro_pos σ)
    (fro_le_of_two _ (m := m) (ne_of_mem_erase hj).symm (by grind) (h j (mem_of_mem_erase hj)))).trans_eq
    (Real.log_mul (by positivity) (nrm_product_pos σ j).1.ne')
  --> this : ∑ i ∈ (range (m + 1)).erase i, Real.log (fro (product σ)) ≤ ∑ i ∈ (range (m + 1)).erase i, (Real.log (3 + 2 * ↑m) + Real.log (nrm (mact (product σ) (↑i, 1))))
  simp only [sum_add_distrib, sum_erase_eq_sub hi, sum_const, card_range, nsmul_eq_mul, fro] at this
  --> this : ↑(m + 1) * Real.log √(∑ i, ∑ j, product σ i j ^ 2) - Real.log √(∑ i, ∑ j, product σ i j ^ 2) ≤ ↑(m + 1) * Real.log (3 + 2 * ↑m) + ∑ x ∈ range (m + 1), Real.log (nrm (mact (product σ) (↑x, 1))) - …
  push_cast at this
  --> this : (↑m + 1) * … - … ≤ (↑m + 1) * Real.log (3 + 2 * ↑m) + … - …
  linarith [(nrm_product_pos σ i).2]

lemma gr_succ_le (n : ℕ) (t : ℝ) : gr (n + 1) (t, 1) ≤ gr n (t, 1) + Real.log 3 := by
  rw [gr, gr, Function.iterate_succ_apply, avg_iterate, avg_iterate]
  --> ⊢ (∑ σ, avg (fun v => Real.log (nrm v)) (mact (product σ) (t, 1))) / 2 ^ n ≤ (∑ σ, Real.log (nrm (mact (product σ) (t, 1)))) / 2 ^ n + Real.log 3
  refine mean_le fun σ => ?_
  --> σ : Fin n → Bool  ⊢ … ≤ … + Real.log 3
  have p := (nrm_product_pos σ t).1
  --> p : 0 < nrm (mact (product σ) (t, 1))
  generalize mact _ _ = v at *
  --> v : V;  p : 0 < nrm v  ⊢ avg (fun v => Real.log (nrm v)) v ≤ Real.log (nrm v) + Real.log 3
  have H (b : Bool) := (Real.log_le_log (by linarith [(nrm_tr b v).2]) (nrm_tr b v).1).trans_eq (Real.log_mul three_ne_zero p.ne')
  --> H : ∀ (b : Bool), Real.log (nrm (tr b v)) ≤ Real.log 3 + Real.log (nrm v)
  unfold avg; /-> ⊢ ((fun v => Real.log (nrm v)) (tr false v) + (fun v => Real.log (nrm v)) (tr true v)) / 2 ≤ Real.log (nrm v) + Real.log 3 -/ linarith [H true, H false]

theorem upper_of {U : ℝ} (h : ∀ j : ℕ, ∃ C, ∀ k : ℕ, gr (2 * k) (j, 1) ≤ 2 * k * U + C) : Upper U := by
  have h (j : ℕ) : ∃ C, ∀ n : ℕ, gr n (j, 1) ≤ n * U + C := by
    obtain ⟨C, h⟩ := h j
    --> C : ℝ;  h : ∀ (k : ℕ), gr (2 * k) (↑j, 1) ≤ 2 * ↑k * U + C
    refine ⟨C + |Real.log 3 - U|, fun n => ?_⟩
    --> n : ℕ  ⊢ gr n (↑j, 1) ≤ ↑n * U + (C + |Real.log 3 - U|)
    obtain ⟨k, rfl | rfl⟩ := n.even_or_odd' <;> push_cast <;>
      linarith [h k, abs_nonneg (Real.log 3 - U), le_abs_self (Real.log 3 - U), gr_succ_le (2 * k) j]
  choose C h using h
  --> C : ℕ → ℝ;  h : ∀ (j n : ℕ), gr n (↑j, 1) ≤ ↑n * U + C j
  refine le_of_forall_pos_le_add fun ε hε =>
    limsup_le_of_le (isBoundedUnder_le_abs.1 mean_bounded).2.isCoboundedUnder_le ?_
  --> ε : ℝ;  hε : 0 < ε  ⊢ ∀ᶠ (n : ℕ) in atTop, meanLogNorm n / ↑n ≤ U + ε
  obtain ⟨m, hm⟩ := exists_nat_gt (|U + Real.log 3 + 1| / ε)
  --> m : ℕ;  hm : |U + Real.log 3 + 1| / ε < ↑m
  have pos : (0 : ℝ) < m := lt_of_le_of_lt (by positivity) hm
  rw [div_lt_iff₀ hε] at hm
  --> hm : |U + Real.log 3 + 1| < ↑m * ε
  filter_upwards [tendsto_natCast_atTop_atTop.eventually_gt_atTop (0 : ℝ),
    tendsto_natCast_atTop_atTop.eventually_gt_atTop (∑ j ∈ range (m + 1), C j + m * Real.log (3 + 2 * m))] with n a b
  --> n : ℕ;  a : 0 < ↑n;  b : ∑ j ∈ range (m + 1), C j + ↑m * Real.log (3 + 2 * ↑m) < ↑n
  have := mean_le_gr n m
  --> this : ↑m * meanLogNorm n ≤ ∑ j ∈ range (m + 1), gr n (↑j, 1) + (↑m * Real.log (3 + 2 * ↑m) + ↑n * Real.log 3)
  grw [sum_le_sum fun j _ => h j n] at this
  --> this : ↑m * meanLogNorm n ≤ ∑ i ∈ range (m + 1), (↑n * U + C i) + (↑m * Real.log (3 + 2 * ↑m) + ↑n * Real.log 3)
  simp [sum_add_distrib] at this
  --> this : ↑m * meanLogNorm n ≤ (↑m + 1) * (↑n * U) + ∑ x ∈ range (m + 1), C x + …
  rw [div_le_iff₀ a, ← mul_le_mul_iff_right₀ pos]
  --> ⊢ ↑m * meanLogNorm n ≤ ↑m * ((U + ε) * ↑n)
  linarith [mul_lt_mul_of_pos_left (lt_of_abs_lt hm) a]

end Ly

end
end

section -- Ly.Calc

/-! Stieltjes integrals and variation of locally Lipschitz functions. -/
noncomputable section
namespace Ly
open Finset

lemma amul {a b A B : ℝ} (h : |a| ≤ A) (k : |b| ≤ B) : |a * b| ≤ A * B := by
  rw [abs_mul]; exact mul_le_mul h k (abs_nonneg _) ((abs_nonneg _).trans h)
lemma mm {a b c d : ℝ} (h : a ≤ b) (k : c ≤ d) : 0 ≤ (b - a) * (d - c) := mul_nonneg (by linarith) (by linarith)
lemma nn (n : ℕ) : (0 : ℝ) ≤ n := n.cast_nonneg
lemma cle {a b : ℕ} (h : a ≤ b) : (a : ℝ) ≤ b := Nat.cast_le.2 h
lemma ab {a : ℝ} (h : 0 ≤ a) : |a| ≤ a := (abs_of_nonneg h).le

noncomputable def O (k : ℕ) (D : ℝ → ℝ → ℝ) : Prop := ∀ R, ∃ C ≥ 0, ∀ x y, |x| ≤ R → |y| ≤ R → |D x y| ≤ C * |y - x| ^ k
@[fun_prop] def Lip (f : ℝ → ℝ) : Prop := O 1 fun x y => f y - f x
noncomputable def LipC (K : ℝ) (f : ℝ → ℝ) : Prop := ∀ x y, x ≤ y → |f y - f x| ≤ K * (y - x)
variable {D E D' E' : ℝ → ℝ → ℝ} {f g φ H : ℝ → ℝ} {k l : ℕ} {a b c p K M x y : ℝ}

lemma O.mono (h : O k D) (e : ∀ x y, |E x y| ≤ |D x y|) : O k E := fun R =>
  (h R).imp fun _ h => ⟨h.1, fun x y a b => (e x y).trans (h.2 x y a b)⟩
lemma O.congr (h : O k D) (e : ∀ x y, E x y = D x y := by intros; ring) : O k E := h.mono fun x y => by rw [e]
lemma O.add (h : O k D) (e : O k E) : O k fun x y => D x y + E x y := fun R => by
  --> ⊢ ∃ C ≥ 0, ∀ (x y : ℝ), |x| ≤ R → |y| ≤ R → |(fun x y => D x y + E x y) x y| ≤ C * |y - x| ^ k
  obtain ⟨A, a, h⟩ := h R; obtain ⟨B, b, e⟩ := e R
  --> A : ℝ;  a : A ≥ 0;  h : ∀ (x y : ℝ), |x| ≤ R → |y| ≤ R → |D x y| ≤ A * |y - x| ^ k;  B : ℝ;  b : B ≥ 0
  --> e : ∀ (x y : ℝ), |x| ≤ R → |y| ≤ R → |E x y| ≤ B * |y - x| ^ k
  exact ⟨A + B, by positivity, fun x y p q => by lin [h x y p q, e x y p q]⟩
lemma O.mul (h : O k D) (e : O l E) : O (k + l) fun x y => D x y * E x y := fun R => by
  --> ⊢ ∃ C ≥ 0, ∀ (x y : ℝ), |x| ≤ R → |y| ≤ R → |(fun x y => D x y * E x y) x y| ≤ C * |y - x| ^ (k + l)
  obtain ⟨A, a, h⟩ := h R; obtain ⟨B, b, e⟩ := e R
  --> A : ℝ;  a : A ≥ 0;  h : ∀ (x y : ℝ), |x| ≤ R → |y| ≤ R → |D x y| ≤ A * |y - x| ^ k;  B : ℝ;  b : B ≥ 0
  --> e : ∀ (x y : ℝ), |x| ≤ R → |y| ≤ R → |E x y| ≤ B * |y - x| ^ l
  exact ⟨A * B, by positivity, fun x y p q => (amul (h x y p q) (e x y p q)).trans_eq (by ring)⟩
lemma O.const (c : ℝ) : O 0 fun _ _ => c := fun _ => ⟨|c|, by simp⟩
lemma O.smul (h : O k D) (c : ℝ) : O k fun x y => c * D x y := (h.mul (.const c)).congr
lemma O.abs (h : O k D) : O k fun x y => |D x y| := h.mono (by simp)
lemma O.swap (h : O k D) : O k fun x y => D y x := fun R =>
  (h R).imp fun _ h => ⟨h.1, fun x y a b => abs_sub_comm x y ▸ h.2 y x b a⟩
lemma Lip.bdd (h : Lip f) : O 0 fun x _ => f x := fun R => by
  --> ⊢ ∃ C ≥ 0, ∀ (x y : ℝ), |x| ≤ R → |y| ≤ R → |(fun x x_1 => f x) x y| ≤ C * |y - x| ^ 0
  obtain ⟨A, a, h⟩ := h R
  --> A : ℝ;  a : A ≥ 0
  --> h : ∀ (x y : ℝ), |x| ≤ R → |y| ≤ R → |(fun x y => f y - f x) x y| ≤ A * |y - x| ^ 1
  refine ⟨A * |R| + |f 0|, by positivity, fun x y p _ => ?_⟩
  --> x y : ℝ;  p : |x| ≤ R;  x✝ : |y| ≤ R  ⊢ |(fun x x_1 => f x) x y| ≤ (A * |R| + |f 0|) * |y - x| ^ 0
  have := h 0 x (by lin) p
  --> this : |(fun x y => f y - f x) 0 x| ≤ A * |x - 0| ^ 1
  simp at this
  --> this : |f x - f 0| ≤ A * |x|
  lin [mm a (p.trans (le_abs_self R))]
lemma O.comp (h : O k D) (e : Lip H) : O k fun x y => D (H x) (H y) := fun R => by
  --> ⊢ ∃ C ≥ 0, ∀ (x y : ℝ), |x| ≤ R → |y| ≤ R → |(fun x y => D (H x) (H y)) x y| ≤ C * |y - x| ^ k
  obtain ⟨A, a, u⟩ := e.bdd R; obtain ⟨B, b, e⟩ := e R; obtain ⟨C, c, h⟩ := h A
  --> A : ℝ;  a : A ≥ 0;  u : ∀ (x y : ℝ), |x| ≤ R → |y| ≤ R → |(fun x x_1 => H x) x y| ≤ A * |y - x| ^ 0
  --> B : ℝ;  b : B ≥ 0
  --> e : ∀ (x y : ℝ), |x| ≤ R → |y| ≤ R → |(fun x y => H y - H x) x y| ≤ B * |y - x| ^ 1;  C : ℝ
  --> c : C ≥ 0;  h : ∀ (x y : ℝ), |x| ≤ A → |y| ≤ A → |D x y| ≤ C * |y - x| ^ k
  simp only [pow_zero, mul_one, pow_one] at u e
  --> u : ∀ (x y : ℝ), |x| ≤ R → |y| ≤ R → |H x| ≤ A
  --> e : ∀ (x y : ℝ), |x| ≤ R → |y| ≤ R → |H y - H x| ≤ B * |y - x|
  exact ⟨C * B ^ k, by positivity, fun x y p q => by grw [h _ _ (u x y p q) (u y x q p), e x y p q, mul_pow, mul_assoc]⟩
lemma LipC.abs (h : LipC K f) (x y : ℝ) : |f y - f x| ≤ K * |y - x| := by
  rcases le_total x y with e | e
  --> e : x ≤ y
  · rw [abs_of_nonneg (sub_nonneg.2 e)]; /-> ⊢ |f y - f x| ≤ K * (y - x) -/ exact h _ _ e
  --> e : y ≤ x
  · rw [abs_sub_comm, abs_sub_comm y, abs_of_nonneg (sub_nonneg.2 e)]; /-> ⊢ |f x - f y| ≤ K * (x - y) -/ exact h _ _ e
lemma LipC.lip (h : LipC K f) : Lip f := fun _ => ⟨K, by lin [h 0 1 zero_le_one], fun x y _ _ => by simpa using h.abs x y⟩

@[fun_prop] lemma lip_id : Lip fun x => x := fun _ => ⟨1, by simp⟩
@[fun_prop] lemma lip_const : Lip fun _ => c := fun _ => ⟨1, by simp⟩
@[fun_prop] lemma lip_comp (h : Lip f) (e : Lip g) : Lip fun x => f (g x) := O.comp h e
@[fun_prop] lemma lip_add (h : Lip f) (e : Lip g) : Lip fun x => f x + g x := (O.add h e).congr
@[fun_prop] lemma lip_mul (h : Lip f) (e : Lip g) : Lip fun x => f x * g x := ((h.bdd.mul e).add (e.bdd.swap.mul h)).congr
@[fun_prop] lemma lip_sub (h : Lip f) (e : Lip g) : Lip fun x => f x - g x := (O.add h (O.smul e (-1))).congr
@[fun_prop] lemma lip_neg (h : Lip f) : Lip fun x => -f x := (O.smul h (-1)).congr
@[fun_prop] lemma lip_div (h : Lip f) : Lip fun x => f x / c := (O.smul h c⁻¹).congr
@[fun_prop] lemma lip_abs (h : Lip f) : Lip fun x => |f x| := O.mono h fun _ _ => abs_abs_sub_abs_le _ _
@[fun_prop] lemma lip_min (h : Lip f) : Lip fun x => min (f x) c := O.mono h fun _ _ => by grind
@[fun_prop] lemma lip_sum {f : ℕ → ℝ → ℝ} (s : Finset ℕ) (h : ∀ i, Lip fun x => f i x) : Lip fun x => ∑ i ∈ s, f i x := by
  induction s using Finset.induction with
  --> ⊢ Lip fun x => ∑ i ∈ ∅, f i x
  | empty => exact lip_const
  --> i : ℕ;  n : i ∉ s;  e : Lip fun x => ∑ i ∈ s, f i x  ⊢ Lip fun x => ∑ i ∈ insert i s, f i x
  | insert i s n e => simpa only [sum_insert n] using lip_add (h i) e
lemma Lip.inv (h : Lip f) (c0 : 0 < c) (e : ∀ x, c ≤ f x) : Lip fun x => (f x)⁻¹ := (O.smul h (c * c)⁻¹).mono fun x y => by
  --> ⊢ |(fun x => (f x)⁻¹) y - (fun x => (f x)⁻¹) x| ≤ |(c * c)⁻¹ * (f y - f x)|
  have p (x) := c0.trans_le (e x)
  --> p : ∀ (x : ℝ), 0 < f x
  rw [inv_sub_inv (p _).ne' (p _).ne', ← div_eq_inv_mul, abs_div, abs_div, abs_sub_comm]
  --> ⊢ |f y - f x| / |f y * f x| ≤ |f y - f x| / |c * c|
  gcongr <;> grind
lemma Lip.log (h : Lip f) (c0 : 0 < c) (e : ∀ x, c ≤ f x) : Lip fun x => Real.log (f x) := (O.smul h c⁻¹).mono fun x y => by
  --> ⊢ |(fun x => Real.log (f x)) y - (fun x => Real.log (f x)) x| ≤ |c⁻¹ * (f y - f x)|
  have p (x) := c0.trans_le (e x)
  --> p : ∀ (x : ℝ), 0 < f x
  have (x y : ℝ) : Real.log (f y) - Real.log (f x) ≤ |f y - f x| / c := by
    grw [← Real.log_div (p _).ne' (p _).ne', Real.log_le_sub_one_of_pos (div_pos (p _) (p _)), div_sub_one (p _).ne']
    --> ⊢ (f y - f x) / f x ≤ |f y - f x| / c
    gcongr <;> grind
  rw [← div_eq_inv_mul, abs_div, abs_of_pos c0, abs_sub_le_iff]
  --> ⊢ … ≤ |f y - f x| / c ∧ (fun x => Real.log (f x)) x - (fun x => Real.log (f x)) y ≤ |f y - f x| / c
  exact ⟨this x y, abs_sub_comm (f x) _ ▸ this y x⟩
lemma Lip.on (h : Lip f) (a b : ℝ) : ∃ K, LipschitzOnWith K f (Set.uIcc a b) := by
  obtain ⟨C, c, h⟩ := h (|a| + |b|)
  --> C : ℝ;  c : C ≥ 0
  --> h : ∀ (x y : ℝ), |x| ≤ |a| + |b| → |y| ≤ |a| + |b| → |(fun x y => f y - f x) x y| ≤ C * |y - x| ^ 1
  exact ⟨_, .of_dist_le' (K := C) fun x p y q => by
    --> x : ℝ;  p : x ∈ Set.uIcc a b;  y : ℝ;  q : y ∈ Set.uIcc a b  ⊢ dist (f x) (f y) ≤ C * dist x y
    have (x) (p : x ∈ Set.uIcc a b) : |x| ≤ |a| + |b| := by cases Set.mem_uIcc.1 p <;> lin
    simpa [Real.dist_eq] using h y x (this _ q) (this _ p)⟩
lemma Lip.ac (h : Lip f) (a b : ℝ) : AbsolutelyContinuousOnInterval f a b := (h.on a b).choose_spec.absolutelyContinuousOnInterval
lemma Lip.cont (h : Lip f) : Continuous f := continuous_iff_continuousAt.2 fun x =>
  (h.ac (x - 1) (x + 1)).continuousOn.continuousAt (Icc_mem_nhds (by simp) (by simp))

noncomputable def S (φ g : ℝ → ℝ) (a b : ℝ) : ℝ := (∫ t in 0..b, φ t * deriv g t) - ∫ t in 0..a, φ t * deriv g t
noncomputable def tv (g : ℝ → ℝ) (a b : ℝ) : ℝ := variationOnFromTo g .univ 0 b - variationOnFromTo g .univ 0 a
noncomputable def Adds (D : ℝ → ℝ → ℝ) : Prop := ∀ x y z, D x y + D y z = D x z
macro "adds" : tactic => `(tactic| (intro x y z; simp -failIfUnchanged only [tv, S, mul_sub, sum_sub_distrib]; ring))
lemma tv_adds (g : ℝ → ℝ) : Adds (tv g) := by adds
lemma S_adds (φ g : ℝ → ℝ) : Adds (S φ g) := by adds
lemma Adds.sum (h : Adds D) (x : ℕ → ℝ) (n : ℕ) : ∑ i ∈ range n, D (x i) (x (i + 1)) = D (x 0) (x n) := by
  induction n with
  --> ⊢ ∑ i ∈ range 0, D (x i) (x (i + 1)) = D (x 0) (x 0)
  | zero => simp; /-> ⊢ 0 = D (x 0) (x 0) -/ linarith [h (x 0) (x 0) (x 0)]
  --> e : ∑ i ∈ range n, D (x i) (x (i + 1)) = D (x 0) (x n)
  --> ⊢ ∑ i ∈ range (n + 1), D (x i) (x (i + 1)) = D (x 0) (x (n + 1))
  | succ n e => rw [sum_range_succ, e, h]
lemma Adds.period (h : Adds D) (e : D (0 + p) (a + p) = D 0 a) : D a (a + p) = D 0 p := by
  rw [zero_add] at e; /-> e : D p (a + p) = D 0 a -/ linarith [h 0 a (a + p), h 0 p (a + p)]

/-- D is the integral of the germ E. -/
structure Ap (D E : ℝ → ℝ → ℝ) : Prop where
  ad : Adds D
  sq : O 2 fun x y => D x y - E x y
lemma Ap.self (D) (h : Adds D := by adds) : Ap D D := ⟨h, fun _ => ⟨0, by simp⟩⟩
lemma Ap.add (h : Ap D E) (e : Ap D' E') : Ap (fun x y => D x y + D' x y) fun x y => E x y + E' x y :=
  ⟨fun x y z => by linarith [h.1 x y z, e.1 x y z], (h.2.add e.2).congr⟩
lemma Ap.smul (h : Ap D E) (c : ℝ) : Ap (fun x y => c * D x y) fun x y => c * E x y :=
  ⟨fun x y z => by linear_combination c * h.1 x y z, (h.2.smul c).congr⟩
lemma Ap.comp (h : Ap D E) (e : Lip H) : Ap (fun x y => D (H x) (H y)) fun x y => E (H x) (H y) := ⟨fun _ _ _ => h.1 _ _ _, h.2.comp e⟩
lemma Ap.near (h : Ap D E) (e : O 2 fun x y => E x y - E' x y) : Ap D E' := ⟨h.1, (h.2.add e).congr⟩
lemma Ap.sum {D E : ℕ → ℝ → ℝ → ℝ} (s : Finset ℕ) (h : ∀ i, Ap (D i) (E i)) :
    Ap (fun x y => ∑ i ∈ s, D i x y) fun x y => ∑ i ∈ s, E i x y := by
  induction s using Finset.induction with
  --> ⊢ Ap (fun x y => ∑ i ∈ ∅, D i x y) fun x y => ∑ i ∈ ∅, E i x y
  | empty => exact .self fun _ _ => 0
  --> i : ℕ;  n : i ∉ s;  e : Ap (fun x y => ∑ i ∈ s, D i x y) fun x y => ∑ i ∈ s, E i x y
  --> ⊢ Ap (fun x y => ∑ i ∈ insert i s, D i x y) fun x y => ∑ i ∈ insert i s, E i x y
  | insert i s n e => simpa only [sum_insert n] using (h i).add e
@[elab_without_expected_type] lemma Ap.le (h : Ap D E) (e : Ap D' E') (le : a ≤ b) (w : ∀ x y, a ≤ x → x ≤ y → y ≤ b → E x y ≤ E' x y) : D a b ≤ D' a b := by
  obtain ⟨C, c, u⟩ := (h.add (e.smul (-1))).2 (|a| + |b|)
  --> C : ℝ;  c : C ≥ 0
  --> u : ∀ (x y : ℝ), |x| ≤ |a| + |b| → |y| ≤ |a| + |b| → |(fun x y => D x y + -1 * D' x y - (E x y + -1 * E' x y)) x y| ≤ C * |y - x| ^ 2
  have (n : ℕ) : ∀ x y, a ≤ x → x ≤ y → y ≤ b → D x y - D' x y ≤ C * (y - x) ^ 2 * (1 / 2) ^ n := by
    induction n with intro x y p q r
    --> x y : ℝ;  p : a ≤ x;  q : x ≤ y;  r : y ≤ b  ⊢ D x y - D' x y ≤ C * (y - x) ^ 2 * (1 / 2) ^ 0
    | zero => have := u x y (by lin) (by lin); rw [sq_abs] at this; /-> this : |(fun x y => D x y + -1 * D' x y - (E x y + -1 * E' x y)) x y| ≤ C * (y - x) ^ 2 -/ lin [w x y p q r]
    | succ n i =>
      --> i : ∀ (x y : ℝ), a ≤ x → x ≤ y → y ≤ b → D x y - D' x y ≤ C * (y - x) ^ 2 * (1 / 2) ^ n;  x y : ℝ
      --> p : a ≤ x;  q : x ≤ y;  r : y ≤ b  ⊢ D x y - D' x y ≤ C * (y - x) ^ 2 * (1 / 2) ^ (n + 1)
      have u := i x ((x + y) / 2) p (by linarith) (by linarith)
      --> u : D x ((x + y) / 2) - D' x ((x + y) / 2) ≤ C * ((x + y) / 2 - x) ^ 2 * (1 / 2) ^ n
      linear_combination u + i ((x + y) / 2) y (by linarith) (by linarith) r - h.1 x ((x + y) / 2) y + e.1 x ((x + y) / 2) y
  simpa using ge_of_tendsto' ((tendsto_pow_atTop_nhds_zero_of_lt_one (r := (1 / 2 : ℝ)) (by simp) (by norm_num)).const_mul _) (this · a b le_rfl le le_rfl)
@[elab_without_expected_type] lemma Ap.eqOn (h : Ap D E) (e : Ap D' E') (le : a ≤ b) (w : ∀ x y, a ≤ x → x ≤ y → y ≤ b → E x y = E' x y) : D a b = D' a b :=
  (h.le e le (by grind)).antisymm (e.le h le (by grind))
@[elab_without_expected_type] lemma Ap.eq (h : Ap D E) (e : Ap D' E') (a b : ℝ) (w : ∀ x y, E x y = E' x y := by intros; ring) : D a b = D' a b := by
  rcases le_total a b with l | l <;> linarith [h.eqOn e l (by grind), h.1 a b a, e.1 a b a, h.1 a a a, e.1 a a a]

open intervalIntegral in
lemma apS (φ g : ℝ → ℝ) (h : Lip φ := by fun_prop) (e : Lip g := by fun_prop) : Ap (S φ g) fun x y => φ x * (g y - g x) := by
  refine ⟨S_adds _ _, fun R => ?_⟩
  --> R : ℝ
  --> ⊢ ∃ C ≥ 0, ∀ (x y : ℝ), |x| ≤ R → |y| ≤ R → |(fun x y => S φ g x y - φ x * (g y - g x)) x y| ≤ C * |y - x| ^ 2
  obtain ⟨A, a, u⟩ := h R; obtain ⟨B, b, v⟩ := e (R + 1)
  --> A : ℝ;  a : A ≥ 0
  --> u : ∀ (x y : ℝ), |x| ≤ R → |y| ≤ R → |(fun x y => φ y - φ x) x y| ≤ A * |y - x| ^ 1;  B : ℝ
  --> b : B ≥ 0
  --> v : ∀ (x y : ℝ), |x| ≤ R + 1 → |y| ≤ R + 1 → |(fun x y => g y - g x) x y| ≤ B * |y - x| ^ 1
  refine ⟨A * B, by positivity, fun x y p q => ?_⟩
  --> x y : ℝ;  p : |x| ≤ R;  q : |y| ≤ R
  --> ⊢ |(fun x y => S φ g x y - φ x * (g y - g x)) x y| ≤ A * B * |y - x| ^ 2
  have i (a b) := (e.ac a b).intervalIntegrable_deriv
  --> i : ∀ (a b : ℝ), IntervalIntegrable (deriv g) MeasureTheory.volume a b
  have j (a b) := (i a b).continuousOn_mul h.cont.continuousOn
  --> j : ∀ (a b : ℝ), IntervalIntegrable (fun x => φ x * deriv g x) MeasureTheory.volume a b
  simp only [S]
  --> ⊢ |((∫ (t : ℝ) in 0..y, φ t * deriv g t) - ∫ (t : ℝ) in 0..x, φ t * deriv g t) - φ x * (g y - g x)| ≤ A * B * |y - x| ^ 2
  rw [integral_interval_sub_left (j _ _) (j _ _), ← (e.ac x y).integral_deriv_eq_sub, ← integral_const_mul, ← integral_sub (j _ _) ((i _ _).const_mul _)]
  --> ⊢ |∫ (x_1 : ℝ) in x..y, φ x_1 * deriv g x_1 - φ x * deriv g x_1| ≤ A * B * |y - x| ^ 2
  refine (norm_integral_le_of_norm_le_const (E := ℝ) (C := A * |y - x| * B) fun t m => ?_).trans_eq (by ring)
  --> t : ℝ;  m : t ∈ Set.uIoc x y  ⊢ ‖φ t * deriv g t - φ x * deriv g t‖ ≤ A * |y - x| * B
  have m : |t| ≤ R ∧ |t - x| ≤ |y - x| := by clear u v; grind [Set.mem_uIoc]
  rw [← sub_mul]
  --> ⊢ ‖(φ t - φ x) * deriv g t‖ ≤ A * |y - x| * B
  refine amul (by grw [u x t p m.1, m.2, pow_one]) (norm_deriv_le_of_lip' (F := ℝ) b ?_)
  --> ⊢ ∀ᶠ (x : ℝ) in nhds t, ‖g x - g t‖ ≤ B * ‖x - t‖
  filter_upwards [eventually_abs_sub_lt t one_pos] with s w
  --> s : ℝ;  w : |s - t| < 1  ⊢ ‖g s - g t‖ ≤ B * ‖s - t‖
  simpa using v t s (by lin) (by lin)
lemma S_parts (h : Lip f) (e : Lip g) (a b : ℝ) : S f g a b + S g f a b = f b * g b - f a * g a :=
  ((apS f g).add (apS g f)).eq ((Ap.self fun a b => f b * g b - f a * g a).near (O.mul h e).congr) a b fun _ _ => rfl

lemma Lip.le_tv (h : Lip g) (l : a ≤ b) : |g b - g a| ≤ tv g a b :=
  variationOnFromTo.abs_sub_le_sub_of_le (fun x y _ _ => (h.ac x y).boundedVariationOn.mono (by simp [Set.Icc_subset_uIcc])) trivial trivial trivial l
lemma Lip.tv_mono (h : Lip g) (l : a ≤ x) (r : y ≤ b) : tv g x y ≤ tv g a b := by
  lin [h.le_tv l, h.le_tv r, tv_adds g a x y, tv_adds g a y b]
lemma tv_le (D : ℝ → ℝ → ℝ) (l : a ≤ b) (w : ∀ x y, a ≤ x → x ≤ y → y ≤ b → |g y - g x| ≤ D x y)
    (h : Lip g := by fun_prop) (d : Adds D := by adds) : tv g a b ≤ D a b := by
  rw [tv, variationOnFromTo.sub_right (s := .univ) (fun x y _ _ => (h.ac x y).boundedVariationOn.mono (by simp [Set.Icc_subset_uIcc])) trivial trivial trivial, variationOnFromTo.eq_of_le _ _ l]
  --> ⊢ (eVariationOn g (Set.univ ∩ Set.Icc a b)).toReal ≤ D a b
  refine ENNReal.toReal_le_of_le_ofReal (by lin [w a b le_rfl l le_rfl]) (iSup_le fun ⟨n, u, m, s⟩ => ?_)
  --> x✝ : ℕ × { u // Monotone u ∧ ∀ (i : ℕ), u i ∈ Set.univ ∩ Set.Icc a b };  n : ℕ;  u : ℕ → ℝ
  --> m : Monotone u;  s : ∀ (i : ℕ), u i ∈ Set.univ ∩ Set.Icc a b
  --> ⊢ ∑ i ∈ range (n, ⟨u, ⋯⟩).1, edist (g (↑(n, ⟨u, ⋯⟩).2 (i + 1))) (g (↑(n, ⟨u, ⋯⟩).2 i)) ≤ ENNReal.ofReal (D a b)
  simp only [edist_dist, Real.dist_eq]
  --> ⊢ ∑ x ∈ range n, ENNReal.ofReal |g (u (x + 1)) - g (u x)| ≤ ENNReal.ofReal (D a b)
  rw [← ENNReal.ofReal_sum_of_nonneg (by simp)]
  --> ⊢ ENNReal.ofReal (∑ i ∈ range n, |g (u (i + 1)) - g (u i)|) ≤ ENNReal.ofReal (D a b)
  gcongr
  --> ⊢ ∑ i ∈ range n, |g (u (i + 1)) - g (u i)| ≤ D a b
  grw [sum_le_sum fun i _ => w _ _ (s i).2.1 (m i.le_succ) (s (i + 1)).2.2, d.sum]
  --> ⊢ D (u 0) (u n) ≤ D a b
  lin [w a _ le_rfl (s 0).2.1 (s 0).2.2, w _ b (s n).2.1 (s n).2.2 le_rfl, d a (u 0) (u n), d a (u n) b]
lemma tv_comp (h : Lip g) (e : Lip H) (m : Monotone H) (l : a ≤ b) : tv (fun x => g (H x)) a b ≤ tv g (H a) (H b) :=
  tv_le (fun x y => tv g (H x) (H y)) l fun _ _ _ q _ => h.le_tv (m q)
lemma LipC.tv (h : LipC K g) (l : a ≤ b) : tv g a b ≤ K * (b - a) := tv_le (fun x y => K * (y - x)) l (fun x y _ q _ => h x y q) h.lip
lemma tv_shift (h : Lip g) (e : Function.Periodic g p) (a b : ℝ) : tv g (a + p) (b + p) = tv g a b := by
  have (p) (e : Function.Periodic g p) (a b) (l : a ≤ b) : tv g a b ≤ tv g (a + p) (b + p) := by
    simpa only [e _] using tv_comp (H := (· + p)) h (by fun_prop) add_left_mono l
  refine (Ap.self fun a b => tv g (a + p) (b + p)).eq (.self _ (tv_adds g)) a b fun a b => ?_
  have (a b) (l : a ≤ b) : tv g a b = tv g (a + p) (b + p) := (this p e a b l).antisymm (by simpa using this _ e.neg (a + p) (b + p) (by simpa))
  unfold tv at *
  --> this✝ : ∀ (p : ℝ), Function.Periodic g p → ∀ (a b : ℝ), a ≤ b → variationOnFromTo g Set.univ 0 b - variationOnFromTo g Set.univ 0 a ≤ variationOnFromTo g Set.univ 0 (b + p) - variationOnFromTo g Set.univ 0 (a + p)
  --> this : ∀ (a b : ℝ), a ≤ b → variationOnFromTo g Set.univ 0 b - variationOnFromTo g Set.univ 0 a = variationOnFromTo g Set.univ 0 (b + p) - variationOnFromTo g Set.univ 0 (a + p)
  --> ⊢ variationOnFromTo g Set.univ 0 (b + p) - variationOnFromTo g Set.univ 0 (a + p) = variationOnFromTo g Set.univ 0 b - variationOnFromTo g Set.univ 0 a
  rcases le_total a b with l | l <;> linarith [this _ _ l]
@[fun_prop] lemma lip_tv (h : Lip g) : Lip (tv g a) := fun R => (h R).imp fun C c => ⟨c.1, fun x y p q => by
  --> ⊢ |(fun x y => tv g a y - tv g a x) x y| ≤ C * |y - x| ^ 1
  wlog l : x ≤ y generalizing x y
  --> this : ∀ (x y : ℝ), |x| ≤ R → |y| ≤ R → x ≤ y → |(fun x y => tv g a y - tv g a x) x y| ≤ C * |y - x| ^ 1
  --> l : ¬x ≤ y
  · simpa only [abs_sub_comm] using this y x q p (by linarith)
  --> l : x ≤ y
  have : tv g x y ≤ _ := tv_le (fun x y => C * (y - x)) l fun s t u v w => by simpa [abs_of_nonneg, v] using c.2 s t (by lin) (by lin)
  --> this : tv g x y ≤ C * (y - x)
  rw [abs_of_nonneg (sub_nonneg.2 l)]
  --> ⊢ |(fun x y => tv g a y - tv g a x) x y| ≤ C * (y - x) ^ 1
  lin [tv_adds g a x y, h.le_tv l]⟩
lemma S_le (l : a ≤ b) (w : ∀ x, a ≤ x → x ≤ b → |φ x| ≤ M) (g : ℝ → ℝ) (h : Lip φ := by fun_prop) (e : Lip g := by fun_prop) : |S φ g a b| ≤ M * tv g a b := by
  have (s : ℝ) (o : |s| ≤ 1) := ((apS φ g).smul s).le (.self fun x y => M * tv g x y) l fun x y p q r => by
    --> s : ℝ;  o : |s| ≤ 1;  x y : ℝ;  p : a ≤ x;  q : x ≤ y;  r : y ≤ b
    --> ⊢ s * (φ x * (g y - g x)) ≤ M * tv g x y
    lin! [amul o (amul (w x p (q.trans r)) (e.le_tv q))]
  --> this : ∀ (s : ℝ), |s| ≤ 1 → s * S φ g a b ≤ M * tv g a b
  lin [this 1 (by simp), this (-1) (by simp)]
lemma S_comp (h : Lip φ) (e : Lip g) (m : Lip H) (a b : ℝ) : S (fun x => φ (H x)) (fun x => g (H x)) a b = S φ g (H a) (H b) :=
  (apS _ _).eq ((apS φ g).comp m) a b fun _ _ => rfl
lemma S_period (h : Lip φ) (e : Lip g) (u : Function.Periodic φ p) (v : ∀ x, g (x + p) = g x + c) (a : ℝ) : S φ g a (a + p) = S φ g 0 p :=
  (S_adds _ _).period (((apS φ g).comp (H := (· + p)) (by fun_prop)).eq (apS φ g) 0 a (by simp [u _, v]))

/-- The function that is g on [0, p] and has periodic increments. -/
noncomputable def wrap (p : ℝ) (g : ℝ → ℝ) (x : ℝ) : ℝ := g (x - ⌊x / p⌋ * p) + ⌊x / p⌋ * (g p - g 0)
lemma split_mod (p0 : 0 < p) (x : ℝ) : ∃ (y : ℝ) (k : ℤ), 0 ≤ y ∧ y < p ∧ x = y + k * p :=
  ⟨_, ⌊x / p⌋, Int.sub_floor_div_mul_nonneg x p0, Int.sub_floor_div_mul_lt x p0, by ring⟩
lemma wrap_add (p0 : 0 < p) (x : ℝ) (k : ℤ) : wrap p g (x + k * p) = wrap p g x + k * (g p - g 0) := by
  simp [wrap, add_div, p0.ne']; /-> ⊢ g (x + ↑k * p - (↑⌊x / p⌋ + ↑k) * p) + (↑⌊x / p⌋ + ↑k) * (g p - g 0) = g (x - ↑⌊x / p⌋ * p) + ↑⌊x / p⌋ * (g p - g 0) + ↑k * (g p - g 0) -/ ring_nf
lemma wrap_eq (p0 : 0 < p) (l : 0 ≤ x) (r : x ≤ p) : wrap p g x = g x := by
  rcases r.eq_or_lt with rfl | r
  --> p0 : 0 < x;  r : x ≤ x  ⊢ wrap x g x = g x
  · simp [wrap, p0.ne']
  --> r : x < p
  · simp [wrap, Int.floor_eq_zero_iff.2 ⟨by positivity, (div_lt_one p0).2 r⟩]
lemma wrap_lipC (p0 : 0 < p) (h : ∀ x y, 0 ≤ x → x ≤ y → y ≤ p → |g y - g x| ≤ K * (y - x)) : LipC K (wrap p g) := fun x y l => by
  --> ⊢ |wrap p g y - wrap p g x| ≤ K * (y - x)
  obtain ⟨x, i, a, b, rfl⟩ := split_mod p0 x; obtain ⟨y, j, c, d, rfl⟩ := split_mod p0 y
  --> i : ℤ;  a : 0 ≤ x;  b : x < p;  j : ℤ;  c : 0 ≤ y;  d : y < p;  l : x + ↑i * p ≤ y + ↑j * p
  --> ⊢ |wrap p g (y + ↑j * p) - wrap p g (x + ↑i * p)| ≤ K * (y + ↑j * p - (x + ↑i * p))
  rw [wrap_add p0, wrap_add p0, wrap_eq p0 a b.le, wrap_eq p0 c d.le]
  --> ⊢ |g y + ↑j * (g p - g 0) - (g x + ↑i * (g p - g 0))| ≤ K * (y + ↑j * p - (x + ↑i * p))
  have : i < j + 1 := by rify; /-> ⊢ ↑i < ↑j + 1 -/ nlinarith
  obtain rfl | e : i = j ∨ 0 ≤ j - i - 1 := by omega
  --> ⊢ |g y + ↑i * (g p - g 0) - (g x + ↑i * (g p - g 0))| ≤ K * (y + ↑i * p - (x + ↑i * p))
  · lin [h x y a (by linarith) d.le]
  · rify at e; /-> e : 0 ≤ ↑j - ↑i - 1 -/ lin [h x p a b.le le_rfl, h 0 y le_rfl c d.le, amul (ab e) (h 0 p le_rfl p0.le le_rfl)]
lemma Lip.wrap (h : Lip g) (p0 : 0 < p) : Lip (wrap p g) := (h p).elim fun C c =>
  (wrap_lipC (K := C) p0 fun s t u v w => by simpa [abs_of_nonneg, v] using c.2 s t (by lin) (by lin)).lip

/-- A continuous function that stays near the multiples of p stays near one. -/
lemma one_branch (h : Continuous g) (m : 2 * M < p) (w : ∀ x, ∃ k : ℤ, |g x - k * p| ≤ M) : ∃ k : ℤ, ∀ x, |g x - k * p| ≤ M := by
  have p0 : 0 ≤ p := by lin [(w 0).choose_spec]
  have (x y) (i j : ℤ) (a : |g x - i * p| ≤ M) (b : |g y - j * p| ≤ M) : ¬ i + 1 ≤ j := fun l => by
    --> x y : ℝ;  i j : ℤ;  a : |g x - ↑i * p| ≤ M;  b : |g y - ↑j * p| ≤ M;  l : i + 1 ≤ j  ⊢ False
    rify at l
    --> l : ↑i + 1 ≤ ↑j
    obtain ⟨z, e⟩ := intermediate_value_univ x y h (show i * p + p / 2 ∈ _ from ⟨by lin, by lin [mm l p0]⟩)
    --> z : ℝ;  e : g z = ↑i * p + p / 2
    obtain ⟨k, c⟩ := w z
    --> k : ℤ;  c : |g z - ↑k * p| ≤ M
    obtain l | l : k ≤ i ∨ i + 1 ≤ k := by omega
    all_goals rify at l; lin [mm l p0]
  obtain ⟨i, a⟩ := w 0
  --> i : ℤ;  a : |g 0 - ↑i * p| ≤ M
  refine ⟨i, fun x => (w x).elim fun j b => ?_⟩
  --> x : ℝ;  j : ℤ;  b : |g x - ↑j * p| ≤ M  ⊢ |g x - ↑i * p| ≤ M
  rwa [show i = j by have u := this _ _ _ _ a b; have := this _ _ _ _ b a; /-> u : ¬i + 1 ≤ j;  this : ¬j + 1 ≤ i -/ omega]
end Ly

end
end

section -- Ly.Geo


/-! Directions, parametrised along a diamond, and the maps that matrices induce on them. -/
noncomputable section
namespace Ly
open Finset Function

noncomputable def tri : ℝ → ℝ := wrap 2~63 fun x => |x - 2~62| - 2~61
noncomputable def vec (x : ℝ) : V := (tri x, tri (x - 2~61))
noncomputable def rot (v : V) : V := (-v.2, v.1)
variable {a b c x y : ℝ} {u v : V} {M M' : V → V} {H H' g : ℝ → ℝ}

lemma by_period {q : ℝ → Prop} (p : ℝ) (p0 : 0 < p) (h : ∀ x, q (x + p) = q x) (e : ∀ x, 0 ≤ x → x < p → q x) (x : ℝ) : q x := by
  obtain ⟨y, k, a, b, rfl⟩ := split_mod p0 x
  --> y : ℝ;  k : ℤ;  a : 0 ≤ y;  b : y < p  ⊢ q (y + ↑k * p)
  exact (Periodic.int_mul h k y).mpr (e y a b)
@[fun_prop] lemma lip_tri : Lip tri := .wrap (by fun_prop) (by simp)
lemma tri_eq (l : 0 ≤ x := by linarith) (r : x ≤ 2~63 := by linarith) : tri x = |x - 2~62| - 2~61 := wrap_eq (by simp) l r
lemma tri_anti : ∀ x, tri (x + 2~62) = -tri x := by
  have p (x : ℝ) : tri (x + 2~63) = tri x := by
    rw [← one_mul (2~63 : ℝ), ← Int.cast_one, tri, wrap_add] <;> norm_num
  refine by_period 2~63 (by simp) (fun x => by rw [add_right_comm, p, p]) fun x l r => ?_
  --> x : ℝ;  l : 0 ≤ x;  r : x < 9223372036854775808
  rcases le_total x 2~62 with h | h
  --> h : x ≤ 4611686018427387904
  · rw [tri_eq, tri_eq]; clear p; /-> ⊢ |x + 4611686018427387904 - 4611686018427387904| - 2305843009213693952 = -(|x - 4611686018427387904| - 2305843009213693952) -/ grind
  --> h : 4611686018427387904 ≤ x
  · rw [show x + 2~62 = x - 2~62 + 2~63 by ring, p, tri_eq, tri_eq]; clear p; /-> ⊢ |x - 4611686018427387904 - 4611686018427387904| - 2305843009213693952 = -(|x - 4611686018427387904| - 2305843009213693952) -/ grind
lemma vec_rot (x : ℝ) : vec (x + 2~61) = rot (vec x) := by simp only [vec, rot, ← tri_anti]; /-> ⊢ (tri (x + 2305843009213693952), tri (x + 2305843009213693952 - 2305843009213693952)) = (tri (x - 2305843009213693952 + 4611686018427387904), tri x) -/ ring_nf
lemma vec_anti : Antiperiodic vec 2~62 := fun x => by simp [vec, add_sub_right_comm, tri_anti]
lemma vec_per (x : ℝ) (k : ℤ) : vec (x + k * 2~63) = vec x := by
  rw [← vec_anti.periodic_two_mul.int_mul k x]; /-> ⊢ vec (x + ↑k * 9223372036854775808) = vec (x + ↑k * (2 * 4611686018427387904)) -/ norm_num
lemma vec_eq (l : 0 ≤ x := by linarith) (r : x ≤ 2~62 := by linarith) : vec x = (2~61 - x, min x (2~62 - x)) := by
  rw [vec, ← neg_neg (tri (x - _)), ← tri_anti, tri_eq, tri_eq]; /-> ⊢ (|x - 4611686018427387904| - 2305843009213693952, -(|x - 2305843009213693952 + 4611686018427387904 - 4611686018427387904| - 2305843009213693952)) = … -/ grind
lemma vec_one (l : 0 ≤ x := by linarith) (r : x ≤ 2~61 := by linarith) : vec x = (2~61 - x, x) := by
  rw [vec_eq, min_eq_left (by linarith)]
lemma nrm_vec : ∀ x, nrm (vec x) = 2~61 :=
  by_period 2~61 (by simp) (fun x => by simp only [vec_rot, nrm, rot, abs_neg, add_comm |(vec x).1|]) fun x l r => by rw [vec_one, nrm]; /-> ⊢ |(2305843009213693952 - x, x).1| + |(2305843009213693952 - x, x).2| = 2305843009213693952 -/ grind
lemma nrm_smul : nrm (c • v) = |c| * nrm v := by simp [nrm, mul_add]
lemma det_smul : det (a • u) (b • v) = a * b * det u v := by simp [det]; /-> ⊢ a * u.1 * (b * v.2) - a * u.2 * (b * v.1) = a * b * (u.1 * v.2 - u.2 * v.1) -/ ring
lemma det_le (u v : V) : |det u v| ≤ nrm u * nrm v := by
  grw [det, abs_sub, abs_mul, abs_mul, nrm, nrm]
  --> ⊢ |u.1| * |v.2| + |u.2| * |v.1| ≤ (|u.1| + |u.2|) * (|v.1| + |v.2|)
  linarith [mm (abs_nonneg u.1) (abs_nonneg v.1), mm (abs_nonneg u.2) (abs_nonneg v.2)]

noncomputable def SL (M : V → V) : Prop := ∀ u v, det (M u) (M v) = det u v
lemma sl_rot : SL rot := fun u v => by simp [det, rot]; /-> ⊢ -(u.2 * v.1) + u.1 * v.2 = u.1 * v.2 - u.2 * v.1 -/ ring
noncomputable def dt (x y : ℝ) : ℝ := det (vec x) (vec y) / 2~61
lemma dt_shift (x y : ℝ) (k : ℤ) : dt (x + k * 2~61) (y + k * 2~61) = dt x y := by
  simpa using Periodic.int_mul (f := fun t => dt (x + t) (y + t)) (c := 2~61) (fun t => by simp only [dt, ← add_assoc, vec_rot, sl_rot _]) k 0
lemma dt_swap (x y : ℝ) : dt y x = -dt x y := by simp only [dt, det]; /-> ⊢ ((vec y).1 * (vec x).2 - (vec y).2 * (vec x).1) / 2305843009213693952 = -(((vec x).1 * (vec y).2 - (vec x).2 * (vec y).1) / 2305843009213693952) -/ ring
lemma dt_per (x : ℝ) : Periodic (|dt x ·|) 2~62 := fun y => by
  --> ⊢ (fun x_1 => |dt x x_1|) (y + 4611686018427387904) = (fun x_1 => |dt x x_1|) y
  simp only [dt, vec_anti y, det]; rw [← abs_neg]; congr 1; simp; /-> ⊢ -((-((vec x).1 * (vec y).2) + (vec x).2 * (vec y).1) / 2305843009213693952) = ((vec x).1 * (vec y).2 - (vec x).2 * (vec y).1) / 2305843009213693952 -/ ring
/-- x is in the k-th quarter. -/
noncomputable def InQ (k : ℤ) (x : ℝ) : Prop := k * 2~61 ≤ x ∧ x ≤ k * 2~61 + 2~61
lemma dt_eq {k : ℤ} (h : InQ k x) (e : InQ k y) : dt x y = y - x := by
  cases h; cases e
  --> left✝¹ : ↑k * 2305843009213693952 ≤ x;  right✝¹ : x ≤ ↑k * 2305843009213693952 + 2305843009213693952
  --> left✝ : ↑k * 2305843009213693952 ≤ y;  right✝ : y ≤ ↑k * 2305843009213693952 + 2305843009213693952
  rw [← dt_shift x y (-k), dt, Int.cast_neg, vec_one, vec_one, det]; /-> ⊢ ((2305843009213693952 - (x + -↑k * 2305843009213693952), x + -↑k * 2305843009213693952).1 * (2305843009213693952 - (y + -↑k * 2305843009213693952), y + -↑k * 2305843009213693952).2 - (2305843009213693952 - (x + -↑k * 2305843009213693952), x + -↑k * 2305843009213693952).2 * (2305843009213693952 - (y + -↑k * 2305843009213693952), y + -↑k * 2305843009213693952).1) / 2305843009213693952 = y - x -/ ring
lemma dt_near (x y : ℝ) (h : |y - x| ≤ 2~61) : |dt x y - (y - x)| ≤ (y - x) ^ 2 / 2~62 ∧ |y - x| ≤ 2 * |dt x y| ∧ |dt x y| ≤ |y - x| := by
  wlog l : x ≤ y generalizing x y
  --> this : ∀ (x y : ℝ), |y - x| ≤ 2305843009213693952 → x ≤ y → |dt x y - (y - x)| ≤ (y - x) ^ 2 / 4611686018427387904 ∧ |y - x| ≤ 2 * |dt x y| ∧ |dt x y| ≤ |y - x|
  --> l : ¬x ≤ y
  · have := this y x (by lin) (by linarith)
    --> this : |dt y x - (x - y)| ≤ (x - y) ^ 2 / 4611686018427387904 ∧ |x - y| ≤ 2 * |dt y x| ∧ |dt y x| ≤ |x - y|
    rw [dt_swap, abs_neg, abs_sub_comm x] at this; /-> this : |-dt x y - (x - y)| ≤ (x - y) ^ 2 / 4611686018427387904 ∧ |y - x| ≤ 2 * |dt x y| ∧ |dt x y| ≤ |y - x| -/ lin
  --> l : x ≤ y
  obtain ⟨x, k, a, b, rfl⟩ := split_mod (p := 2~61) (by simp) x
  --> k : ℤ;  a : 0 ≤ x;  b : x < 2305843009213693952
  --> h : |y - (x + ↑k * 2305843009213693952)| ≤ 2305843009213693952;  l : x + ↑k * 2305843009213693952 ≤ y
  --> ⊢ |dt (x + ↑k * 2305843009213693952) y - (y - (x + ↑k * 2305843009213693952))| ≤ (y - (x + ↑k * 2305843009213693952)) ^ 2 / 4611686018427387904 ∧ |y - (x + ↑k * 2305843009213693952)| ≤ 2 * |dt (x + ↑k * 2305843009213693952) y| ∧ |dt (x + ↑k * 2305843009213693952) y| ≤ |y - (x + ↑k * 2305843009213693952)|
  obtain ⟨y, rfl⟩ := add_right_surjective (k * 2~61 : ℝ) y
  --> h : |(fun x => x + ↑k * 2305843009213693952) y - (x + ↑k * 2305843009213693952)| ≤ 2305843009213693952
  --> l : x + ↑k * 2305843009213693952 ≤ (fun x => x + ↑k * 2305843009213693952) y  ⊢ (long)
  simp only [dt_shift, add_sub_add_right_eq_sub, add_le_add_iff_right] at *
  --> h : |y - x| ≤ 2305843009213693952;  l : x ≤ y
  --> ⊢ |dt x y - (y - x)| ≤ (y - x) ^ 2 / 4611686018427387904 ∧ |y - x| ≤ 2 * |dt x y| ∧ |dt x y| ≤ |y - x|
  rw [abs_of_nonneg (sub_nonneg.2 l)] at *
  --> h : y - x ≤ 2305843009213693952
  --> ⊢ |dt x y - (y - x)| ≤ (y - x) ^ 2 / 4611686018427387904 ∧ y - x ≤ 2 * |dt x y| ∧ |dt x y| ≤ y - x
  rcases le_total y 2~61 with c | c
  --> c : y ≤ 2305843009213693952
  · rw [dt_eq (k := 0) (by simp [InQ]; lin) (by simp [InQ]; lin)]; /-> ⊢ |y - x - (y - x)| ≤ (y - x) ^ 2 / 4611686018427387904 ∧ y - x ≤ 2 * |y - x| ∧ |y - x| ≤ y - x -/ lin [mm l l]
  --> c : 2305843009213693952 ≤ y
  · have : dt x y = y - x - (2~61 - x) * (y - 2~61) / 2~60 := by rw [dt, vec_one, vec_eq, min_eq_right (by linarith), det]; /-> ⊢ ((2305843009213693952 - x, x).1 * (2305843009213693952 - y, 4611686018427387904 - y).2 - (2305843009213693952 - x, x).2 * (2305843009213693952 - y, 4611686018427387904 - y).1) / 2305843009213693952 = … -/ ring
    lin [mm b.le c, sq_nonneg (x + y - 2~62), mm l h]
lemma dt_O : O 2 fun x y => dt x y - (y - x) := fun _ => ⟨1, by simp, fun x y _ _ => by
  --> ⊢ |(fun x y => dt x y - (y - x)) x y| ≤ 1 * |y - x| ^ 2
  rcases le_total |y - x| 2~61 with h | h
  --> h : |y - x| ≤ 2305843009213693952
  · rw [sq_abs]; /-> ⊢ |(fun x y => dt x y - (y - x)) x y| ≤ 1 * (y - x) ^ 2 -/ lin [dt_near x y h]
  --> h : 2305843009213693952 ≤ |y - x|
  · have := det_le (vec x) (vec y)
    --> this : |det (vec x) (vec y)| ≤ nrm (vec x) * nrm (vec y)
    simp only [nrm_vec, dt] at *; /-> this : |det (vec x) (vec y)| ≤ 2305843009213693952 * 2305843009213693952  ⊢ |det (vec x) (vec y) / 2305843009213693952 - (y - x)| ≤ 1 * |y - x| ^ 2 -/ lin [mm h h]⟩
lemma Lip.le_dt (h : Lip g) (p : Periodic g 2~62) : ∃ K ≥ 0, ∀ x y, |g y - g x| ≤ K * |dt x y| := by
  obtain ⟨C, c, h⟩ := h 2~63
  --> C : ℝ;  c : C ≥ 0
  --> h : ∀ (x y : ℝ), |x| ≤ 9223372036854775808 → |y| ≤ 9223372036854775808 → |(fun x y => g y - g x) x y| ≤ C * |y - x| ^ 1
  refine ⟨2 * C, by positivity, by_period 2~62 (by simp) (fun x => by simp only [p _, dt_swap _ x, dt_swap _ (x + _), abs_neg, dt_per _ _]) fun x a b y => ?_⟩
  --> x : ℝ;  a : 0 ≤ x;  b : x < 4611686018427387904;  y : ℝ  ⊢ |g y - g x| ≤ 2 * C * |dt x y|
  obtain ⟨z, k, u, v, e⟩ := split_mod (p := 2~62) (by simp) (y - x + 2~61)
  --> z : ℝ;  k : ℤ;  u : 0 ≤ z;  v : z < 4611686018427387904
  --> e : y - x + 2305843009213693952 = z + ↑k * 4611686018427387904
  simp only [show y = z + x - 2~61 + k * 2~62 by linarith, p.int_mul k _, (dt_per x).int_mul k _]
  --> ⊢ |g (z + x - 2305843009213693952) - g x| ≤ 2 * C * |dt x (z + x - 2305843009213693952)|
  lin [h x (z + x - 2~61) (by lin) (by lin), mm c (dt_near x (z + x - 2~61) (by lin)).2.1]

noncomputable def Dir (v : V) (y : ℝ) : Prop := ∃ N : ℝ, 0 < N ∧ v = N • vec y
lemma dir_vec (x : ℝ) : Dir (vec x) x := ⟨1, by simp⟩
lemma Dir.eq (h : Dir v y) : 0 < nrm v ∧ v = (nrm v / 2~61) • vec y := by
  obtain ⟨N, p, rfl⟩ := h; /-> N : ℝ;  p : 0 < N  ⊢ 0 < nrm (N • vec y) ∧ N • vec y = (nrm (N • vec y) / 2305843009213693952) • vec y -/ simp [nrm_smul, nrm_vec, abs_of_pos, p]
lemma Dir.shift (h : Dir v y) (k : ℤ) : Dir v (y + k * 2~63) := by rwa [Dir, vec_per]
lemma Dir.smul (h : Dir v y) (p : 0 < c) : Dir (c • v) y := by
  obtain ⟨N, q, rfl⟩ := h; /-> N : ℝ;  q : 0 < N  ⊢ Dir (c • N • vec y) y -/ exact ⟨c * N, by positivity, smul_smul ..⟩
lemma dir_up (p : 0 < nrm v) (h : 0 ≤ v.2) : Dir v (2~61 - 2~61 * v.1 / nrm v) := by
  have : nrm v = |v.1| + v.2 := by rw [nrm, abs_of_nonneg h]
  have e : |2~61 * v.1 / nrm v| = 2~61 - 2~61 * v.2 / nrm v := by
    simp only [abs_div, abs_mul, abs_of_pos p, Nat.abs_ofNat]; field_simp; /-> ⊢ |v.1| = nrm v - v.2 -/ linarith
  have q : 0 ≤ 2~61 * v.2 / nrm v := by positivity
  refine ⟨nrm v / 2~61, by positivity, ?_⟩
  --> ⊢ v = (nrm v / 2305843009213693952) • vec (2305843009213693952 - 2305843009213693952 * v.1 / nrm v)
  rw [vec_eq (by lin) (by lin), show ∀ t : ℝ, min (2~61 - t) (2~62 - (2~61 - t)) = 2~61 - |t| by grind, e]
  --> ⊢ v = (nrm v / 2305843009213693952) • (2305843009213693952 - …, 2305843009213693952 - (2305843009213693952 - 2305843009213693952 * v.2 / nrm v))
  ext <;> simp <;> field_simp
lemma dir_down (p : 0 < nrm v) (h : v.2 ≤ 0) : Dir v (3 * 2~61 + 2~61 * v.1 / nrm v) := by
  have : nrm (-v) = nrm v := by simp [nrm]
  obtain ⟨N, q, e⟩ := dir_up (this ▸ p) (by simpa)
  --> N : ℝ;  q : 0 < N;  e : -v = N • vec (2305843009213693952 - 2305843009213693952 * (-v).1 / nrm (-v))
  rw [neg_eq_iff_eq_neg, ← smul_neg, ← vec_anti, this] at e
  --> e : v = N • vec (2305843009213693952 - 2305843009213693952 * (-v).1 / nrm v + 4611686018427387904)
  exact ⟨N, q, e.trans (by congr 2; simp; /-> ⊢ 2305843009213693952 - -(2305843009213693952 * v.1) / nrm v + 4611686018427387904 = 3 * 2305843009213693952 + 2305843009213693952 * v.1 / nrm v -/ ring)⟩
noncomputable def pos (v : V) : ℝ := if 0 ≤ v.2 then 2~61 - 2~61 * v.1 / nrm v else 3 * 2~61 + 2~61 * v.1 / nrm v
lemma dir_pos (p : 0 < nrm v) : Dir v (pos v) := by
  unfold pos; split_ifs with h
  --> h : 0 ≤ v.2  ⊢ Dir v (2305843009213693952 - 2305843009213693952 * v.1 / nrm v)
  exacts [dir_up p h, dir_down p (by linarith)]
lemma Dir.det (h : Dir u x) (e : Dir v y) : nrm u * nrm v * dt x y = 2~61 * det u v := by
  conv_rhs => rw [h.eq.2, e.eq.2, det_smul]
  --> ⊢ nrm u * nrm v * dt x y = 2305843009213693952 * (nrm u / 2305843009213693952 * (nrm v / 2305843009213693952) * Ly.det (vec x) (vec y))
  rw [dt]; /-> ⊢ nrm u * nrm v * (Ly.det (vec x) (vec y) / 2305843009213693952) = … -/ ring
/-- Near vectors have near positions. -/
lemma vec_near (x y : ℝ) (h : nrm (vec y - vec x) < 2~61) : ∃ k : ℤ, |y + k * 2~63 - x| ≤ nrm (vec y - vec x) := by
  have (d : ℝ) (l : 0 ≤ d) (r : d ≤ 2~62) : ∀ x, min d 2~61 ≤ nrm (vec (x + d) - vec x) := by
    clear h
    refine by_period 2~61 (by simp) (fun x => ?_) fun x a b => ?_
    --> ⊢ (min d 2305843009213693952 ≤ nrm (vec (x + 2305843009213693952 + d) - vec (x + 2305843009213693952))) = (min d 2305843009213693952 ≤ nrm (vec (x + d) - vec x))
    · rw [add_right_comm]; simp only [vec_rot, nrm, rot, Prod.fst_sub, Prod.snd_sub]; congr 1; /-> ⊢ |-(vec (x + d)).2 - -(vec x).2| + |(vec (x + d)).1 - (vec x).1| = |(vec (x + d)).1 - (vec x).1| + |(vec (x + d)).2 - (vec x).2| -/ grind
    --> a : 0 ≤ x;  b : x < 2305843009213693952
    rw [vec_one a]
    --> ⊢ min d 2305843009213693952 ≤ nrm (vec (x + d) - (2305843009213693952 - x, x))
    rcases le_total (x + d) 2~62 with c | c
    --> c : x + d ≤ 4611686018427387904
    · rw [vec_eq]; simp only [nrm, Prod.fst_sub, Prod.snd_sub]; /-> ⊢ min d 2305843009213693952 ≤ |2305843009213693952 - (x + d) - (2305843009213693952 - x)| + |min (x + d) (4611686018427387904 - (x + d)) - x| -/ grind
    --> c : 4611686018427387904 ≤ x + d
    · rw [← sub_add_cancel (x + d) 2~62, vec_anti, vec_eq]; simp only [nrm, Prod.fst_sub, Prod.snd_sub, Prod.neg_mk]; /-> ⊢ min d 2305843009213693952 ≤ |-(2305843009213693952 - (x + d - 4611686018427387904)) - (2305843009213693952 - x)| + |-min (x + d - 4611686018427387904) (4611686018427387904 - (x + d - 4611686018427387904)) - x| -/ grind
  obtain ⟨z, k, u, v, e⟩ := split_mod (p := 2~63) (by simp) (y - x + 2~62)
  --> z : ℝ;  k : ℤ;  u : 0 ≤ z;  v : z < 9223372036854775808
  --> e : y - x + 4611686018427387904 = z + ↑k * 9223372036854775808
  obtain rfl : y = z + x - 2~62 + k * 2~63 := by linarith
  --> ⊢ ∃ k_1, |z + x - 4611686018427387904 + ↑k * 9223372036854775808 + ↑k_1 * 9223372036854775808 - x| ≤ nrm (vec (z + x - 4611686018427387904 + ↑k * 9223372036854775808) - vec x)
  use -k; simp only [vec_per, Int.cast_neg] at *
  --> h : nrm (vec (z + x - 4611686018427387904) - vec x) < 2305843009213693952
  --> ⊢ |… + -↑k * 9223372036854775808 - x| ≤ nrm (vec (z + x - 4611686018427387904) - vec x)
  rcases le_total z 2~62 with c | c
  --> c : z ≤ 4611686018427387904
  · have := this (x - (z + x - 2~62)) (by linarith) (by linarith) (z + x - 2~62)
    --> this : min (x - (z + x - 4611686018427387904)) 2305843009213693952 ≤ nrm (vec (z + x - 4611686018427387904 + (x - (z + x - 4611686018427387904))) - vec (z + x - 4611686018427387904))
    rw [add_sub_cancel, ← neg_sub (vec _), show ∀ v, nrm (-v) = nrm v by simp [nrm]] at this
    --> this : min (x - (z + x - 4611686018427387904)) 2305843009213693952 ≤ nrm (vec (z + x - 4611686018427387904) - vec x)
    cases min_le_iff.1 this <;> lin
  --> c : 4611686018427387904 ≤ z
  · have := this (z + x - 2~62 - x) (by linarith) (by linarith) x
    --> this : min (z + x - 4611686018427387904 - x) 2305843009213693952 ≤ nrm (vec (x + (z + x - 4611686018427387904 - x)) - vec x)
    rw [add_sub_cancel] at this
    --> this : min (z + x - 4611686018427387904 - x) 2305843009213693952 ≤ nrm (vec (z + x - 4611686018427387904) - vec x)
    cases min_le_iff.1 this <;> lin
lemma Dir.unique (h : Dir v x) (e : Dir v y) : ∃ k : ℤ, x = y + k * 2~63 := by
  have : nrm (vec y - vec x) = 0 := by simp [smul_right_injective V (by simpa using h.eq.1.ne') (h.eq.2.symm.trans e.eq.2), nrm]
  exact (vec_near x y (by linarith)).imp fun _ _ => by lin
lemma Dir.near (h : Dir u x) (e : Dir v y) (a : |u.1 - v.1| ≤ 1) (b : |u.2 - v.2| ≤ 1) (l : 2~14 ≤ nrm v) :
    ∃ k : ℤ, |y + k * 2~63 - x| * nrm v ≤ 1.1 * 2~61 := by
  have n : |nrm u - nrm v| ≤ 2 := by unfold nrm; /-> ⊢ ||u.1| + |u.2| - (|v.1| + |v.2|)| ≤ 2 -/ lin [abs_abs_sub_abs_le u.1 v.1, abs_abs_sub_abs_le u.2 v.2]
  have : nrm (vec y - vec x) ≤ 2~50 := by
    have : (nrm v / 2~61) • (vec y - vec x) = ((nrm u - nrm v) / 2~61) • vec x - (u - v) := by
      linear_combination (norm := module) h.eq.2 - e.eq.2
    have t (u v : V) : nrm (u - v) ≤ nrm u + nrm v := by simp only [nrm, Prod.fst_sub, Prod.snd_sub]; grw [abs_sub, abs_sub]; /-> ⊢ |u.1| + |v.1| + (|u.2| + |v.2|) ≤ |u.1| + |u.2| + (|v.1| + |v.2|) -/ linarith
    have := (congrArg nrm this).trans_le (t _ _)
    --> this : nrm ((nrm v / 2305843009213693952) • (vec y - vec x)) ≤ nrm (… • vec x) + nrm (u - v)
    simp only [nrm_smul, nrm_vec, abs_div, Nat.abs_ofNat, nrm.eq_1 (u - v), Prod.fst_sub, Prod.snd_sub] at this
    --> this : |nrm v| / 2305843009213693952 * nrm (vec y - vec x) ≤ |nrm u - nrm v| / 2305843009213693952 * 2305843009213693952 + (|u.1 - v.1| + |u.2 - v.2|)
    lin [mm (l.trans (le_abs_self _)) (nrm_nonneg (vec y - vec x))]
  refine (vec_near x y (by linarith)).imp fun k d => ?_
  --> k : ℤ;  d : |y + ↑k * 9223372036854775808 - x| ≤ nrm (vec y - vec x)
  have i := congr(|$(h.det (e.shift k))|)
  --> i : |nrm u * nrm v * dt x (y + ↑k * 9223372036854775808)| = |2305843009213693952 * Ly.det u v|
  simp only [abs_mul, abs_of_nonneg (nrm_nonneg _), Nat.abs_ofNat] at i
  --> i : nrm u * nrm v * |dt x (y + ↑k * 9223372036854775808)| = 2305843009213693952 * |Ly.det u v|
  have j : |Ly.det u v| ≤ nrm v := by unfold Ly.det nrm; /-> ⊢ |u.1 * v.2 - u.2 * v.1| ≤ |v.1| + |v.2| -/ lin! [amul a (le_refl |v.2|), amul b (le_refl |v.1|)]
  have j : nrm u * |dt x (y + k * 2~63)| ≤ 2~61 := le_of_mul_le_mul_right (by linarith) e.eq.1
  have t := (dt_near x (y + k * 2~63) (by linarith)).1
  --> t : |dt x (y + ↑k * 9223372036854775808) - (y + ↑k * 9223372036854775808 - x)| ≤ (y + ↑k * 9223372036854775808 - x) ^ 2 / 4611686018427387904
  have : |y + k * 2~63 - x| ≤ 1.01 * |dt x (y + k * 2~63)| := by lin [amul (d.trans this) (le_refl |y + k * 2~63 - x|)]
  lin! [j, mm this e.eq.1.le, mm (show nrm v ≤ 1.01 * nrm u from λ') (abs_nonneg (dt x (y + k * 2~63)))]
lemma Dir.same (h : Dir v x) (e : Dir v y) (p : Periodic g 2~62) : g x = g y := by
  obtain ⟨k, rfl⟩ := h.unique e
  --> k : ℤ;  h : Dir v (y + ↑k * 9223372036854775808)  ⊢ g (y + ↑k * 9223372036854775808) = g y
  rw [← p.int_mul (k * 2) y]; push_cast; /-> ⊢ g (y + ↑k * 9223372036854775808) = g (y + ↑k * 2 * 4611686018427387904) -/ ring_nf

lemma SL.linear (h : SL M) (v : V) : M v = v.1 • M (1, 0) + v.2 • M (0, 1) := by
  have a := h (1, 0) (0, 1); have b := h v (1, 0); have c := h v (0, 1)
  --> a : det (M (1, 0)) (M (0, 1)) = det (1, 0) (0, 1);  b : det (M v) (M (1, 0)) = det v (1, 0)
  --> c : det (M v) (M (0, 1)) = det v (0, 1)
  clear h; simp only [det] at *; /-> a : (M (1, 0)).1 * (M (0, 1)).2 - (M (1, 0)).2 * (M (0, 1)).1 = 1 * 1 - 0 * 0;  b : (M v).1 * (M (1, 0)).2 - (M v).2 * (M (1, 0)).1 = v.1 * 0 - v.2 * 1;  c : (M v).1 * (M (0, 1)).2 - (M v).2 * (M (0, 1)).1 = v.1 * 1 - v.2 * 0 -/ ext <;> simp <;> grind
lemma SL.smul (h : SL M) : M (c • v) = c • M v := by rw [h.linear v, h.linear]; /-> ⊢ (c • v).1 • M (1, 0) + (c • v).2 • M (0, 1) = c • (v.1 • M (1, 0) + v.2 • M (0, 1)) -/ simp [mul_smul]
lemma SL.add (h : SL M) : M (u + v) = M u + M v := by rw [h.linear v, h.linear u, h.linear]; simp; /-> ⊢ (u.1 + v.1) • M (1, 0) + (u.2 + v.2) • M (0, 1) = u.1 • M (1, 0) + u.2 • M (0, 1) + (v.1 • M (1, 0) + v.2 • M (0, 1)) -/ module
lemma SL.le (h : SL M) (v : V) : nrm v ≤ nrm (M v) * (nrm (M (1, 0)) + nrm (M (0, 1))) := by
  grw [mul_add, ← det_le, ← det_le, h _ _, h _ _]; /-> ⊢ nrm v ≤ |det v (1, 0)| + |det v (0, 1)| -/ simp [det, nrm, add_comm]
lemma SL.pos (h : SL M) (p : 0 < nrm v) : 0 < nrm (M v) :=
  pos_of_mul_pos_left (p.trans_le (h.le v)) (add_nonneg (nrm_nonneg _) (nrm_nonneg _))
noncomputable def Gn (M : V → V) (x : ℝ) : ℝ := nrm (M (vec x)) / 2~61
lemma SL.gn_pos (h : SL M) (x : ℝ) : 0 < Gn M x := div_pos (h.pos (dir_vec x).eq.1) (by simp)
lemma SL.low (h : SL M) : ∃ c > 0, ∀ x, c ≤ Gn M x := by
  have := add_pos_of_pos_of_nonneg (h.pos (v := (1, 0)) (by simp [nrm])) (nrm_nonneg (M (0, 1)))
  --> this : 0 < nrm (M (1, 0)) + nrm (M (0, 1))
  exact ⟨_, inv_pos.2 this, fun x => by rw [inv_le_iff_one_le_mul₀ this, Gn]; /-> x : ℝ  ⊢ 1 ≤ nrm (M (vec x)) / 2305843009213693952 * (nrm (M (1, 0)) + nrm (M (0, 1))) -/ linarith [h.le (vec x), nrm_vec x]⟩
lemma SL.lip (h : SL M) : Lip (Gn M) := by unfold Gn; simp only [h.linear (vec _)]; simp [nrm, vec]; /-> ⊢ Lip fun x => (|tri x * (M (1, 0)).1 + tri (x - 2305843009213693952) * (M (0, 1)).1| + |tri x * (M (1, 0)).2 + tri (x - 2305843009213693952) * (M (0, 1)).2|) / 2305843009213693952 -/ fun_prop
lemma SL.lip_inv (h : SL M) : Lip fun x => (Gn M x)⁻¹ := h.low.elim fun _ e => h.lip.inv e.1 e.2
lemma SL.lip_log (h : SL M) : Lip fun x => Real.log (Gn M x) := h.low.elim fun _ e => h.lip.log e.1 e.2
lemma SL.per (h : SL M) : Periodic (Gn M) 2~62 := fun x => by rw [Gn, vec_anti, ← neg_one_smul ℝ, h.smul, nrm_smul]; /-> ⊢ |(-1)| * nrm (M (vec x)) / 2305843009213693952 = Gn M x -/ simp [Gn]

structure Lift (M : V → V) (H : ℝ → ℝ) : Prop where
  sl : SL M
  lip : Lip H
  per : ∀ x, H (x + 2~62) = H x + 2~62
  img : ∀ x, Dir (M (vec x)) (H x)
lemma Lift.dir (h : Lift M H) (e : Dir v x) : Dir (M v) (H x) := by
  obtain ⟨N, p, rfl⟩ := e; /-> N : ℝ;  p : 0 < N  ⊢ Dir (M (N • vec x)) (H x) -/ exact h.sl.smul ▸ (h.img x).smul p
lemma Lift.comp (h : Lift M H) (e : Lift M' H') : Lift (fun v => M (M' v)) fun x => H (H' x) :=
  ⟨fun _ _ => by rw [h.sl, e.sl], lip_comp h.lip e.lip, fun _ => by rw [e.per, h.per], fun x => h.dir (e.img x)⟩
lemma lift_id : Lift (fun v => v) fun x => x := ⟨fun _ _ => rfl, lip_id, fun _ => rfl, dir_vec⟩
lemma lift_rot : Lift rot (· + 2~61) := ⟨sl_rot, by fun_prop, fun _ => by ring, fun x => vec_rot x ▸ dir_vec _⟩
lemma lift_shear (t : ℝ) : ∃ H, Lift (fun v => (v.1 + t * v.2, v.2)) H := by
  set M : V → V := fun v => (v.1 + t * v.2, v.2)
  --> ⊢ ∃ H, Lift M H
  have s : SL M := fun _ _ => by simp [M, det]; /-> x✝¹ x✝ : V  ⊢ (x✝¹.1 + t * x✝¹.2) * x✝.2 - x✝¹.2 * (x✝.1 + t * x✝.2) = x✝¹.1 * x✝.2 - x✝¹.2 * x✝.1 -/ ring
  let g (x) := 2~61 - 2~61 * (M (vec x)).1 / nrm (M (vec x))
  have l : Lip g := by
    have := s.lip_inv
    --> this : Lip fun x => (Gn M x)⁻¹
    convert lip_sub (lip_const (c := 2~61)) (lip_mul this (g := fun x => tri x + t * tri (x - 2~61)) (by fun_prop)) using 2
    --> ⊢ g x✝ = 2305843009213693952 - (Gn M x✝)⁻¹ * (tri x✝ + t * tri (x✝ - 2305843009213693952))
    simp [g, M, Gn, vec]; /-> ⊢ 2305843009213693952 * … / nrm (tri x✝ + t * tri (x✝ - 2305843009213693952), tri (x✝ - 2305843009213693952)) = 2305843009213693952 / nrm (tri x✝ + t * tri (x✝ - 2305843009213693952), tri (x✝ - 2305843009213693952)) * (tri x✝ + t * tri (x✝ - 2305843009213693952)) -/ ring
  have p (x : ℝ) : wrap 2~62 g (x + 2~62) = wrap 2~62 g x + 2~62 := by
    have : g 2~62 - g 0 = 2~62 := by simp only [g]; rw [vec_eq, vec_eq]; norm_num [M, nrm]
    simpa [this] using wrap_add (p := 2~62) (g := g) (by simp) x 1
  refine ⟨_, s, l.wrap (by simp), p, by_period 2~62 (by simp) (fun x => ?_) fun x a b => ?_⟩
  --> x : ℝ
  --> ⊢ Dir (M (vec (x + 4611686018427387904))) (wrap 4611686018427387904 g (x + 4611686018427387904)) = Dir (M (vec x)) (wrap 4611686018427387904 g x)
  · rw [p, Dir, vec_anti, vec_anti, ← neg_one_smul ℝ, s.smul]; /-> ⊢ (∃ N, 0 < N ∧ -1 • M (vec x) = N • -vec (wrap 4611686018427387904 g x)) = … -/ simp [Dir]
  --> x : ℝ;  a : 0 ≤ x;  b : x < 4611686018427387904  ⊢ Dir (M (vec x)) (wrap 4611686018427387904 g x)
  · rw [wrap_eq (by simp) a b.le]; /-> ⊢ Dir (M (vec x)) (g x) -/ exact dir_up (s.pos (dir_vec x).eq.1) (by rw [vec_eq]; /-> ⊢ 0 ≤ (M (2305843009213693952 - x, min x (4611686018427387904 - x))).2 -/ simp [M, a, b.le])
lemma Lift.dt (h : Lift M H) (x y : ℝ) : Gn M x * Gn M y * dt (H x) (H y) = dt x y := by
  have := (h.img x).det (h.img y)
  --> this : nrm (M (vec x)) * nrm (M (vec y)) * Ly.dt (H x) (H y) = 2305843009213693952 * det (M (vec x)) (M (vec y))
  rw [h.sl] at this; rw [Gn, Gn, Ly.dt.eq_1 x]; /-> this : nrm (M (vec x)) * nrm (M (vec y)) * Ly.dt (H x) (H y) = 2305843009213693952 * det (vec x) (vec y)  ⊢ nrm (M (vec x)) / 2305843009213693952 * (nrm (M (vec y)) / 2305843009213693952) * Ly.dt (H x) (H y) = det (vec x) (vec y) / 2305843009213693952 -/ linarith
lemma Lift.ap (h : Lift M H) : Ap (fun x y => H y - H x) fun x y => (y - x) / Gn M x ^ 2 := by
  have l := h.sl.lip_inv
  --> l : Lip fun x => (Gn M x)⁻¹
  refine ⟨by adds, ((l.bdd.mul ((O.mul l lip_id).add ((l.bdd.swap.mul dt_O).smul 2~61⁻¹))).add ((dt_O.comp h.lip).smul (-1)) |>.add
    ((l.bdd.mul (l.bdd.swap.mul dt_O)).smul (1 - 2~61⁻¹))).congr fun x y => ?_⟩
  --> x y : ℝ
  --> ⊢ H y - H x - (y - x) / Gn M x ^ 2 = (Gn M x)⁻¹ * (((fun x => (Gn M x)⁻¹) y - (fun x => (Gn M x)⁻¹) x) * ((fun x => x) y - (fun x => x) x) + 2305843009213693952⁻¹ * ((Gn M y)⁻¹ * (Ly.dt x y - (y - x)))) + -1 * (Ly.dt (H x) (H y) - (H y - H x)) + (1 - 2305843009213693952⁻¹) * ((Gn M x)⁻¹ * ((Gn M y)⁻¹ * (Ly.dt x y - (y - x))))
  have := h.sl.gn_pos x; have := h.sl.gn_pos y
  --> this✝ : 0 < Gn M x;  this : 0 < Gn M y
  simp only [← h.dt x y]; field_simp; /-> ⊢ ((H y - H x) * Gn M x ^ 2 - (y - x)) * Gn M y * 2305843009213693952 = (y - x) * (Gn M x - Gn M y) * 2305843009213693952 + Gn M x * (Gn M x * Gn M y * Ly.dt (H x) (H y) - (y - x)) + -(Gn M x ^ 2 * Gn M y * 2305843009213693952 * (Ly.dt (H x) (H y) - (H y - H x))) + Gn M x * (Gn M x * Gn M y * Ly.dt (H x) (H y) - (y - x)) * (2305843009213693952 - 1) -/ ring
lemma Lift.mono (h : Lift M H) : Monotone H := fun a b l =>
  sub_nonneg.1 <| (Ap.self fun _ _ => 0).le (D' := fun x y => H y - H x) h.ap l fun x y _ q _ => div_nonneg (sub_nonneg.2 q) (sq_nonneg _)
lemma Lift.le (h : Lift M H) (l : a ≤ b) (p : 0 < c) (w : ∀ x, a ≤ x → x ≤ b → c ≤ Gn M x) : H b - H a ≤ (b - a) / c ^ 2 :=
  h.ap.le (.self fun a b => (b - a) / c ^ 2) l fun x y u q v => by have := w x u (q.trans v); /-> this : c ≤ Gn M x  ⊢ (y - x) / Gn M x ^ 2 ≤ (y - x) / c ^ 2 -/ gcongr

noncomputable def cf (w : ℕ) : ℝ := if w % 2 = 1 then 1.75 else -0.75
noncomputable def fl (a : ℕ) (v : V) : V := (cf (a / 2) * (cf a * v.1 - v.2) - v.1, cf a * v.1 - v.2)
noncomputable def il (a : ℕ) (v : V) : V := (cf (a / 2) * v.2 - v.1, cf a * (cf (a / 2) * v.2 - v.1) - v.2)
lemma ex_fl (a : ℕ) : ∃ H, Lift (fl a) H := by
  have h (t) := (lift_shear t).choose_spec.comp lift_rot
  --> h : ∀ (t : ℝ), Lift (fun v => ((rot v).1 + t * (rot v).2, (rot v).2)) fun x => ⋯.choose (x + 2305843009213693952)
  convert Exists.intro _ ((h (cf (a / 2))).comp (h (cf a))) using 4 <;> simp [fl, rot] <;> grind
lemma ex_il (a : ℕ) : ∃ H, Lift (il a) H := by
  have h (t) := lift_rot.comp (lift_shear (-t)).choose_spec
  --> h : ∀ (t : ℝ), Lift (fun v => rot (v.1 + -t * v.2, v.2)) fun x => ⋯.choose x + 2305843009213693952
  convert Exists.intro _ ((h (cf a)).comp (h (cf (a / 2)))) using 4 <;> simp [il, rot] <;> grind
noncomputable def Hf (a : ℕ) : ℝ → ℝ := (ex_fl a).choose
noncomputable def Hi (a : ℕ) : ℝ → ℝ := (ex_il a).choose
lemma lift_fl (a : ℕ) : Lift (fl a) (Hf a) := (ex_fl a).choose_spec
lemma lift_il (a : ℕ) : Lift (il a) (Hi a) := (ex_il a).choose_spec
lemma letter_congr {a b : ℕ} (h : a % 4 = b % 4) : fl a = fl b ∧ il a = il b ∧ Hi a = Hi b := by
  have : fl a = fl b ∧ il a = il b := by
    unfold fl il cf; simp only [show a % 2 = b % 2 from ω, show a / 2 % 2 = b / 2 % 2 from ω, and_self]
  simp only [Hi, this, and_self]

/-- The word w of n letters, its inverse, and the inverse's lift. -/
noncomputable def fw : ℕ → ℕ → V → V | 0, _, v => v | n + 1, w, v => fw n (w / 4) (fl w v)
noncomputable def iw : ℕ → ℕ → V → V | 0, _, v => v | n + 1, w, v => il w (iw n (w / 4) v)
noncomputable def Hw : ℕ → ℕ → ℝ → ℝ | 0, _, v => v | n + 1, w, v => Hi w (Hw n (w / 4) v)
lemma lift_iw : ∀ n w, Lift (iw n w) (Hw n w) | 0, _ => lift_id | n + 1, w => (lift_il w).comp (lift_iw n _)
lemma ex_fw : ∀ n w, ∃ H, Lift (fw n w) H | 0, _ => ⟨_, lift_id⟩ | n + 1, w => ⟨_, (ex_fw n _).choose_spec.comp (lift_fl w)⟩
@[fun_prop] lemma lip_Hw (n w : ℕ) : Lip (Hw n w) := (lift_iw n w).lip
@[fun_prop] lemma lip_Hi (w : ℕ) : Lip (Hi w) := (lift_il w).lip
@[fun_prop] lemma lip_Hf (w : ℕ) : Lip (Hf w) := (lift_fl w).lip
lemma fw_iw (n w : ℕ) (v : V) : fw n w (iw n w v) = v := by
  induction n generalizing w <;> simp [fw, iw, fl, il, *]
lemma iw_add (n m w : ℕ) (v : V) : iw (m + n) w v = iw n w (iw m (w / 4 ^ n) v) := by
  induction n generalizing w <;> simp [← add_assoc, iw, Nat.div_div_eq_div_mul, pow_succ', *]
lemma iw_mod (n w : ℕ) {k : ℕ} (h : 4 ^ n ∣ k) (v : V) : iw n (w % k) v = iw n w v := by
  obtain ⟨k, rfl⟩ := h
  --> ⊢ iw n (w % (4 ^ n * k)) v = iw n w v
  induction n generalizing w with
  --> ⊢ iw 0 (w % (4 ^ 0 * k)) v = iw 0 w v
  | zero => rfl
  --> e : ∀ (w : ℕ), iw n (w % (4 ^ n * k)) v = iw n w v
  --> ⊢ iw (n + 1) (w % (4 ^ (n + 1) * k)) v = iw (n + 1) w v
  | succ n e => rw [iw, iw, pow_succ', mul_assoc, (letter_congr (Nat.mod_mul_right_mod ..)).2.1, Nat.mod_mul_right_div_self, e]
lemma nrm_letter (a : ℕ) (v : V) : nrm (fl a v) ≤ 9 * nrm v ∧ nrm (il a v) ≤ 9 * nrm v ∧ nrm v ≤ 4.1 * nrm (il a v) := by
  have (v : V) : nrm (fl a v) ≤ 4.1 * nrm v ∧ nrm (il a v) ≤ 9 * nrm v := by simp only [nrm, fl, il, cf]; /-> ⊢ |(if a / 2 % 2 = 1 then 1.75 else -0.75) * ((if a % 2 = 1 then 1.75 else -0.75) * v.1 - v.2) - v.1| + |(if a % 2 = 1 then 1.75 else -0.75) * v.1 - v.2| ≤ 4.1 * (|v.1| + |v.2|) ∧ |(if a / 2 % 2 = 1 then 1.75 else -0.75) * v.2 - v.1| + |(if a % 2 = 1 then 1.75 else -0.75) * ((if a / 2 % 2 = 1 then 1.75 else -0.75) * v.2 - v.1) - v.2| ≤ 9 * (|v.1| + |v.2|) -/ split_ifs <;> lin! []
  have u := (this (il a v)).1; rw [show fl a (il a v) = v by simp [fl, il]] at u
  --> u : nrm v ≤ 4.1 * nrm (il a v)
  lin! [this v, u, nrm_nonneg v]
end Ly

end
end

section -- Ly.Tail

/-! The exponent is the limit of the integrals of r against F composed with a random word. -/
noncomputable section
namespace Ly
open Finset Function
variable {a b c x y A B g0 : ℝ} {v : V} {M : V → V} {H g f F r R ψ : ℝ → ℝ} {p q : ℕ → ℝ} {n : ℕ}

noncomputable def mean (n : ℕ) (p : ℕ → ℝ) : ℝ := (∑ w ∈ range (4 ^ n), p w) / 4 ^ n
lemma sum_blocks (k n : ℕ) (p : ℕ → ℝ) : ∑ w ∈ range (k * n), p w = ∑ w ∈ range n, ∑ a ∈ range k, p (k * w + a) := by
  induction n <;> simp [mul_add, sum_range_add, *]
lemma mean_succ (n : ℕ) (p : ℕ → ℝ) : mean (n + 1) p = mean n fun w => (∑ a ∈ range 4, p (4 * w + a)) / 4 := by
  simp only [mean, pow_succ', sum_blocks, ← sum_div, div_div]
lemma mean_zero : mean 0 p = p 0 := by simp [mean]
lemma mean_const : (mean n fun _ => c) = c := by simp [mean]
lemma mean_add : (mean n fun w => p w + q w) = mean n p + mean n q := by simp [mean, sum_add_distrib, add_div]
lemma mean_mul : (mean n fun w => c * p w) = c * mean n p := by simp [mean, ← mul_sum, mul_div]
lemma mean_mono (h : ∀ w < 4 ^ n, p w ≤ q w) : mean n p ≤ mean n q := by unfold mean; gcongr with w m; /-> w : ℕ;  m : w ∈ range (4 ^ n)  ⊢ p w ≤ q w -/ exact h w (mem_range.1 m)
lemma mean_abs (h : ∀ w, |p w| ≤ q w) : |mean n p| ≤ mean n q := by
  lin [mean_mono (n := n) fun w _ => le_of_abs_le (h w), mean_mul ▸ mean_mono (n := n) fun w _ => show -1 * p w ≤ q w by lin [h w]]
lemma word_succ (n w : ℕ) {a : ℕ} (h : a ∈ range 4) : fw (n + 1) (4 * w + a) = (fun v => fw n w (fl a v)) ∧
    iw (n + 1) (4 * w + a) = (fun v => il a (iw n w v)) ∧ Hw (n + 1) (4 * w + a) = fun v => Hi a (Hw n w v) := by
  rw [mem_range] at h
  --> h : a < 4
  simp [funext_iff, fw, iw, Hw, letter_congr (a := 4 * w + a) (b := a) ω, show (4 * w + a) / 4 = w from ω]
lemma mean_fw (W : V → ℝ) : (mean (n + 1) fun w => W (fw (n + 1) w v)) = (∑ a ∈ range 4, mean n fun w => W (fw n w (fl a v))) / 4 := by
  simp +contextual only [mean_succ, word_succ]
  --> ⊢ (mean n fun w => (∑ x ∈ range 4, W (fw n w (fl x v))) / 4) = …
  simp only [mean, ← sum_div]; rw [sum_comm]; /-> ⊢ (∑ y ∈ range 4, ∑ x ∈ range (4 ^ n), W (fw n x (fl y v))) / 4 / 4 ^ n = (∑ i ∈ range 4, ∑ x ∈ range (4 ^ n), W (fw n x (fl i v))) / 4 ^ n / 4 -/ ring

noncomputable def Lya (L : ℕ → V → V) (U : ℝ → ℝ) : Prop := ∃ W : V → ℝ, (∀ x, W (vec x) = U x / 2~61) ∧ ∀ v, 0 < nrm v → 1 / nrm v ≤ W v ∧ ∑ a ∈ range 4, W (L a v) ≤ 3.2 * W v
lemma sl_fw (n w : ℕ) : SL (fw n w) := (ex_fw n w).choose_spec.sl
lemma decay {M : ℕ → V → V} {W : V → ℝ} (s : ∀ w, SL (M w)) (u : ∀ x, W (vec x) = ψ x / 2~61) (h : ∀ v, 0 < nrm v → 1 / nrm v ≤ W v)
    (e : ∀ v, 0 < nrm v → (mean n fun w => W (M w v)) ≤ 0.8 ^ n * W v) (x : ℝ) : (mean n fun w => (Gn (M w) x)⁻¹) ≤ ψ x * 0.8 ^ n := by
  have p := (dir_vec x).eq.1
  --> p : 0 < nrm (vec x)
  grw [mean_mono (q := fun w => 2~61 * W (M w (vec x))), mean_mul, e _ p, u]
  --> ⊢ 2305843009213693952 * (0.8 ^ n * (ψ x / 2305843009213693952)) ≤ ψ x * 0.8 ^ n
  · linarith
  --> ⊢ ∀ w < 4 ^ n, (Gn (M w) x)⁻¹ ≤ 2305843009213693952 * W (M w (vec x))
  · intro w _; /-> w : ℕ;  a✝ : w < 4 ^ n -/ grw [← h _ ((s w).pos p), Gn, inv_div, mul_one_div]
lemma Lya.fwd (h : Lya fl ψ) (n : ℕ) : ∀ x, (mean n fun w => (Gn (fw n w) x)⁻¹) ≤ ψ x * 0.8 ^ n := by
  obtain ⟨W, u, h⟩ := h
  --> W : V → ℝ;  u : ∀ (x : ℝ), W (vec x) = ψ x / 2305843009213693952
  --> h : ∀ (v : V), 0 < nrm v → 1 / nrm v ≤ W v ∧ ∑ a ∈ range 4, W (fl a v) ≤ 3.2 * W v
  refine decay (sl_fw n) u (fun v p => (h v p).1) ?_
  --> ⊢ ∀ (v : V), 0 < nrm v → (mean n fun w => W (fw n w v)) ≤ 0.8 ^ n * W v
  induction n with intro v p
  --> v : V;  p : 0 < nrm v  ⊢ (mean 0 fun w => W (fw 0 w v)) ≤ 0.8 ^ 0 * W v
  | zero => simp [mean, fw]
  --> e : ∀ (v : V), 0 < nrm v → (mean n fun w => W (fw n w v)) ≤ 0.8 ^ n * W v;  v : V;  p : 0 < nrm v
  --> ⊢ (mean (n + 1) fun w => W (fw (n + 1) w v)) ≤ 0.8 ^ (n + 1) * W v
  | succ n e => grw [mean_fw, sum_le_sum fun a _ => e _ ((lift_fl a).sl.pos p), ← mul_sum, (h v p).2, pow_succ]; /-> ⊢ 0.8 ^ n * (3.2 * W v) / 4 ≤ 0.8 ^ n * 0.8 * W v -/ linarith
lemma Lya.inv (h : Lya il ψ) (n : ℕ) : ∀ x, (mean n fun w => (Gn (iw n w) x)⁻¹) ≤ ψ x * 0.8 ^ n := by
  obtain ⟨W, u, h⟩ := h
  --> W : V → ℝ;  u : ∀ (x : ℝ), W (vec x) = ψ x / 2305843009213693952
  --> h : ∀ (v : V), 0 < nrm v → 1 / nrm v ≤ W v ∧ ∑ a ∈ range 4, W (il a v) ≤ 3.2 * W v
  refine decay (fun w => (lift_iw n w).sl) u (fun v p => (h v p).1) fun v p => ?_
  --> v : V;  p : 0 < nrm v  ⊢ (mean n fun w => W (iw n w v)) ≤ 0.8 ^ n * W v
  induction n with
  --> ⊢ (mean 0 fun w => W (iw 0 w v)) ≤ 0.8 ^ 0 * W v
  | zero => simp [mean, iw]
  | succ n e =>
    --> e : (mean n fun w => W (iw n w v)) ≤ 0.8 ^ n * W v
    --> ⊢ (mean (n + 1) fun w => W (iw (n + 1) w v)) ≤ 0.8 ^ (n + 1) * W v
    grw [mean_succ, pow_succ', mul_assoc, ← e, ← mean_mul]
    --> ⊢ (mean n fun w => (∑ a ∈ range 4, W (iw (n + 1) (4 * w + a) v)) / 4) ≤ mean n fun w => 0.8 * W (iw n w v)
    exact mean_mono fun w _ => by simp +contextual only [word_succ]; /-> w : ℕ;  x✝ : w < 4 ^ n  ⊢ (∑ x ∈ range 4, W (il x (iw n w v))) / 4 ≤ 0.8 * W (iw n w v) -/ linarith [(h _ ((lift_iw n w).sl.pos p)).2]

lemma arc_aux {z t : V} (d : |det z t| = 1) (l : nrm t ≤ nrm z) : ∃ a b, a ≤ b ∧ b ≤ a + 2~62 ∧
    (∀ x, a ≤ x → x ≤ b → |det z (vec x)| + |det t (vec x)| ≤ 3 * 2~61) ∧ ∀ x, b ≤ x → x ≤ a + 2~62 → 2~60 ≤ |det z (vec x)| + |det t (vec x)| := by
  have o : 1 ≤ nrm z := by nlinarith [det_le z t, nrm_nonneg t]
  have c (x : ℝ) : |det t (vec x)| ≤ |det z (vec x)| + 2~61 := by
    have (v : V) : nrm (det t v • z) ≤ nrm (det z v • t) + nrm (det z t • v) := by
      rw [show det t v • z = det z v • t - det z t • v by ext <;> simp [det] <;> ring]
      --> ⊢ nrm (det z v • t - det z t • v) ≤ nrm (det z v • t) + nrm (det z t • v)
      simp only [nrm, Prod.fst_sub, Prod.snd_sub]; grw [abs_sub, abs_sub]; /-> ⊢ |(det z v • t).1| + |(det z t • v).1| + (|(det z v • t).2| + |(det z t • v).2|) ≤ |(det z v • t).1| + |(det z v • t).2| + (|(det z t • v).1| + |(det z t • v).2|) -/ linarith
    have := this (vec x); simp only [nrm_smul, nrm_vec, d] at this
    --> this : |det t (vec x)| * nrm z ≤ |det z (vec x)| * nrm t + 1 * 2305843009213693952
    nlinarith [abs_nonneg (det z (vec x))]
  obtain ⟨N, p, e⟩ := dir_pos (one_pos.trans_le o)
  --> N : ℝ;  p : 0 < N;  e : z = N • vec (pos z)
  generalize pos z = y at e
  --> y : ℝ;  e : z = N • vec y
  have k (x : ℝ) : |det z (vec x)| = 2~61 * N * |dt y x| := by
    rw [e, ← one_smul ℝ (vec x), det_smul, dt]; simp [abs_div, abs_of_pos p]; /-> ⊢ N * |det (vec y) (vec x)| = 2305843009213693952 * N * (|det (vec y) (vec x)| / 2305843009213693952) -/ ring
  rw [e, nrm_smul, nrm_vec, abs_of_pos p] at o
  --> o : 1 ≤ N * 2305843009213693952
  obtain ⟨s, s0, s1⟩ : ∃ s > 0, N * s = 1 := ⟨N⁻¹, by positivity, by field_simp⟩
  have : s ≤ 2~61 := by nlinarith
  refine ⟨y - s, y + s, by linarith, by linarith, fun x a b => ?_, fun x a b => ?_⟩
  --> x : ℝ;  a : y - s ≤ x;  b : x ≤ y + s  ⊢ |det z (vec x)| + |det t (vec x)| ≤ 3 * 2305843009213693952
  · lin [c x, k x, mm p.le ((dt_near y x λ').2.2.trans (c := s) λ')]
  --> x : ℝ;  a : y + s ≤ x;  b : x ≤ y - s + 4611686018427387904
  rcases le_total x (y + 2~61) with h | h
  --> h : x ≤ y + 2305843009213693952
  · lin [k x, mm p.le (le_trans (a := s) λ' (dt_near y x λ').2.1)]
  --> h : y + 2305843009213693952 ≤ x
  · rw [k, ← (dt_per y).sub_eq]; /-> ⊢ 1152921504606846976 ≤ 2305843009213693952 * N * |dt y (x - 4611686018427387904)| + |det t (vec x)| -/ lin [mm p.le (le_trans (a := s) λ' (dt_near y (x - 2~62) λ').2.1)]
lemma SL.arc (h : SL M) : ∃ a b, a ≤ b ∧ b ≤ a + 2~62 ∧
    (∀ x, a ≤ x → x ≤ b → nrm (M (vec x)) ≤ 3 * 2~61) ∧ ∀ x, b ≤ x → x ≤ a + 2~62 → 2~60 ≤ nrm (M (vec x)) := by
  obtain ⟨z, t, d, e⟩ : ∃ z t, det z t = 1 ∧ ∀ v, M v = (det z v, det t v) := by
    refine ⟨((M (0, 1)).1, -(M (1, 0)).1), ((M (0, 1)).2, -(M (1, 0)).2), ?_, fun v => ?_⟩
    --> ⊢ det ((M (0, 1)).1, -(M (1, 0)).1) ((M (0, 1)).2, -(M (1, 0)).2) = 1
    · have := h (1, 0) (0, 1); simp only [det] at *; /-> this : (M (1, 0)).1 * (M (0, 1)).2 - (M (1, 0)).2 * (M (0, 1)).1 = 1 * 1 - 0 * 0  ⊢ (M (0, 1)).1 * -(M (1, 0)).2 - -(M (1, 0)).1 * (M (0, 1)).2 = 1 -/ linarith
    --> v : V  ⊢ M v = (det ((M (0, 1)).1, -(M (1, 0)).1) v, det ((M (0, 1)).2, -(M (1, 0)).2) v)
    · rw [h.linear]; /-> ⊢ v.1 • M (1, 0) + v.2 • M (0, 1) = (det ((M (0, 1)).1, -(M (1, 0)).1) v, det ((M (0, 1)).2, -(M (1, 0)).2) v) -/ ext <;> simp [det] <;> ring
  rcases le_total (nrm t) (nrm z) with l | l <;> simp only [e, nrm]
  --> l : nrm t ≤ nrm z
  --> ⊢ ∃ a b, a ≤ b ∧ b ≤ a + 4611686018427387904 ∧ (∀ (x : ℝ), a ≤ x → x ≤ b → |det z (vec x)| + |det t (vec x)| ≤ 3 * 2305843009213693952) ∧ ∀ (x : ℝ), b ≤ x → x ≤ a + 4611686018427387904 → 1152921504606846976 ≤ |det z (vec x)| + |det t (vec x)|
  · exact arc_aux (by simp [d]) l
  --> l : nrm z ≤ nrm t
  --> ⊢ ∃ a b, a ≤ b ∧ b ≤ a + 4611686018427387904 ∧ (∀ (x : ℝ), a ≤ x → x ≤ b → |det z (vec x)| + |det t (vec x)| ≤ 3 * 2305843009213693952) ∧ ∀ (x : ℝ), b ≤ x → x ≤ a + 4611686018427387904 → 1152921504606846976 ≤ |det z (vec x)| + |det t (vec x)|
  · simpa only [add_comm |det t _|] using arc_aux (by simp [show det t z = -1 by unfold det at *; linarith]) l

lemma weigh (h : Lift M H) (l : Lip g) (p : Periodic g 2~62) {M' : V → V} (s : SL M') (u : a ≤ b) (v : b ≤ a + 2~62)
    (w : ∀ x, a ≤ x → x ≤ b → Gn M' (H x) ≤ c) : tv g (H a) (H b) ≤ c * S (fun x => (Gn M' x)⁻¹) (tv g 0) 0 2~62 := by
  have k := ((apS _ (tv g 0) s.lip_inv).comp h.lip).smul c
  --> k : Ap (fun x y => c * S (fun x => (Gn M' x)⁻¹) (tv g 0) (H x) (H y)) fun x y => c * ((Gn M' (H x))⁻¹ * (tv g 0 (H y) - tv g 0 (H x)))
  have m {x y : ℝ} (e : x ≤ y) : tv g 0 (H x) ≤ tv g 0 (H y) := l.tv_mono le_rfl (h.mono e)
  have c0 := (s.gn_pos _).trans_le (w a le_rfl u)
  --> c0 : 0 < c
  have i := (Ap.self fun a b => tv g (H a) (H b)).le k u fun x y a b d => by
    --> u : a✝ ≤ b✝;  v : b✝ ≤ a✝ + 4611686018427387904;  w : ∀ (x : ℝ), a✝ ≤ x → x ≤ b✝ → Gn M' (H x) ≤ c
    --> x y : ℝ;  a : a✝ ≤ x;  b : x ≤ y;  d : y ≤ b✝
    --> ⊢ tv g (H x) (H y) ≤ c * ((Gn M' (H x))⁻¹ * (tv g 0 (H y) - tv g 0 (H x)))
    have := mm ((one_le_div (s.gn_pos _)).2 (w x a (b.trans d))) (m b)
    --> this : 0 ≤ (c / Gn M' (H x) - 1) * (tv g 0 (H y) - tv g 0 (H x))
    linear_combination this + tv_adds g 0 (H x) (H y)
  --> i : tv g (H a) (H b) ≤ c * S (fun x => (Gn M' x)⁻¹) (tv g 0) (H a) (H b)
  have j := (Ap.self fun _ _ => 0).le k v fun x y _ b _ => by have := sub_nonneg.2 (m b); have := s.gn_pos (H x); /-> u : a ≤ b✝;  v : b✝ ≤ a + 4611686018427387904;  w : ∀ (x : ℝ), a ≤ x → x ≤ b✝ → Gn M' (H x) ≤ c;  i : tv g (H a) (H b✝) ≤ c * S (fun x => (Gn M' x)⁻¹) (tv g 0) (H a) (H b✝);  x y : ℝ;  x✝¹ : b✝ ≤ x;  b : x ≤ y;  x✝ : y ≤ a + 4611686018427387904;  this✝ : 0 ≤ tv g 0 (H y) - tv g 0 (H x);  this : 0 < Gn M' (H x)  ⊢ 0 ≤ c * ((Gn M' (H x))⁻¹ * (tv g 0 (H y) - tv g 0 (H x))) -/ positivity
  --> j : 0 ≤ c * S (fun x => (Gn M' x)⁻¹) (tv g 0) (H b) (H (a + 4611686018427387904))
  rw [← S_period s.lip_inv (lip_tv l) (s.per.comp _) (c := tv g 0 2~62) _ (H a), ← S_adds _ _ _ (H b), ← h.per]
  --> ⊢ tv g (H a) (H b) ≤ c * (S (fun x => (Gn M' x)⁻¹) (tv g 0) (H a) (H b) + S (fun x => (Gn M' x)⁻¹) (tv g 0) (H b) (H (a + 4611686018427387904)))
  · linarith
  --> ⊢ ∀ (x : ℝ), tv g 0 (x + 4611686018427387904) = tv g 0 x + tv g 0 4611686018427387904
  · intro x; /-> x : ℝ -/ rw [← (tv_adds g).period (tv_shift l p 0 x), tv_adds]

lemma term_le (lr : Lip r) (pr : Periodic r 2~62) (lR : Lip R) (pR : Periodic R 2~62) (sr : ∀ x, |r x| ≤ A) (sR : ∀ x, |R x| ≤ B) (n w : ℕ) :
    |S r (fun x => R (Hw n w x)) 0 2~62| ≤ 6 * B * S (fun x => (Gn (iw n w) x)⁻¹) (tv r 0) 0 2~62 + 4 * A * S (fun x => (Gn (fw n w) x)⁻¹) (tv R 0) 0 2~62 := by
  have h := lift_iw n w
  --> h : Lift (iw n w) (Hw n w)
  obtain ⟨a, b, u, v, i, j⟩ := h.sl.arc
  --> a b : ℝ;  u : a ≤ b;  v : b ≤ a + 4611686018427387904
  --> i : ∀ (x : ℝ), a ≤ x → x ≤ b → nrm (iw n w (vec x)) ≤ 3 * 2305843009213693952
  --> j : ∀ (x : ℝ), b ≤ x → x ≤ a + 4611686018427387904 → 1152921504606846976 ≤ nrm (iw n w (vec x))
  have i := weigh (c := 3) lift_id lr pr h.sl u v fun x a b => by rw [Gn]; /-> u : a✝ ≤ b✝;  v : b✝ ≤ a✝ + 4611686018427387904;  i : ∀ (x : ℝ), a✝ ≤ x → x ≤ b✝ → nrm (iw n w (vec x)) ≤ 3 * 2305843009213693952;  j : ∀ (x : ℝ), b✝ ≤ x → x ≤ a✝ + 4611686018427387904 → 1152921504606846976 ≤ nrm (iw n w (vec x));  x : ℝ;  a : a✝ ≤ x;  b : x ≤ b✝  ⊢ nrm (iw n w (vec x)) / 2305843009213693952 ≤ 3 -/ linarith [i x a b]
  --> i : tv r a b ≤ 3 * S (fun x => (Gn (iw n w) x)⁻¹) (tv r 0) 0 4611686018427387904
  have j := weigh (c := 2) h lR pR (sl_fw n w) v (by simpa) fun x a b => by
    --> u : a✝ ≤ b✝;  v : b✝ ≤ a✝ + 4611686018427387904
    --> i✝ : ∀ (x : ℝ), a✝ ≤ x → x ≤ b✝ → nrm (iw n w (vec x)) ≤ 3 * 2305843009213693952
    --> j : ∀ (x : ℝ), b✝ ≤ x → x ≤ a✝ + 4611686018427387904 → 1152921504606846976 ≤ nrm (iw n w (vec x))
    --> i : tv r a✝ b✝ ≤ 3 * S (fun x => (Gn (iw n w) x)⁻¹) (tv r 0) 0 4611686018427387904;  x : ℝ
    --> a : b✝ ≤ x;  b : x ≤ a✝ + 4611686018427387904  ⊢ Gn (fw n w) (Hw n w x) ≤ 2
    have := congr(nrm (fw n w $((h.img x).eq.2)))
    --> this : nrm (fw n w (iw n w (vec x))) = nrm (fw n w ((nrm (iw n w (vec x)) / 2305843009213693952) • vec (Hw n w x)))
    rw [fw_iw, (sl_fw n w).smul, nrm_smul, nrm_vec] at this
    --> this : 2305843009213693952 = |nrm (iw n w (vec x)) / 2305843009213693952| * nrm (fw n w (vec (Hw n w x)))
    rw [Gn]; /-> ⊢ nrm (fw n w (vec (Hw n w x))) / 2305843009213693952 ≤ 2 -/ linarith [mm (show 1 / 2 ≤ |nrm (iw n w (vec x)) / 2~61| by lin [j x a b]) (nrm_nonneg (fw n w (vec (Hw n w x))))]
  --> j : tv R (Hw n w b) (Hw n w (a + 4611686018427387904)) ≤ 2 * S (fun x => (Gn (fw n w) x)⁻¹) (tv R 0) 0 4611686018427387904
  have l := lip_comp lR h.lip
  --> l : Lip fun x => R (Hw n w x)
  rw [← S_period lr l pr (c := 0) (by simp [h.per, pR _]) a, ← S_adds _ _ _ b]
  --> ⊢ |S r (fun x => R (Hw n w x)) a b + S r (fun x => R (Hw n w x)) b (a + 4611686018427387904)| ≤ …
  have e := lR.le_tv (h.mono v)
  --> e : |R (Hw n w (a + 4611686018427387904)) - R (Hw n w b)| ≤ tv R (Hw n w b) (Hw n w (a + 4611686018427387904))
  nth_rw 1 [h.per, pR] at e
  --> e : |R (Hw n w a) - R (Hw n w b)| ≤ tv R (Hw n w b) (Hw n w (a + 4611686018427387904))
  have A0 := (abs_nonneg _).trans (sr 0); have B0 := (abs_nonneg _).trans (sR 0)
  --> A0 : 0 ≤ A;  B0 : 0 ≤ B
  lin! [S_parts lr l a b, S_le u (fun x _ _ => sR (Hw n w x)) r, S_le v (fun x _ _ => sr x) _ lr l, mm A0 (tv_comp lR h.lip h.mono v),
    amul (sr a) e, amul (sR (Hw n w b)) (lr.le_tv u), mm A0 j, mm B0 i]

lemma ap_mean {φ : ℕ → ℝ → ℝ} (n : ℕ) (h : ∀ w, Lip (φ w)) (l : Lip g) : Ap (fun a b => mean n fun w => S (φ w) g a b) fun x y => mean n (φ · x) * (g y - g x) := by
  simpa only [mean, div_eq_inv_mul, mul_assoc, sum_mul] using (Ap.sum _ fun w => apS _ g (h w)).smul _
noncomputable def Wt (M : ℕ → V → V) (g : ℝ → ℝ) (n : ℕ) (a b : ℝ) : ℝ := mean n fun w => S (fun x => (Gn (M w) x)⁻¹) (tv g 0) a b
lemma Wt_sum {M} {k : ℕ} (X : ℕ → ℝ) (h : ∀ i < k, Wt M g n (X i) (X (i + 1)) ≤ c * p i * 0.8 ^ n) (e : X 0 = 0 ∧ X k = 2~62) : Wt M g n 0 2~62 ≤ c * (∑ i ∈ range k, p i) * 0.8 ^ n := by
  rw [← e.1, ← e.2, ← Adds.sum (D := Wt M g n) fun _ _ _ => by simp only [Wt, ← mean_add, S_adds _ _ _], mul_sum, sum_mul]
  --> ⊢ ∑ i ∈ range k, Wt M g n (X i) (X (i + 1)) ≤ ∑ i ∈ range k, c * p i * 0.8 ^ n
  exact sum_le_sum fun i m => h i (mem_range.1 m)
lemma mean_weight {M : ℕ → V → V} (s : ∀ w, SL (M w)) (h : ∀ x, (mean n fun w => (Gn (M w) x)⁻¹) ≤ ψ x * 0.8 ^ n) (l : Lip g) (e : a ≤ b) (u : ∀ x, a ≤ x → x ≤ b → ψ x ≤ c) (t : c * tv g a b ≤ A) : Wt M g n a b ≤ A * 0.8 ^ n := by
  grw [← t]; refine (ap_mean n (fun w => (s w).lip_inv) (lip_tv l)).le (.self fun a b => c * tv g a b * 0.8 ^ n) e fun x y p q r => ?_
  --> x y : ℝ;  p : a ≤ x;  q : x ≤ y;  r : y ≤ b
  --> ⊢ (mean n fun x_1 => (Gn (M x_1) x)⁻¹) * (tv g 0 y - tv g 0 x) ≤ c * tv g x y * 0.8 ^ n
  have := (abs_nonneg _).trans (l.le_tv q)
  --> this : 0 ≤ tv g x y
  grw [← tv_adds g 0 x y, add_sub_cancel_left, h x, u x p (q.trans r), mul_right_comm]

lemma Lip.bound (l : Lip f) (p : Periodic f 2~62) : ∃ C, ∀ x, |f x| ≤ C := (l.bdd 2~62).imp fun C h =>
  by_period 2~62 (by simp) (by simp [p _]) fun x a b => by simpa using h.2 x x λ' λ'
noncomputable def Dn (r F : ℝ → ℝ) (n : ℕ) (a b : ℝ) : ℝ := mean n fun w => S r (fun x => F (Hw n w x)) a b
lemma Dn_adds : Adds (Dn r F n) := fun _ _ _ => by simp only [Dn, ← mean_add, S_adds _ _ _]
lemma forget (h : ∀ n x, (mean n fun w => (Gn (fw n w) x)⁻¹) ≤ 12 * 0.8 ^ n) (lr : Lip r) (pr : Periodic r 2~62) (lF : Lip F) (pF : ∀ x, F (x + 2~62) = F x + 2~79) :
    ∃ K, ∀ n v, 0 < nrm v → |Dn r F n 0 2~62 - (mean n fun w => r (pos (fw n w v))) * (F 2~62 - F 0)| ≤ K * 0.8 ^ n := by
  obtain ⟨K, K0, k⟩ := lr.le_dt pr
  --> K : ℝ;  K0 : K ≥ 0;  k : ∀ (x y : ℝ), |r y - r x| ≤ K * |dt x y|
  obtain ⟨C, c⟩ := lr.bound pr
  --> C : ℝ;  c : ∀ (x : ℝ), |r x| ≤ C
  have Cn := (abs_nonneg _).trans (c 0)
  --> Cn : 0 ≤ C
  refine ⟨(2 * C + 2~61 * K) * 24 * tv F 0 2~62, fun n v p => ?_⟩
  --> n : ℕ;  v : V;  p : 0 < nrm v
  --> ⊢ … ≤ (2 * C + 2305843009213693952 * K) * 24 * tv F 0 4611686018427387904 * 0.8 ^ n
  choose G g using ex_fw n
  --> G : ℕ → ℝ → ℝ;  g : ∀ (w : ℕ), Lift (fw n w) (G w)
  have l (w : ℕ) := (g w).lip
  --> l : ∀ (w : ℕ), Lip (G w)
  simp only [fun w => (dir_pos ((g w).sl.pos p)).same ((g w).dir (dir_pos p)) pr]
  --> ⊢ |Dn r F n 0 4611686018427387904 - (mean n fun w => r (G w (pos v))) * (F 4611686018427387904 - F 0)| ≤ …
  generalize pos v = y
  --> y : ℝ
  --> ⊢ |Dn r F n 0 4611686018427387904 - (mean n fun w => r (G w y)) * (F 4611686018427387904 - F 0)| ≤ …
  have e (w : ℕ) : S r (fun x => F (Hw n w x)) 0 2~62 = S (fun x => r (G w x)) F 0 2~62 := by
    rw [← S_period (lip_comp lr (l w)) lF (fun x => by simp only [(g w).per, pr _]) pF (Hw n w 0), ← (lift_iw n w).per, ← S_comp (by fun_prop) lF (lip_Hw n w), zero_add]
    --> ⊢ … = S (fun x => r (G w (Hw n w x))) (fun x => F (Hw n w x)) 0 4611686018427387904
    congr; ext x
    --> x : ℝ  ⊢ r x = r (G w (Hw n w x))
    exact (dir_vec x).same (by simpa only [fw_iw] using (g w).dir ((lift_iw n w).img x)) pr
  set m := fun x => mean n fun w => r (G w x)
  have lm : Lip m := by unfold m mean; /-> ⊢ Lip fun x => (∑ w ∈ range (4 ^ n), (fun w => r (G w x)) w) / 4 ^ n -/ fun_prop
  have d (x : ℝ) : |m x - m y| ≤ (2 * C + 2~61 * K) * (12 * 0.8 ^ n + 12 * 0.8 ^ n) := by
    grw [← add_le_add (h n x) (h n y), ← mean_add, ← mean_mul, sub_eq_add_neg, ← neg_one_mul, ← mean_mul, ← mean_add]
    --> ⊢ |mean n fun w => r (G w x) + -1 * r (G w y)| ≤ mean n fun w => (2 * C + 2305843009213693952 * K) * ((Gn (fw n w) x)⁻¹ + (Gn (fw n w) y)⁻¹)
    refine mean_abs fun w => ?_
    --> w : ℕ
    --> ⊢ |r (G w x) + -1 * r (G w y)| ≤ (2 * C + 2305843009213693952 * K) * ((Gn (fw n w) x)⁻¹ + (Gn (fw n w) y)⁻¹)
    have s := (g w).sl.gn_pos x; have t := (g w).sl.gn_pos y
    --> s : 0 < Gn (fw n w) x;  t : 0 < Gn (fw n w) y
    have : |dt (G w y) (G w x)| ≤ 2~61 * (Gn (fw n w) x)⁻¹ * (Gn (fw n w) y)⁻¹ := by
      convert amul (amul (a := dt y x) (A := 2~61) _ (ab (inv_pos.2 s).le)) (ab (inv_pos.2 t).le) using 2
      --> ⊢ dt (G w y) (G w x) = dt y x * (Gn (fw n w) x)⁻¹ * (Gn (fw n w) y)⁻¹
      · rw [← (g w).dt y x]; /-> ⊢ dt (G w y) (G w x) = Gn (fw n w) y * Gn (fw n w) x * dt (G w y) (G w x) * (Gn (fw n w) x)⁻¹ * (Gn (fw n w) y)⁻¹ -/ field_simp
      --> ⊢ |dt y x| ≤ 2305843009213693952
      · have := det_le (vec y) (vec x); simp only [nrm_vec, dt] at this ⊢; /-> this : |det (vec y) (vec x)| ≤ 2305843009213693952 * 2305843009213693952  ⊢ |det (vec y) (vec x) / 2305843009213693952| ≤ 2305843009213693952 -/ lin! [this]
    rw [← inv_pos] at s t
    --> s : 0 < (Gn (fw n w) x)⁻¹;  t : 0 < (Gn (fw n w) y)⁻¹
    rcases le_total (Gn (fw n w) x)⁻¹ 1 with o | o
    --> o : (Gn (fw n w) x)⁻¹ ≤ 1
    · lin! [k (G w y) (G w x), mm K0 this, mm K0 (mm o t.le), mm (add_pos s t).le Cn, mm K0 s.le]
    --> o : 1 ≤ (Gn (fw n w) x)⁻¹
    · lin! [c (G w x), c (G w y), mm Cn o, mm Cn t.le, mm (add_pos s t).le K0]
  simp only [Dn, e]
  --> ⊢ |(mean n fun w => S (fun x => r (G w x)) F 0 4611686018427387904) - …| ≤ …
  lin! [S_le (show 0 ≤ 2~62 by simp) (fun x _ _ => d x) F,
    (ap_mean n (fun w => lip_comp lr (l w)) lF).eq ((apS (m · - m y) F).add (.self fun a b => (mean n fun w => r (G w y)) * (F b - F a))) 0 2~62]

structure Setup (f r F R : ℝ → ℝ) (g0 : ℝ) : Prop where
  lf : Lip f
  pf : Periodic f 2~62
  lr : Lip r
  pr : Periodic r 2~62
  lF : Lip F
  pF : ∀ x, F (x + 2~62) = F x + 2~79
  lR : Lip R
  pR : Periodic R 2~62
  er : ∀ x, r x = ∑ a ∈ range 4, f (Hf a x) - 4 * f x + 2~77 * ∑ a ∈ range 4, Real.log (Gn (fl a) x) - g0
  eR : ∃ c, ∀ x, R x = ∑ a ∈ range 4, F (Hi a x) - 4 * F x - c
lemma Setup.split (s : Setup f r F R g0) (l : Lip g) (h : Lip H) (a b : ℝ) :
    S g (fun x => R (H x)) a b + 4 * S g (fun x => F (H x)) a b = ∑ j ∈ range 4, S g (fun x => F (Hi j (H x))) a b := by
  obtain ⟨_, _, _, _, _, _, _, _, _, c, e⟩ := s
  --> lf✝ : Lip f;  pf✝ : Periodic f 4611686018427387904;  lr✝ : Lip r
  --> pr✝ : Periodic r 4611686018427387904;  lF✝ : Lip F
  --> pF✝ : ∀ (x : ℝ), F (x + 4611686018427387904) = F x + 604462909807314587353088;  lR✝ : Lip R
  --> pR✝ : Periodic R 4611686018427387904
  --> er✝ : ∀ (x : ℝ), r x = ∑ a ∈ range 4, f (Hf a x) - 4 * f x + 151115727451828646838272 * ∑ a ∈ range 4, Real.log (Gn (fl a) x) - g0
  --> c : ℝ;  e : ∀ (x : ℝ), R x = ∑ a ∈ range 4, F (Hi a x) - 4 * F x - c
  exact ((apS _ _).add ((apS _ _).smul 4)).eq (.sum _ fun _ => apS _ _) a b fun x y => by simp only [e, ← mul_sum, sum_sub_distrib]; /-> x y : ℝ  ⊢ g x * (∑ a ∈ range 4, F (Hi a (H y)) - 4 * F (H y) - c - (∑ a ∈ range 4, F (Hi a (H x)) - 4 * F (H x) - c)) + 4 * (g x * (F (H y) - F (H x))) = g x * (∑ a ∈ range 4, F (Hi a (H y)) - ∑ a ∈ range 4, F (Hi a (H x))) -/ ring
lemma avg_two (W : V → ℝ) (v : V) : avg (avg W) v = (∑ a ∈ range 4, W (fl a v)) / 4 := by
  norm_num [avg, sum_range_succ, fl, tr, co, cf]; ring
lemma gr_eq (n : ℕ) (v : V) : gr (2 * n) v = mean n fun w => Real.log (nrm (fw n w v)) := by
  induction n generalizing v with
  --> ⊢ gr (2 * 0) v = mean 0 fun w => Real.log (nrm (fw 0 w v))
  | zero => simp [gr, mean, fw]
  --> e : ∀ (v : V), gr (2 * n) v = mean n fun w => Real.log (nrm (fw n w v))
  --> ⊢ gr (2 * (n + 1)) v = mean (n + 1) fun w => Real.log (nrm (fw (n + 1) w v))
  | succ n e => rw [mean_fw fun v => Real.log (nrm v)]; /-> ⊢ gr (2 * (n + 1)) v = (∑ a ∈ range 4, mean n fun w => Real.log (nrm (fw n w (fl a v)))) / 4 -/ simp only [← e, ← avg_two, mul_add, gr_succ, avg]

theorem Setup.limit (s : Setup f r F R g0) (hf : Lya fl ψ) (hu : ∀ x, ψ x ≤ 12) (sr : ∀ x, |r x| ≤ A) (sR : ∀ x, |R x| ≤ B) (N : ℕ)
    (wr : ∀ n, Wt (iw n) r n 0 2~62 ≤ a * 0.8 ^ n) (wR : ∀ n, Wt (fw n) R n 0 2~62 ≤ b * 0.8 ^ n) : |Dn r F N 0 2~62 - 2~79 * (2~80 * value - g0)| ≤ (7.5 * B * a + 5 * A * b) * 0.8 ^ N := by
  have d (n : ℕ) : dist (Dn r F n 0 2~62) (Dn r F (n + 1) 0 2~62) ≤ (7.5 * B * a + 5 * A * b) / 5 * 0.8 ^ n := by
    have := mean_abs (n := n) (term_le s.lr s.pr s.lR s.pR sr sR n)
    --> this : |mean n fun w => S r (fun x => R (Hw n w x)) 0 4611686018427387904| ≤ mean n fun w => 6 * B * S (fun x => (Gn (iw n w) x)⁻¹) (tv r 0) 0 4611686018427387904 + 4 * A * S (fun x => (Gn (fw n w) x)⁻¹) (tv R 0) 0 4611686018427387904
    simp +contextual only [Dn, mean_succ, word_succ]
    --> ⊢ dist (mean n fun w => S r (fun x => F (Hw n w x)) 0 4611686018427387904) (mean n fun w => (∑ x ∈ range 4, S r (fun x_1 => F (Hi x (Hw n w x_1))) 0 4611686018427387904) / 4) ≤ …
    simp only [← s.split s.lr (lip_Hw _ _), div_eq_inv_mul, mean_add, mean_mul, Real.dist_eq] at this ⊢
    --> this : … ≤ (6 * B * mean n fun w => …) + 4 * A * mean n fun w => …
    --> ⊢ |… - 4⁻¹ * ((mean n fun w => S r (fun x => R (Hw n w x)) 0 4611686018427387904) + 4 * mean n fun w => S r (fun x => F (Hw n w x)) 0 4611686018427387904)| ≤ 5⁻¹ * (7.5 * B * a + 5 * A * b) * 0.8 ^ n
    unfold Wt at wr wR; /-> wr : ∀ (n : ℕ), (mean n fun w => S (fun x => (Gn (iw n w) x)⁻¹) (tv r 0) 0 4611686018427387904) ≤ a * 0.8 ^ n;  wR : ∀ (n : ℕ), (mean n fun w => S (fun x => (Gn (fw n w) x)⁻¹) (tv R 0) 0 4611686018427387904) ≤ b * 0.8 ^ n -/ lin [mm ((abs_nonneg _).trans (sr 0)) (wR n), mm ((abs_nonneg _).trans (sR 0)) (wr n)]
  generalize 7.5 * B * _ + _ = T at *
  --> T : ℝ
  --> d : ∀ (n : ℕ), dist (Dn r F n 0 4611686018427387904) (Dn r F (n + 1) 0 4611686018427387904) ≤ T / 5 * 0.8 ^ n
  --> ⊢ … ≤ T * 0.8 ^ N
  obtain ⟨X, h⟩ := cauchySeq_tendsto_of_complete (cauchySeq_of_le_geometric (f := (Dn r F · 0 2~62)) _ _ (by norm_num) d)
  --> X : ℝ;  h : Filter.Tendsto (fun x => Dn r F x 0 4611686018427387904) Filter.atTop (nhds X)
  have d (n : ℕ) : |Dn r F n 0 2~62 - X| ≤ T * 0.8 ^ n := (dist_le_of_le_geometric_of_tendsto _ _ (by norm_num) d h n).trans_eq (by ring)
  obtain ⟨K, k⟩ := forget (fun n x => by grw [hf.fwd n x, hu]) s.lr s.pr s.lF s.pF
  --> K : ℝ
  --> k : ∀ (n : ℕ) (v : V), 0 < nrm v → |Dn r F n 0 4611686018427387904 - (mean n fun w => r (pos (fw n w v))) * (F 4611686018427387904 - F 0)| ≤ K * 0.8 ^ n
  obtain ⟨C, c⟩ := s.lf.bound s.pf
  --> C : ℝ;  c : ∀ (x : ℝ), |f x| ≤ C
  let W (v : V) := 2~77 * Real.log (nrm v) + f (pos v)
  have step (n : ℕ) : ∀ v, 0 < nrm v → (mean (n + 1) fun w => W (fw (n + 1) w v)) = (mean n fun w => W (fw n w v)) + (g0 + mean n fun w => r (pos (fw n w v))) / 4 := by
    induction n with (intro v p; rw [mean_fw])
    | zero =>
      --> v : V;  p : 0 < nrm v
      --> ⊢ (∑ a ∈ range 4, mean 0 fun w => W (fw 0 w (fl a v))) / 4 = (mean 0 fun w => W (fw 0 w v)) + (g0 + mean 0 fun w => r (pos (fw 0 w v))) / 4
      have (a : ℕ) : W (fl a v) = 2~77 * (Real.log (nrm v) + Real.log (Gn (fl a) (pos v))) + f (Hf a (pos v)) := by
        have l := lift_fl a
        --> l : Lift (fl a) (Hf a)
        rw [(l.dir (dir_pos p)).same (dir_pos (l.sl.pos p)) s.pf, ← Real.log_mul p.ne' (l.sl.gn_pos _).ne']
        --> ⊢ W (fl a v) = 151115727451828646838272 * Real.log (nrm v * Gn (fl a) (pos v)) + f (pos (fl a v))
        unfold W; congr 3; nth_rw 1 [(dir_pos p).eq.2, l.sl.smul, nrm_smul, abs_of_pos (by positivity), Gn]; /-> ⊢ nrm v / 2305843009213693952 * nrm (fl a (vec (pos v))) = nrm v * (nrm (fl a (vec (pos v))) / 2305843009213693952) -/ ring
      simp only [mean_zero, fw, this, s.er, sum_range_succ, sum_range_zero]; ring
    | succ n e =>
      --> e : ∀ (v : V), 0 < nrm v → (mean (n + 1) fun w => W (fw (n + 1) w v)) = (mean n fun w => W (fw n w v)) + (g0 + mean n fun w => r (pos (fw n w v))) / 4
      --> v : V;  p : 0 < nrm v
      --> ⊢ (∑ a ∈ range 4, mean (n + 1) fun w => W (fw (n + 1) w (fl a v))) / 4 = … + (g0 + mean (n + 1) fun w => r (pos (fw (n + 1) w v))) / 4
      simp only [e _ ((lift_fl _).sl.pos p)]
      --> ⊢ (∑ x ∈ range 4, ((mean n fun w => W (fw n w (fl x v))) + (g0 + mean n fun w => r (pos (fw n w (fl x v)))) / 4)) / 4 = …
      simp only [mean_fw W, mean_fw fun v => r (pos v), sum_range_succ, sum_range_zero]; ring
  have (t : ℝ) : ∃ C, ∀ n : ℕ, |gr (2 * n) (t, 1) - 2 * n * ((g0 + X / 2~79) / 2~80)| ≤ C := by
    have p : 0 < nrm (t, 1) := by simp only [nrm]; /-> ⊢ 0 < |t| + |1| -/ positivity
    generalize ((t, 1) : V) = v at *
    --> v : ℝ × ℝ;  p : 0 < nrm v  ⊢ ∃ C, ∀ (n : ℕ), |gr (2 * n) v - …| ≤ C
    have (n : ℕ) : |(mean n fun w => W (fw n w v)) - W v - n * (g0 + X / 2~79) / 4| ≤ (K + T) * (1 - 0.8 ^ n) := by
      induction n with
      --> ⊢ |(mean 0 fun w => W (fw 0 w v)) - W v - ↑0 * (g0 + X / 604462909807314587353088) / 4| ≤ (K + T) * (1 - 0.8 ^ 0)
      | zero => simp [mean, fw]
      | succ n e =>
        --> e : |(mean n fun w => W (fw n w v)) - W v - ↑n * (g0 + X / 604462909807314587353088) / 4| ≤ (K + T) * (1 - 0.8 ^ n)
        --> ⊢ |(mean (n + 1) fun w => W (fw (n + 1) w v)) - W v - ↑(n + 1) * (g0 + X / 604462909807314587353088) / 4| ≤ (K + T) * (1 - 0.8 ^ (n + 1))
        have := k n v p
        --> this : |Dn r F n 0 4611686018427387904 - (mean n fun w => r (pos (fw n w v))) * (F 4611686018427387904 - F 0)| ≤ K * 0.8 ^ n
        rw [show F 2~62 = F 0 + 2~79 by simpa using s.pF 0] at this
        --> this : |Dn r F n 0 4611686018427387904 - … * (F 0 + 604462909807314587353088 - F 0)| ≤ K * 0.8 ^ n
        rw [pow_succ]; /-> ⊢ … ≤ (K + T) * (1 - 0.8 ^ n * 0.8) -/ lin [step n v p, d n]
    refine ⟨K + T + |W v| + C, fun n => ?_⟩
    --> n : ℕ  ⊢ … ≤ K + T + |W v| + C
    have u := this n
    --> u : |(mean n fun w => W (fw n w v)) - W v - ↑n * (g0 + X / 604462909807314587353088) / 4| ≤ (K + T) * (1 - 0.8 ^ n)
    rw [mean_add, mean_mul, ← gr_eq] at u
    --> u : |(151115727451828646838272 * gr (2 * n) v + mean n fun w => f (pos (fw n w v))) - W v - …| ≤ (K + T) * (1 - 0.8 ^ n)
    lin [k n v p, d n, (mean_abs (n := n) fun w => c (pos (fw n w v))).trans_eq mean_const]
  have l : (g0 + X / 2~79) / 2~80 ≤ value := (this 0).elim fun C h => lower_of (C := C) fun n => by lin [h n]
  have u : value ≤ (g0 + X / 2~79) / 2~80 := upper_of fun j => (this j).imp fun C h n => by lin [h n]
  lin [d N]
end Ly

end
end

section -- Ly.Arith


/-! Fixed-point arithmetic. -/
noncomputable section
namespace Ly
set_option allowUnsafeReducibility true in attribute [irreducible] Nat.mul Nat.sub Nat.mod Nat.unaryCast
open Finset Numerics
variable {a b k m s v g : ℕ}

/-- The case that a guard lets through. -/
lemma guard {α : Type} {c : Prop} [Decidable c] {x y z : α} (e : z = if c then x else y) (h : z ≠ y := by omega) : c ∧ z = x := by grind
lemma adiff_def (a b : ℕ) : adiff a b = a - b + (b - a) := by simp only [adiff]; /-> ⊢ (if a ≤ b then b else a) - a + ((if a ≤ b then b else a) - b) = a - b + (b - a) -/ split_ifs <;> omega
lemma ge_def (a b : ℕ) : ge a b = min (a + 1 - b) 1 := by unfold ge; /-> ⊢ (if b ≤ a then 1 else 0) = min (a + 1 - b) 1 -/ split_ifs <;> omega
lemma sge_def (a b : ℕ) : sge a b = ge a b := by rw [ge_def, sge]; /-> ⊢ min ((a + 9223372036854775808 - b) / 9223372036854775808) 1 = min (a + 1 - b) 1 -/ omega
lemma div_div_ge (k : ℕ) (h : 0 < a / b) : k * b ≤ a * (k / (a / b) + 1) := λ[Nat.mul_le_mul_right b (Nat.lt_mul_div_succ k h).le, Nat.mul_le_mul_right (k / (a / b) + 1) (a.div_mul_le_self b)]
lemma Tac.fact.adiff (a b : ℕ) : adiff a b = |(a : ℝ) - b| := by
  rcases le_total a b with h | h <;> simp [adiff_def, h, abs_of_nonneg, abs_of_nonpos]
lemma Tac.fact.mulq (a b k : ℕ) (h : k ∣ 2~32) : mulq a b k * k * 2~32 ≤ a * b ∧ a * b ≤ (mulq a b k + 3) * k * 2~32 := by
  have p := Nat.pos_of_dvd_of_pos h ω
  --> p : 0 < k
  rw [mulq_eq]
  lin! [congr($(Nat.div_add_mod a 2~32) * $(Nat.div_add_mod b 2~32)), congr(a / 2~32 * (b / 2~32) * $(Nat.div_mul_cancel h))]
lemma mulr_def (a b k : ℕ) : mulr a b k = mulq a b k := by rw [mulr_eq]; /-> ⊢ (if k = 1 then mulq a b 1 else if k = 16777216 then mulq a b 16777216 else if k = 268435456 then mulq a b 268435456 else if k = 1073741824 then mulq a b 1073741824 else if k = 4294967296 then mulq a b 4294967296 else mulq a b k) = mulq a b k -/ gr! []
lemma smul_spec (e : smul a b k < 2~58) (h : k ∣ 2~32 := by norm_num) : a * b ≤ smul a b k * k * 2~32 ∧ a < 2~58 := by
  obtain ⟨p, q⟩ := guard (smul_eq a b k); rw [q, mulr_def]; /-> p : a < 288230376151711744 ∧ a / 4294967296 * (b / 4294967296) < k * 67108864 ∧ b < 9223372036854775808;  q : smul a b k = mulr a b k + 3  ⊢ a * b ≤ (mulq a b k + 3) * k * 4294967296 ∧ a < 288230376151711744 -/ lin! [p]
noncomputable def sn (s : ℕ) : ℝ := (-1) ^ s
lemma sn_add (a b : ℕ) : sn (a + b) = sn a * sn b := pow_add ..
lemma sn_le (s : ℕ) : |sn s| ≤ 1 := by simp [sn]
@[simp] lemma sn_zero : sn 0 = 1 := by simp [sn]
@[simp] lemma sn_one : sn 1 = -1 := by simp [sn]
lemma sn_ge (a b : ℕ) : sn (ge a b) * adiff a b = b - a := by
  unfold ge; /-> ⊢ sn (if b ≤ a then 1 else 0) * ↑(adiff a b) = ↑b - ↑a -/ split_ifs with h <;> simp [adiff_def, h, le_of_not_ge]
lemma sadd_def (a m s : ℕ) : sadd a m s = max (a - sn s * m) 0 := by
  rw [sn, neg_one_pow_eq_pow_mod_two, sadd]
  --> ⊢ ↑(a + m * (s % 2 * 2) - m) = max (↑a - (-1) ^ (s % 2) * ↑m) 0
  rcases s.mod_two_eq_zero_or_one with h | h <;> rw [h] <;> norm_cast <;> simp [Int.subNatNat_eq_coe] <;> omega
lemma signed (v a g k s : ℕ) (h : k ∣ 2~32 := by norm_num) : ∃ e : ℝ, |e| ≤ 3 ∧ sadd v (mulq a g k) s = max (v - sn s * a * g / (k * 2~32) + e) 0 := by
  have p := Nat.pos_of_dvd_of_pos h ω
  --> p : 0 < k
  have : |a * g / (k * 2~32) - (mulq a g k : ℝ)| ≤ 3 := by
    rw [abs_le]; field_simp; /-> ⊢ -(3 * ↑k * 4294967296) ≤ ↑a * ↑g - ↑k * 4294967296 * ↑(mulq a g k) ∧ ↑a * ↑g - ↑k * 4294967296 * ↑(mulq a g k) ≤ 3 * ↑k * 4294967296 -/ lin! [nn k]
  refine ⟨_, (amul (sn_le s) this).trans_eq (by simp), ?_⟩
  --> ⊢ ↑(sadd v (mulq a g k) s) = max (… + sn s * (↑a * ↑g / (↑k * 4294967296) - ↑(mulq a g k))) 0
  rw [sadd_def]; congr 1; /-> ⊢ ↑v - sn s * ↑(mulq a g k) = … + … -/ ring
lemma le_sadd (v a g k s : ℕ) (h : k ∣ 2~32) : v - sn s * a * g / (k * 2~32) - 3 ≤ sadd v (mulq a g k) s := by
  obtain ⟨e, a, b⟩ := signed v a g k s h
  --> e : ℝ;  a : |e| ≤ 3
  --> b : ↑(sadd v (mulq a✝ g k) s) = max (↑v - sn s * ↑a✝ * ↑g / (↑k * 4294967296) + e) 0
  --> ⊢ ↑v - sn s * ↑a✝ * ↑g / (↑k * 4294967296) - 3 ≤ ↑(sadd v (mulq a✝ g k) s)
  rw [b]; /-> ⊢ ↑v - sn s * ↑a✝ * ↑g / (↑k * 4294967296) - 3 ≤ max (↑v - sn s * ↑a✝ * ↑g / (↑k * 4294967296) + e) 0 -/ exact le_max_of_le_left λ[a]
lemma muldiv_def (z t q : ℕ) : muldiv z t q = z * t / q := by
  obtain rfl | p := q.eq_zero_or_pos
  --> ⊢ muldiv z t 0 = z * t / 0
  · simp [muldiv]
  --> p : q > 0
  rw [muldiv, ← Nat.mul_add_div p, ← mul_assoc, ← add_mul, Nat.div_add_mod]
lemma ldiv_spec {p d k : ℕ} (l : p ≤ d) (h : 2 * k * k ≤ d) (k0 : 0 < k) :
    ldiv p d k 2 * d ≤ 2 * p * k * k ∧ 2 * p * k * k ≤ (ldiv p d k 2 + 1) * d + 4 * k * k := by
  body ldiv_eq
  --> e q : ℕ;  e_eq : e = d / k + 1;  q_eq : q = p / e
  --> ⊢ (q * (k * 2) + (p % e * k + q * (k - d % k)) * 2 / e) * d ≤ 2 * p * k * k ∧ 2 * p * k * k ≤ (q * (k * 2) + (p % e * k + q * (k - d % k)) * 2 / e + 1) * d + 4 * k * k
  have a := Nat.div_add_mod d k; have b := Nat.mod_lt d k0
  --> a : k * (d / k) + d % k = d;  b : d % k < k
  obtain ⟨c1, c2⟩ : e * k = d + (k - d % k) ∧ k - d % k ≤ k := by rw [e_eq]; /-> ⊢ (d / k + 1) * k = d + (k - d % k) ∧ k - d % k ≤ k -/ lin! []
  generalize k - d % k = c at *
  --> c : ℕ;  c1 : e * k = d + c;  c2 : c ≤ k
  --> ⊢ (q * (k * 2) + (p % e * k + q * c) * 2 / e) * d ≤ 2 * p * k * k ∧ 2 * p * k * k ≤ (q * (k * 2) + (p % e * k + q * c) * 2 / e + 1) * d + 4 * k * k
  have e0 : 0 < e := by simp [e_eq]
  have i := q_eq ▸ Nat.div_add_mod p e; have j := Nat.mod_lt p e0
  --> i : e * q + p % e = p;  j : p % e < e
  have : q ≤ k := Nat.le_of_mul_le_mul_left ω e0
  have : p % e * k ≤ d := by nlinarith
  obtain ⟨r1, r2⟩ : p % e * k + q * c + q * d = p * k ∧ p % e * k + q * c ≤ d + k * k := ⟨by nlinarith, by nlinarith⟩
  generalize p % e * k + q * c = r at *
  --> r : ℕ;  r1 : r + q * d = p * k;  r2 : r ≤ d + k * k
  --> ⊢ (q * (k * 2) + r * 2 / e) * d ≤ 2 * p * k * k ∧ 2 * p * k * k ≤ (q * (k * 2) + r * 2 / e + 1) * d + 4 * k * k
  have u := Nat.div_mul_le_self (r * 2) e; have v := Nat.lt_mul_div_succ (r * 2) e0
  --> u : r * 2 / e * e ≤ r * 2;  v : r * 2 < e * (r * 2 / e + 1)
  generalize r * 2 / e = s at *
  --> s : ℕ;  u : s * e ≤ r * 2;  v : r * 2 < e * (s + 1)
  --> ⊢ (q * (k * 2) + s) * d ≤ 2 * p * k * k ∧ 2 * p * k * k ≤ (q * (k * 2) + s + 1) * d + 4 * k * k
  have : s + 1 ≤ 4 * k := Nat.lt_of_mul_lt_mul_right (a := e) (by nlinarith)
  lin! [congr($r1 * k), congr($c1 * s), c1, Nat.mul_le_mul this c2, Nat.mul_le_mul_left k u, Nat.mul_le_mul_left k v.le, nn (c * s)]
lemma lerp_spec (a b : ℕ) (h : m ≤ 2~32) : |lerp a b m - (a + (b - a : ℝ) * m / 2~32)| ≤ 1 := by
  rw [lerp]
  --> ⊢ |↑(a / 4294967296 * (4294967296 - m) + b / 4294967296 * m + (a % 4294967296 * (4294967296 - m) + b % 4294967296 * m) / 4294967296) - (↑a + (↑b - ↑a) * ↑m / 4294967296)| ≤ 1
  lin! [congr($(Nat.div_add_mod a 2~32) * (2~32 - m)), congr($(Nat.div_add_mod b 2~32) * m), congr(a * $(Nat.sub_add_cancel h))]

/-- The packed word p bounds x, unless its radius is too big. -/
noncomputable def Up (x : ℝ) (p : ℕ) : Prop := rad p < 2~58 → x + 2~55 ≤ (p / 256 : ℕ) + rad p
variable [Fact Facts]
lemma up_pack {x : ℝ} (h : g < 2~58 → x + 2~55 ≤ v + g) : Up x (pack v g) := by
  body pack_eq; rw [Up, rad_eq]
  --> c : ℕ;  c_eq : c = hcode g % 256
  --> ⊢ EX ((if v < 72057594037927936 ∧ g ≤ EX c then v * 256 + c else 255) % 256) < 288230376151711744 → x + 36028797018963968 ≤ ↑((if v < 72057594037927936 ∧ g ≤ EX c then v * 256 + c else 255) / 256) + ↑(EX ((if v < 72057594037927936 ∧ g ≤ EX c then v * 256 + c else 255) % 256))
  split_ifs with e
  --> e : v < 72057594037927936 ∧ g ≤ EX c
  --> ⊢ EX ((v * 256 + c) % 256) < 288230376151711744 → x + 36028797018963968 ≤ ↑((v * 256 + c) / 256) + ↑(EX ((v * 256 + c) % 256))
  · rw [show (v * 256 + c) % 256 = c from ω, show (v * 256 + c) / 256 = v from ω]
    --> ⊢ EX c < 288230376151711744 → x + 36028797018963968 ≤ ↑v + ↑(EX c)
    intro; /-> a✝ : EX c < 288230376151711744 -/ lin [h ω]
  --> e : ¬(v < 72057594037927936 ∧ g ≤ EX c)
  --> ⊢ EX (255 % 256) < 288230376151711744 → x + 36028797018963968 ≤ ↑(255 / 256) + ↑(EX (255 % 256))
  · exact fun h => absurd fact4.1 (not_le.2 h)
lemma lg8_spec (p : 0 < a) (h : a ≤ 2~31) : (2 : ℝ) ^ lg8 a ≤ (a : ℝ) ^ 8 := by
  body lg8_eq
  --> s : ℕ;  s_eq : s = ge a 1024 + ge a 1048576
  --> ⊢ 2 ^ (LG (a * PW (20 - 10 * s) / 1048576) + 80 * s) ≤ ↑a ^ 8
  have : a / 2 ^ (10 * s) - 1 < 2048 ∧ 1 ≤ a / 2 ^ (10 * s) := by rw [s_eq]; unfold ge; /-> ⊢ a / 2 ^ (10 * ((if 1024 ≤ a then 1 else 0) + if 1048576 ≤ a then 1 else 0)) - 1 < 2048 ∧ 1 ≤ a / 2 ^ (10 * ((if 1024 ≤ a then 1 else 0) + if 1048576 ≤ a then 1 else 0)) -/ split_ifs <;> norm_num <;> omega
  rw [show a * PW (20 - 10 * s) / 2~20 = a / 2 ^ (10 * s) by rw [PW_eq, s_eq]; unfold ge; /-> ⊢ a * 2 ^ (20 - 10 * ((if 1024 ≤ a then 1 else 0) + if 1048576 ≤ a then 1 else 0)) / 1048576 = a / 2 ^ (10 * ((if 1024 ≤ a then 1 else 0) + if 1048576 ≤ a then 1 else 0)) -/ split_ifs <;> norm_num <;> omega]
  --> ⊢ 2 ^ (LG (a / 2 ^ (10 * s)) + 80 * s) ≤ ↑a ^ 8
  grw [pow_add, ← Nat.sub_add_cancel this.2, fact4.2 _ this.1, Nat.sub_add_cancel this.2, Nat.cast_div_le]
  --> ⊢ (↑a / ↑(2 ^ (10 * s))) ^ 8 * 2 ^ (80 * s) ≤ ↑a ^ 8
  apply le_of_eq; push_cast; field_simp; /-> ⊢ 2 ^ (80 * s) = (2 ^ (10 * s)) ^ 8 -/ ring
end Ly

end
end

section -- Ly.Chain

/-! Enclosures of the images of points. -/
noncomputable section
namespace Ly
open Finset Numerics
variable {c lo hi f lo2 hi2 f2 n w0 w1 w2 w3 last a h len k cnt : ℕ} {v : V} {x y y2 : ℝ} {CH : ℕ → ℕ}
set_option hygiene false in macro:max t:term:max "⟦⟧" : term => `($t n w0 w1 w2 w3)
set_option hygiene false in macro "WD" : term => `(wd w0 w1 w2 w3)

noncomputable def Mc (c : ℕ) : V → V := if c < 28672 then iw (c / 4096) (c % 4096) else fl (c % 4096)
lemma ex_Mc (c : ℕ) : ∃ H, Lift (Mc c) H := by unfold Mc; split_ifs; /-> h✝ : c < 28672  ⊢ ∃ H, Lift (iw (c / 4096) (c % 4096)) H -/ exacts [⟨_, lift_iw ..⟩, ex_fl _]
lemma sl_Mc (c : ℕ) : SL (Mc c) := (ex_Mc c).choose_spec.sl
@[simp] lemma nrm_unit : nrm (1, 0) = 1 ∧ nrm (0, 1) = 1 := by simp [nrm]
noncomputable def cmp (e : ℕ) (v : V) : ℝ := if e = 0 then v.1 else v.2
lemma rm_def (c q e : ℕ) : RM c q e = cmp e (Mc c ((1 - q : ℕ), q)) := by
  have (n w : ℕ) (u v : ℝ) : rinv (2 * n) w e u v = cmp e (iw n w (u, v)) := by
    induction n generalizing u v with
    --> ⊢ rinv (2 * 0) w e u v = cmp e (iw 0 w (u, v))
    | zero => simp [rinv_eq, cmp, iw]
    | succ n i =>
      --> i : ∀ (u v : ℝ), rinv (2 * n) w e u v = cmp e (iw n w (u, v))
      --> ⊢ rinv (2 * (n + 1)) w e u v = cmp e (iw (n + 1) w (u, v))
      rw [rinv_eq, if_neg ω, rinv_eq, if_neg ω, add_comm n, iw_add, add_comm 1]
      --> ⊢ rinv (2 * (n + 1) - 1 - 1) w e (coef (w / 2 ^ (2 * (n + 1) - 1)) * v - u) (coef (w / 2 ^ (2 * (n + 1) - 1 - 1)) * (coef (w / 2 ^ (2 * (n + 1) - 1)) * v - u) - v) = cmp e (iw n w (iw 1 (w / 4 ^ n) (u, v)))
      simp [mul_add, i, iw, il, cf, coef_eq, pow_succ, pow_mul, Nat.div_div_eq_div_mul]
  rw [RM_eq, Mc, this]; split_ifs
  --> h✝ : c < 28672
  --> ⊢ cmp e (iw (c / 4096) (c % 4096) (↑(1 - q), ↑q)) = cmp e (iw (c / 4096) (c % 4096) (↑(1 - q), ↑q))
  · rfl
  --> h✝ : ¬c < 28672  ⊢ rfwd 2 (c % 4096) e ↑(1 - q) ↑q = cmp e (fl (c % 4096) (↑(1 - q), ↑q))
  · simp [rfwd_eq, cmp, fl, cf, coef_eq]
lemma Mc_def (c : ℕ) (v : V) : Mc c v = (RM c 0 0 * v.1 + RM c 1 0 * v.2, RM c 0 1 * v.1 + RM c 1 1 * v.2) := by
  rw [(sl_Mc c).linear]; /-> ⊢ v.1 • Mc c (1, 0) + v.2 • Mc c (0, 1) = (RM c 0 0 * v.1 + RM c 1 0 * v.2, RM c 0 1 * v.1 + RM c 1 1 * v.2) -/ ext <;> simp [rm_def, cmp, mul_comm]
lemma nrm_Mc (h : ∀ e < 2, |RM c e 0| + |RM c e 1| ≤ x) (v : V) : nrm (Mc c v) ≤ x * nrm v := by
  simp only [nrm, Mc_def]; grw [abs_add_le, abs_add_le]; simp only [abs_mul]
  --> ⊢ |RM c 0 0| * |v.1| + |RM c 1 0| * |v.2| + (|RM c 0 1| * |v.1| + |RM c 1 1| * |v.2|) ≤ x * (|v.1| + |v.2|)
  linarith [mm (h 0 ω) (abs_nonneg v.1), mm (h 1 ω) (abs_nonneg v.2)]
lemma mix_spec (a b : ℕ) {t : ℕ} (h : t ≤ 2~61) : |a * (2~61 - t : ℝ) / 2~30 + b * t / 2~30 - mix a b t| ≤ 1 := by
  rw [mix]
  --> ⊢ |… - ↑(a * ((2305843009213693952 - t) / 1073741824) + b * (t / 1073741824) + (a * ((2305843009213693952 - t) % 1073741824) + b * (t % 1073741824)) / 1073741824)| ≤ 1
  lin! [congr(a * $(Nat.div_add_mod (2~61 - t) 2~30)), congr(b * $(Nat.div_add_mod t 2~30)), congr(a * $(Nat.sub_add_cancel h))]
lemma vec_quarter {q : ℕ} (h : q < 4) (l : 0 ≤ x) (r : x ≤ 2~61) : vec (x + q * 2~61) = rot^[q] (2~61 - x, x) := by
  clear h; induction q <;> simp [add_mul, ← add_assoc, vec_rot, vec_one l r, -Function.iterate_succ, Function.iterate_succ_apply', *]

variable [Fact Facts]
noncomputable def Code (c : ℕ) : Prop := c < 32768 ∧ c / 4096 ≠ 6
noncomputable def Aim (v : V) (up t : ℕ) : Prop := ∃ (y : ℝ) (s r : ℕ), Dir v y ∧ |y - s| ≤ r ∧ r ≤ 2~50 ∧ t = (s + if up = 0 then 2~63 - r else r) % 2~63
lemma aim_spec {U W : V} {u v : ℕ} (hU : U = x • W) (x0 : 0 < x) (E : |U.1 - (u - 2~62)| ≤ n ∧ |U.2 - (v - 2~62)| ≤ n) (nU : 0 < n ∧ 16386 * n ≤ nrm U ∧ adiff u 2~62 + adiff v 2~62 ≤ 2~62) (up : ℕ) : Aim W up (aim u v n up) := by
  body aim_eq
  --> au m z s y r : ℕ;  au_eq : au = adiff u 4611686018427387904
  --> m_eq : m = au + adiff v 4611686018427387904;  z_eq : z = 4611686018427387904 / m
  --> s_eq : s = ldiv (au * z) (m * z) 1073741824 2
  --> y_eq : y = sadd (6917529027641081856 - 4611686018427387904 * ge v 4611686018427387904) s (ge u 4611686018427387904 + ge v 4611686018427387904)
  --> r_eq : r = (z + 1) * (9 * n) / 16 + 4
  --> ⊢ Aim W up ((y + if up = 0 then 9223372036854775808 - r else r) % 9223372036854775808)
  have nm : nrm (u - 2~62, v - 2~62) = m := by simp [nrm, m_eq, au_eq, Tac.fact.adiff]
  have mb : 0 < n ∧ 2~14 * n ≤ m ∧ m ≤ 2~62 := by
    simp only [nrm] at nm nU; /-> nU : 0 < n ∧ 16386 * ↑n ≤ |U.1| + |U.2| ∧ …;  nm : |↑u - 4611686018427387904| + |↑v - 4611686018427387904| = ↑m -/ lin! [nm, nU, E, abs_abs_sub_abs_le U.1 (u - 2~62), abs_abs_sub_abs_le U.2 (v - 2~62)]
  obtain ⟨m0, n0, U0⟩ : (0 : ℝ) < m ∧ (0 : ℝ) < n ∧ 0 < nrm U := λ[mb, nU]
  have mz : 2~61 ≤ m * z ∧ 2~62 ≤ m * z + m ∧ z * n ≤ 2~48 := by
    have := Nat.div_pos mb.2.2 λ[mb]; have t := Nat.mod_lt 2~62 (y := m) λ[mb]
    --> this : 0 < 4611686018427387904 / m;  t : 4611686018427387904 % m < m
    rw [z_eq]; /-> ⊢ 2305843009213693952 ≤ m * (4611686018427387904 / m) ∧ 4611686018427387904 ≤ m * (4611686018427387904 / m) + m ∧ 4611686018427387904 / m * n ≤ 281474976710656 -/ lin! [mm (cle this) m0.le, t, mm (cle mb.2.1) (nn (2~62 / m))]
  have d := dir_pos U0; have i := inv_pos.2 n0
  --> d : Dir U (pos U);  i : 0 < (↑n)⁻¹
  have K {a b : ℝ} (h : |a - b| ≤ n) : |(n : ℝ)⁻¹ * a - (n : ℝ)⁻¹ * b| ≤ 1 := by grw [← mul_sub, amul (ab i.le) h, inv_mul_le_one]
  have N := @nrm_smul (n : ℝ)⁻¹ (u - 2~62, v - 2~62); rw [nm, abs_of_pos i] at N
  --> N : nrm ((↑n)⁻¹ • (↑u - 4611686018427387904, ↑v - 4611686018427387904)) = (↑n)⁻¹ * ↑m
  obtain ⟨k, near⟩ := (d.smul i).near ((dir_pos (nm ▸ m0)).smul i) (K E.1) (K E.2) (by rw [N, le_inv_mul_iff₀ n0]; /-> ⊢ ↑n * 16384 ≤ ↑m -/ lin! [mb])
  --> k : ℤ
  --> near : |pos (↑u - 4611686018427387904, ↑v - 4611686018427387904) + ↑k * 9223372036854775808 - pos U| * nrm ((↑n)⁻¹ • (↑u - 4611686018427387904, ↑v - 4611686018427387904)) ≤ 1.1 * 2305843009213693952
  have au_le : au ≤ m := by lin! [m_eq]
  have L : s ≤ 2~61 * au / (m : ℝ) ∧ 2~61 * au / (m : ℝ) ≤ s + 3 ∧ 2~61 * au / (m : ℝ) ≤ 2~61 := by
    have L := s_eq ▸ ldiv_spec (Nat.mul_le_mul_right z au_le) (k := 2~30) (by lin! [mz]) (by simp)
    --> L : s * (m * z) ≤ 2 * (au * z) * 1073741824 * 1073741824 ∧ 2 * (au * z) * 1073741824 * 1073741824 ≤ (s + 1) * (m * z) + 4 * 1073741824 * 1073741824
    have z0 : (0 : ℝ) < z := pos_of_mul_pos_right (by lin! [mz]) m0.le
    field_simp; /-> ⊢ ↑s * ↑m ≤ 2305843009213693952 * ↑au ∧ 2305843009213693952 * ↑au ≤ ↑m * (↑s + 3) ∧ ↑au ≤ ↑m -/ refine ⟨?_, ?_, cle au_le⟩ <;> refine le_of_mul_le_mul_right ?_ z0 <;> lin! [L, mz]
  have Y : |y - pos (u - 2~62, v - 2~62)| ≤ 3 := by
    rw [pos, nm, y_eq, sadd_def, sn_add, max_eq_left, show (u - 2~62 : ℝ) = -sn (ge u 2~62) * au by simp [au_eq, sn_ge]]
    all_goals unfold ge; simp only [sub_nonneg, Nat.ofNat_le_cast]; split_ifs <;> norm_num [neg_div] <;> lin! [L]
  refine ⟨_, y, r, .shift (y := pos U) (by simpa [hU, x0.ne'] using d.smul (inv_pos.2 x0)) (-k), ?_, λ[r_eq, mz, mb], rfl⟩
  --> ⊢ |pos U + ↑(-k) * 9223372036854775808 - ↑y| ≤ ↑r
  rw [N, mul_left_comm, inv_mul_le_iff₀ n0] at near
  --> near : … * ↑m ≤ ↑n * (1.1 * 2305843009213693952)
  have := le_of_mul_le_mul_right (near.trans (c := (0.55 : ℝ) * (z + 1) * n * m) λ[mm (cle mz.2.1) (nn n)]) m0
  --> this : |pos (↑u - 4611686018427387904, ↑v - 4611686018427387904) + ↑k * 9223372036854775808 - pos U| ≤ 0.55 * (↑z + 1) * ↑n
  push_cast; /-> ⊢ |pos U + -↑k * 9223372036854775808 - ↑y| ≤ ↑r -/ lin! [this, Y, r_eq]
lemma step_spec (o : Code c) {x : ℕ} (l : x < 2~63) (up : ℕ) : Aim (Mc c (vec x)) up (step c x up) := by
  body step_eq
  --> j c1 c0 u v : ℕ;  j_eq : j = 5 * c + x / 2305843009213693952;  c1_eq : c1 = MT (j + 1)
  --> c0_eq : c0 = MT j;  u_eq : u = mix (c0 / 4294967296) (c1 / 4294967296) (x % 2305843009213693952)
  --> v_eq : v = mix (c0 % 4294967296) (c1 % 4294967296) (x % 2305843009213693952)
  --> ⊢ Aim (Mc c (vec ↑x)) up (aim u v 1 up)
  have F (q) (a : q < 5) (e) (b : e < 2) := (fact2 c o.1 q a e b).resolve_right o.2
  --> F : ∀ q < 5, ∀ e < 2, 4096 ≤ MS c ∧ half (MT (5 * c + q)) e = 2147483648 + (if q % 4 < 2 then 1 else -1) * ↑(MS c) * RM c (q % 2) e ∧ ↑(MS c) * (|RM c e 0| + |RM c e 1|) < 2147483647
  have s0 := cle (F 0 ω 0 ω).1
  --> s0 : ↑4096 ≤ ↑(MS c)
  have s1 : (0 : ℝ) < MS c := by lin! [s0]
  have N := nrm_Mc (x := (2~31 - 1) / MS c) (c := c) fun e b => by rw [le_div_iff₀ s1]; /-> e : ℕ;  b : e < 2  ⊢ (|RM c e 0| + |RM c e 1|) * ↑(MS c) ≤ 2147483648 - 1 -/ lin! [F 0 ω e b]
  --> N : ∀ (v : V), nrm (Mc c v) ≤ (2147483648 - 1) / ↑(MS c) * nrm v
  obtain ⟨U, hU⟩ : ∃ U, U = (MS c / 2~30 : ℝ) • Mc c (vec x) := ⟨_, rfl⟩
  have E : |U.1 - (u - 2~62)| ≤ 1 ∧ |U.2 - (v - 2~62)| ≤ 1 := by
    have t : x % 2~61 ≤ 2~61 := (Nat.mod_lt _ (by simp)).le
    have q : x / 2~61 < 4 := Nat.div_lt_of_lt_mul l
    have a := u_eq ▸ mix_spec _ _ t; have b := v_eq ▸ mix_spec _ _ t
    --> a : |↑(c0 / 4294967296) * (2305843009213693952 - ↑(x % 2305843009213693952)) / 1073741824 + ↑(c1 / 4294967296) * ↑(x % 2305843009213693952) / 1073741824 - ↑u| ≤ 1
    --> b : |↑(c0 % 4294967296) * (2305843009213693952 - ↑(x % 2305843009213693952)) / 1073741824 + ↑(c1 % 4294967296) * ↑(x % 2305843009213693952) / 1073741824 - ↑v| ≤ 1
    have F0 (q a) := (F q a 0 two_pos).2.1; have F1 (q a) := (F q a 1 one_lt_two).2.1
    --> F0 : ∀ q < 5, half (MT (5 * c + q)) 0 = 2147483648 + (if q % 4 < 2 then 1 else -1) * ↑(MS c) * RM c (q % 2) 0
    --> F1 : ∀ q < 5, half (MT (5 * c + q)) 1 = 2147483648 + (if q % 4 < 2 then 1 else -1) * ↑(MS c) * RM c (q % 2) 1
    simp only [half_eq, if_true, one_ne_zero, if_false] at F0 F1
    --> F0 : ∀ q < 5, ↑(MT (5 * c + q) / 4294967296) = …;  F1 : ∀ q < 5, ↑(MT (5 * c + q) % 4294967296) = …
    simp only [c0_eq, c1_eq, j_eq, add_assoc, F0 _ q.step, F1 _ q.step, F0 _ (Nat.succ_lt_succ q), F1 _ (Nat.succ_lt_succ q)] at a b
    --> a : |(2147483648 + (if x / 2305843009213693952 % 4 < 2 then 1 else -1) * ↑(MS c) * RM c (x / 2305843009213693952 % 2) 0) * … / 1073741824 + (2147483648 + (if (x / 2305843009213693952).succ % 4 < 2 then 1 else -1) * ↑(MS c) * RM c ((x / 2305843009213693952).succ % 2) 0) * ↑(x % 2305843009213693952) / 1073741824 - ↑u| ≤ 1
    --> b : |(2147483648 + (if x / 2305843009213693952 % 4 < 2 then 1 else -1) * ↑(MS c) * RM c (x / 2305843009213693952 % 2) 1) * … / 1073741824 + (2147483648 + (if (x / 2305843009213693952).succ % 4 < 2 then 1 else -1) * ↑(MS c) * RM c ((x / 2305843009213693952).succ % 2) 1) * ↑(x % 2305843009213693952) / 1073741824 - ↑v| ≤ 1
    rw [hU, Mc_def, show (x : ℝ) = (x % 2~61 : ℕ) + (x / 2~61 : ℕ) * 2~61 by lin! [], vec_quarter q (nn _) (by lin! [])]
    generalize x / 2~61 = k, x % 2~61 = t at a b q
    --> k t : ℕ
    --> a : |(2147483648 + (if k % 4 < 2 then 1 else -1) * ↑(MS c) * RM c (k % 2) 0) * (2305843009213693952 - ↑t) / 1073741824 + (2147483648 + (if k.succ % 4 < 2 then 1 else -1) * ↑(MS c) * RM c (k.succ % 2) 0) * ↑t / 1073741824 - ↑u| ≤ 1
    --> b : |(2147483648 + (if k % 4 < 2 then 1 else -1) * ↑(MS c) * RM c (k % 2) 1) * (2305843009213693952 - ↑t) / 1073741824 + (2147483648 + (if k.succ % 4 < 2 then 1 else -1) * ↑(MS c) * RM c (k.succ % 2) 1) * ↑t / 1073741824 - ↑v| ≤ 1
    --> q : k < 4  ⊢ (long)
    interval_cases k <;> norm_num [rot] at a b ⊢ <;> lin! [a, b]
  have nU : 2~22 ≤ nrm U ∧ nrm U ≤ 2~62 - 2~31 := by
    have a := (sl_Mc c).le (vec x); have b := N (vec x); have := nrm_nonneg (Mc c (vec x))
    --> a : nrm (vec ↑x) ≤ nrm (Mc c (vec ↑x)) * (nrm (Mc c (1, 0)) + nrm (Mc c (0, 1)))
    --> b : nrm (Mc c (vec ↑x)) ≤ (2147483648 - 1) / ↑(MS c) * nrm (vec ↑x);  this : 0 ≤ nrm (Mc c (vec ↑x))
    grw [N (1, 0), N (0, 1)] at a
    --> a : nrm (vec ↑x) ≤ nrm (Mc c (vec ↑x)) * ((2147483648 - 1) / ↑(MS c) * nrm (1, 0) + (2147483648 - 1) / ↑(MS c) * nrm (0, 1))
    rw [hU, nrm_smul, abs_of_pos (by positivity)]
    --> ⊢ 4194304 ≤ ↑(MS c) / 1073741824 * nrm (Mc c (vec ↑x)) ∧ ↑(MS c) / 1073741824 * nrm (Mc c (vec ↑x)) ≤ 4611686018427387904 - 2147483648
    simp [nrm_vec] at a b
    --> a : 2305843009213693952 ≤ nrm (Mc c (vec ↑x)) * ((2147483648 - 1) / ↑(MS c) + (2147483648 - 1) / ↑(MS c))
    --> b : nrm (Mc c (vec ↑x)) ≤ (2147483648 - 1) / ↑(MS c) * 2305843009213693952
    field_simp at a b
    --> a : 2305843009213693952 * ↑(MS c) ≤ nrm (Mc c (vec ↑x)) * (2147483648 - 1) * (1 + 1)
    --> b : nrm (Mc c (vec ↑x)) * ↑(MS c) ≤ 2305843009213693952 * (2147483648 - 1)
    lin! [a, b, mm s0 s0, mm s1.le a, s0]
  exact aim_spec hU (by positivity) λ[E] ⟨one_pos, λ[nU], λ[nrm.eq_1 U, nU, E, abs_abs_sub_abs_le U.1 (u - 2~62), abs_abs_sub_abs_le U.2 (v - 2~62)]⟩ up

noncomputable def Enc (v : V) (lo hi : ℕ) : Prop := lo < 2~63 ∧ hi < 2~63 ∧ ∃ y, Dir v y ∧ lo ≤ y ∧ y ≤ lo + arc lo hi
lemma Lift.enc {M H} {u t : ℕ} (L : Lift M H) (A : Aim (M (vec x)) 0 u) (B : Aim (M (vec y2)) 1 t) (d : Dir v y) (w : x ≤ y ∧ y ≤ y2 ∧ y2 ≤ x + 2~62) : Enc (M v) u t := by
  obtain ⟨y0, s0, r0, d0, a0, b0, e0⟩ := A
  --> y0 : ℝ;  s0 r0 : ℕ;  d0 : Dir (M (vec x)) y0;  a0 : |y0 - ↑s0| ≤ ↑r0;  b0 : r0 ≤ 1125899906842624
  --> e0 : u = (s0 + if 0 = 0 then 9223372036854775808 - r0 else r0) % 9223372036854775808
  obtain ⟨y1, s1, r1, d1, a1, b1, e1⟩ := B
  --> y1 : ℝ;  s1 r1 : ℕ;  d1 : Dir (M (vec y2)) y1;  a1 : |y1 - ↑s1| ≤ ↑r1;  b1 : r1 ≤ 1125899906842624
  --> e1 : t = (s1 + if 1 = 0 then 9223372036854775808 - r1 else r1) % 9223372036854775808
  obtain ⟨i, p⟩ := (L.img _).unique d0; obtain ⟨j, q⟩ := (L.img _).unique d1
  --> i : ℤ;  p : H x = y0 + ↑i * 9223372036854775808;  j : ℤ;  q : H y2 = y1 + ↑j * 9223372036854775808
  have a := L.mono w.1; have b := L.mono w.2.1; have m := L.per x ▸ L.mono w.2.2
  --> a : H x ≤ H y;  b : H y ≤ H y2;  m : H y2 ≤ H x + 4611686018427387904
  have : s0 - r0 + i * 2~63 ≤ s1 + r1 + j * 2~63 ∧ s1 + r1 + j * 2~63 < s0 - r0 + i * 2~63 + 2~63 := by rify; /-> ⊢ ↑s0 - ↑r0 + ↑i * 9223372036854775808 ≤ ↑s1 + ↑r1 + ↑j * 9223372036854775808 ∧ ↑s1 + ↑r1 + ↑j * 9223372036854775808 < ↑s0 - ↑r0 + ↑i * 9223372036854775808 + 9223372036854775808 -/ lin
  simp only [if_true, one_ne_zero, if_false] at e0 e1
  --> e0 : u = (s0 + (9223372036854775808 - r0)) % 9223372036854775808
  --> e1 : t = (s1 + r1) % 9223372036854775808
  obtain ⟨k, e⟩ : ∃ k : ℤ, u = s0 - r0 + i * 2~63 + k * 2~63 ∧ u + arc u t = s1 + r1 + j * 2~63 + k * 2~63 := ⟨-((s0 - r0) / 2~63) - i, by unfold arc; /-> ⊢ ↑u = ↑s0 - ↑r0 + i * 9223372036854775808 + (-((↑s0 - ↑r0) / 9223372036854775808) - i) * 9223372036854775808 ∧ ↑u + ↑((9223372036854775808 + t - u) % 9223372036854775808) = ↑s1 + ↑r1 + j * 9223372036854775808 + (-((↑s0 - ↑r0) / 9223372036854775808) - i) * 9223372036854775808 -/ omega⟩
  refine ⟨ω, ω, _, (L.dir d).shift k, ?_⟩
  --> ⊢ ↑u ≤ H y + ↑k * 9223372036854775808 ∧ H y + ↑k * 9223372036854775808 ≤ ↑u + ↑(arc u t)
  rify at e; /-> e : ↑u = ↑s0 - ↑r0 + ↑i * 9223372036854775808 + ↑k * 9223372036854775808 ∧ ↑u + ↑(arc u t) = ↑s1 + ↑r1 + ↑j * 9223372036854775808 + ↑k * 9223372036854775808 -/ lin! [e, a, b, p, q, a0, a1]
lemma Enc.step (e : Enc v lo hi) (w : arc lo hi < 2~60) (o : Code c) : Enc (Mc c v) (step c lo 0) (step c hi 1) := by
  obtain ⟨l, h, y, d, a⟩ := e
  --> l : lo < 9223372036854775808;  h : hi < 9223372036854775808;  y : ℝ;  d : Dir v y
  --> a : ↑lo ≤ y ∧ y ≤ ↑lo + ↑(arc lo hi)
  have B := step_spec o h 1
  --> B : Aim (Mc c (vec ↑hi)) 1 (Numerics.step c hi 1)
  rw [← vec_per _ (1 - ((2~63 + hi - lo) / 2~63 : ℕ)), show (hi + _ : ℝ) = lo + arc lo hi by rw [arc, Int.cast_sub, Int.cast_natCast, Int.cast_one]; lin! []] at B
  --> B : Aim (Mc c (vec (↑lo + ↑(arc lo hi)))) 1 (Numerics.step c hi 1)
  exact (ex_Mc c).choose_spec.enc (step_spec o l 0) B d λ[a, w]

noncomputable def wd (w0 w1 w2 w3 : ℕ) : ℕ := w0 % 2~60 + 2~60 * (w1 % 2~60 + 2~60 * (w2 % 2~60 + 2~60 * (w3 % 2~60)))
noncomputable def suffix (b n w j : ℕ) : V → V := iw (n - b * j) (w / 4 ^ (b * j))
lemma suffix_succ {b : ℕ} (h : b ≤ 6) (n w j : ℕ) (v : V) : suffix b n w j v = Mc (4096 * min (n - b * j) b + w / 4 ^ (b * j) % 4 ^ b) (suffix b n w (j + 1) v) := by
  have : _ < 4096 := (Nat.mod_lt (w / 4 ^ (b * j)) (by positivity)).trans_le (Nat.pow_le_pow_right four_pos h)
  --> this : w / 4 ^ (b * j) % 4 ^ b < 4096
  rw [Mc, if_pos ω, Nat.mul_add_mod, Nat.mul_add_div ω, Nat.mod_eq_of_lt this, Nat.div_eq_of_lt this, iw_mod _ _ (pow_dvd_pow _ ω), suffix, suffix]
  --> ⊢ iw (n - b * j) (w / 4 ^ (b * j)) v = iw (min (n - b * j) b + 0) (w / 4 ^ (b * j)) (iw (n - b * (j + 1)) (w / 4 ^ (b * (j + 1))) v)
  rcases le_total (n - b * j) b with l | l
  --> l : n - b * j ≤ b
  · simp [l, show n - b * (j + 1) = 0 by grind, iw]
  --> l : b ≤ n - b * j
  · rw [min_eq_right l, mul_add_one, pow_add, ← Nat.div_div_eq_div_mul, add_zero, ← iw_add]; congr 1; /-> ⊢ n - b * j = n - (b * j + b) + b -/ omega
lemma wd_digit {i b : ℕ} (h : i % 30 + b ≤ 30) (l : i < 120) : WD / 4 ^ i % 4 ^ b = limb (i / 30) w0 w1 w2 w3 / 4 ^ (i % 30) % 4 ^ b := by
  have : WD / 4 ^ (30 * (i / 30)) ≡ limb (i / 30) w0 w1 w2 w3 [MOD 4 ^ 30] := by
    have : i / 30 < 4 := ω
    interval_cases i / 30 <;> norm_num [wd, limb, Nat.ModEq] <;> omega
  nth_rw 1 [← Nat.div_add_mod i 30, pow_add, ← Nat.div_div_eq_div_mul, ← Nat.mod_mul_right_div_self, this.of_dvd (pow_add 4 _ _ ▸ pow_dvd_pow _ h), Nat.mod_mul_right_div_self]
lemma digit_spec (l : n ≤ 120) {j : ℕ} (h : j < (n + 4) / 5) (v : V) : Code (digit j)⟦⟧ ∧ suffix 5 n WD j v = Mc (digit j)⟦⟧ (suffix 5 n WD (j + 1) v) := by
  rw [suffix_succ ω, digit_eq, wd_digit ω ω, PW_eq, show j % 6 * 10 = 2 * (5 * j % 30) from ω, pow_mul, show 5 * j / 30 = j / 6 from ω]
  --> ⊢ Code (4096 * min (n - 5 * j) 5 + limb (j / 6) w0 w1 w2 w3 / (2 ^ 2) ^ (5 * j % 30) % 1024) ∧ Mc (4096 * min (n - 5 * j) 5 + limb (j / 6) w0 w1 w2 w3 / 4 ^ (5 * j % 30) % 4 ^ 5) … = Mc (4096 * min (n - 5 * j) 5 + limb (j / 6) w0 w1 w2 w3 / (2 ^ 2) ^ (5 * j % 30) % 1024) (suffix 5 n (wd w0 w1 w2 w3) (j + 1) v)
  exact ⟨⟨ω, ω⟩, rfl⟩
lemma suffix_top (w : ℕ) : suffix 5 n w ((n + 4) / 5) v = v := by rw [suffix, Nat.sub_eq_zero_of_le ω, iw]
noncomputable def fam (last f : ℕ) : ℕ := if f = 0 then 0 else last + (f - 1)
lemma wide_spec (h : wide CH cnt 2~60 = 0) : ∀ p < cnt, arc (CH (2 * p)) (CH (2 * p + 1)) < 2~60 := by simpa [wide] using h
lemma chain_spec (E : ∀ i, CH i = (chain (before CH i) i (2 * k))⟦⟧ last a h len) (l : n ≤ 120) (r e : ℕ) (ek : e < k ∧ k < 4 ∧ len < 2~63)
    (w : ∀ p < r * k, arc (CH (2 * p)) (CH (2 * p + 1)) < 2~60) (o : Code (fam last (r - (n + 4) / 5))) (m : a + e * h ≤ x ∧ x ≤ a + e * h + len) :
    Enc (Mc (fam last (r - (n + 4) / 5)) (suffix 5 n WD ((n + 4) / 5 - r) (vec x))) (CH (2 * (r * k + e))) (CH (2 * (r * k + e) + 1)) := by
  induction r using Nat.strong_induction_on with | _ r I =>
  --> I : ∀ m < r, (∀ p < m * k, arc (CH (2 * p)) (CH (2 * p + 1)) < 1152921504606846976) → Code (fam last (m - (n + 4) / 5)) → Enc (Mc (fam last (m - (n + 4) / 5)) (suffix 5 n (wd w0 w1 w2 w3) ((n + 4) / 5 - m) (vec x))) (CH (2 * (m * k + e))) (CH (2 * (m * k + e) + 1))
  have (u : ℕ) (h : u < 2) : (2 * (r * k + e) + u) / (2 * k) = r ∧ (2 * (r * k + e) + u) % (2 * k) = 2 * e + u := (Nat.div_mod_unique ω).2 ⟨by ring, ω⟩
  have z := this 0 ω
  --> z : (2 * (r * k + e) + 0) / (2 * k) = r ∧ (2 * (r * k + e) + 0) % (2 * k) = 2 * e + 0
  have i (v : V) : Mc (fam last 0) v = v := by simp [Mc, fam, iw]
  rw [E, E]; simp only [add_zero] at z; simp only [chain, this 1 ω, z, Nat.mul_mod_right, Nat.mul_add_mod, Nat.mul_add_div two_pos]
  --> z : 2 * (r * k + e) / (2 * k) = r ∧ 2 * (r * k + e) % (2 * k) = 2 * e  ⊢ (long)
  clear this z E
  obtain rfl | p := r.eq_zero_or_pos
  --> I : ∀ m < 0, (∀ p < m * k, arc (CH (2 * p)) (CH (2 * p + 1)) < 1152921504606846976) → Code (fam last (m - (n + 4) / 5)) → Enc (Mc (fam last (m - (n + 4) / 5)) (suffix 5 n (wd w0 w1 w2 w3) ((n + 4) / 5 - m) (vec x))) (CH (2 * (m * k + e))) (CH (2 * (m * k + e) + 1))
  --> w : ∀ p < 0 * k, arc (CH (2 * p)) (CH (2 * p + 1)) < 1152921504606846976
  --> o : Code (fam last (0 - (n + 4) / 5))  ⊢ (long)
  · simp [suffix_top, i]
    --> ⊢ Enc (vec x) ((a + e * h) % 9223372036854775808) ((a + e * h + len) % 9223372036854775808)
    refine ⟨ω, ω, _, (dir_vec x).shift (-((a + e * h) / 2~63 : ℕ)), ?_⟩
    --> ⊢ ↑((a + e * h) % 9223372036854775808) ≤ x + ↑(-↑((a + e * h) / 9223372036854775808)) * 9223372036854775808 ∧ x + ↑(-↑((a + e * h) / 9223372036854775808)) * 9223372036854775808 ≤ ↑((a + e * h) % 9223372036854775808) + ↑(arc ((a + e * h) % 9223372036854775808) …)
    rw [show arc _ _ = len by unfold arc; omega, Int.cast_neg, Int.cast_natCast]; /-> ⊢ … ≤ x + -… * 9223372036854775808 ∧ x + -… * 9223372036854775808 ≤ … + ↑len -/ lin! [m]
  --> p : r > 0  ⊢ (long)
  obtain ⟨s, t⟩ : ∃ s, min (r - 1) ((n + 4) / 5) = s := ⟨_, rfl⟩
  have : s * k + k ≤ r * k := by nlinarith [show s < r from ω]
  have z : s - (n + 4) / 5 = 0 := ω
  have J {c} := (I s ω (fun p _ => w p ω) (by simp [z, fam, Code])).step (c := c) (w _ ω)
  --> J : ∀ {c : ℕ}, Code c → Enc (Mc c (Mc (fam last (s - (n + 4) / 5)) (suffix 5 n (wd w0 w1 w2 w3) ((n + 4) / 5 - s) (vec x)))) (step c (CH (2 * (s * k + e))) 0) (step c (CH (2 * (s * k + e) + 1)) 1)
  --> ⊢ (long)
  rw [z, i] at J
  --> J : ∀ {c : ℕ}, Code c → Enc (Mc c …) (step c (CH (2 * (s * k + e))) 0) …  ⊢ (long)
  rw [if_neg p.ne', if_neg p.ne', t, ← add_assoc, show s * (2 * k) + 2 * e = 2 * (s * k + e) by ring, before_eq ω, before_eq ω]
  --> ⊢ Enc … (step (if r ≤ (n + 4) / 5 then digit ((n + 4) / 5 - r) n w0 w1 w2 w3 else last + (r - (n + 4) / 5 - 1)) (CH (2 * (s * k + e))) 0) (step (if r ≤ (n + 4) / 5 then digit ((n + 4) / 5 - r) n w0 w1 w2 w3 else last + (r - (n + 4) / 5 - 1)) (CH (2 * (s * k + e) + 1)) (1 % 2))
  split_ifs
  --> h✝ : r ≤ (n + 4) / 5
  --> ⊢ Enc … (step (digit ((n + 4) / 5 - r) n w0 w1 w2 w3) (CH (2 * (s * k + e))) 0) (step (digit ((n + 4) / 5 - r) n w0 w1 w2 w3) (CH (2 * (s * k + e) + 1)) (1 % 2))
  · have d := digit_spec (w0 := w0) (w1 := w1) (w2 := w2) (w3 := w3) l (j := (n + 4) / 5 - r) ω (vec x)
    --> d : Code (digit ((n + 4) / 5 - r) n w0 w1 w2 w3) ∧ suffix 5 n (wd w0 w1 w2 w3) ((n + 4) / 5 - r) (vec x) = Mc (digit ((n + 4) / 5 - r) n w0 w1 w2 w3) (suffix 5 n (wd w0 w1 w2 w3) ((n + 4) / 5 - r + 1) (vec x))
    rw [Nat.sub_eq_zero_of_le ‹_›, i, d.2]; convert J d.1 using 3; /-> ⊢ (n + 4) / 5 - r + 1 = (n + 4) / 5 - s -/ omega
  --> h✝ : ¬r ≤ (n + 4) / 5
  --> ⊢ Enc … (step (last + (r - (n + 4) / 5 - 1)) (CH (2 * (s * k + e))) 0) (step (last + (r - (n + 4) / 5 - 1)) (CH (2 * (s * k + e) + 1)) (1 % 2))
  · rw [fam, if_neg ω] at o ⊢; convert J o using 3; /-> o : Code (last + (r - (n + 4) / 5 - 1))  ⊢ (n + 4) / 5 - r = (n + 4) / 5 - s -/ omega

lemma rimage_spec (l : n ≤ 120) (want : ℕ) (m : a ≤ 2~62) (e : v = Mc last (iw n WD (vec a))) :
    rimage⟦⟧ last want a = if want = 2 then nrm v else |if want = 0 then v.2 else v.1| / nrm v := by
  have (j : ℕ) (h : j ≤ (n + 4) / 5) : (rpos (j + 1))⟦⟧ last want (suffix 5 n WD j (vec a)).1 (suffix 5 n WD j (vec a)).2 = (rpos 0)⟦⟧ last want v.1 v.2 := by
    induction j with rewrite [rpos_eq]
    --> h : 0 ≤ (n + 4) / 5  ⊢ (long)
    | zero => simp [e, suffix, Mc_def]
    --> i : j ≤ (n + 4) / 5 → rpos (j + 1) n w0 w1 w2 w3 last want (suffix 5 n (wd w0 w1 w2 w3) j (vec ↑a)).1 (suffix 5 n (wd w0 w1 w2 w3) j (vec ↑a)).2 = rpos 0 n w0 w1 w2 w3 last want v.1 v.2
    --> h : j + 1 ≤ (n + 4) / 5  ⊢ (long)
    | succ j i => rw [← i ω, (digit_spec l h _).2, Mc_def]; simp
  have := this _ le_rfl
  --> this : rpos ((n + 4) / 5 + 1) n w0 w1 w2 w3 last want (suffix 5 n (wd w0 w1 w2 w3) ((n + 4) / 5) (vec ↑a)).1 (suffix 5 n (wd w0 w1 w2 w3) ((n + 4) / 5) (vec ↑a)).2 = …
  rw [suffix_top, vec_eq (nn _) λ', rpos_eq 0] at this
  simpa [rimage_eq, m, nrm] using this
lemma gauge_spec (m : a ≤ 2~62) : rimage 0 0 0 0 0 c 2 a = 2~61 * Gn (Mc c) a := by
  rw [rimage_spec ω _ m rfl]; simp [iw, Gn]; /-> ⊢ nrm (Mc c (vec ↑a)) = 2305843009213693952 * (nrm (Mc c (vec ↑a)) / 2305843009213693952) -/ ring

noncomputable def At (y : ℝ) (lo hi f : ℕ) : Prop := lo < 2~63 ∧ arc lo hi < 2~60 ∧ lo ≤ y ∧ y ≤ lo + arc lo hi ∧ (f = 0 ∨ |65536 * (y - lo) - f| ≤ 1)
noncomputable def Pt (v : V) (lo hi f : ℕ) : Prop := ∃ y, Dir v y ∧ At y lo hi f
lemma Enc.pt (e : Enc v lo hi) (w : arc lo hi < 2~60) (l : n ≤ 120) {p prec : ℕ} (m : a + p % 3 * h ≤ 2~62)
    (ev : v = Mc (fam last (p / 3)) (iw n WD (vec (a + p % 3 * h : ℕ)))) : Pt v lo hi ((fine lo hi p prec)⟦⟧ last a h) := by
  obtain ⟨s, -, x, d, i, j⟩ := e
  --> s : lo < 9223372036854775808;  x : ℝ;  d : Dir v x;  i : ↑lo ≤ x;  j : x ≤ ↑lo + ↑(arc lo hi)
  refine ⟨x, d, s, w, i, j, or_iff_not_imp_left.2 fun z => ?_⟩
  --> z : ¬fine lo hi p prec n w0 w1 w2 w3 last a h = 0
  --> ⊢ |65536 * (x - ↑lo) - ↑(fine lo hi p prec n w0 w1 w2 w3 last a h)| ≤ 1
  expand (guard (y := 0) ((fine_eq ..).trans (ite_not ..).symm) z).2.trans (refine_eq ..)
  --> y : ℝ;  g : ℕ
  --> y_eq : y = rimage n w0 w1 w2 w3 (if p < 3 then 0 else last + (p / 3 - 1)) (lo / 2305843009213693952 % 2) (a + p % 3 * h) * 151115727451828646838272 - ↑(lo % 2305843009213693952) * 65536
  --> g_eq : g = if n = 0 ∨ (if p < 3 then 0 else last + (p / 3 - 1)) = 0 ∧ n < 3 then hexact ((if p < 3 then 0 else last + (p / 3 - 1)) + 4096 * n + w0) (a + p % 3 * h) lo else hconv y 0 (arc lo hi * 65536) 1
  --> E : fine lo hi p prec n w0 w1 w2 w3 last a h = if lo % 2305843009213693952 + arc lo hi ≤ 2305843009213693952 ∧ |y - ↑g| ≤ 0.99 then g else 0
  obtain ⟨⟨b, c⟩, e⟩ := guard E z
  --> e : fine lo hi p prec n w0 w1 w2 w3 last a h = g
  --> b : lo % 2305843009213693952 + arc lo hi ≤ 2305843009213693952;  c : |y - ↑g| ≤ 0.99
  rw [← e, y_eq, rimage_spec (v := v) l _ m (by simpa [fam] using ev), if_neg ω] at c
  --> c : ||if lo / 2305843009213693952 % 2 = 0 then v.2 else v.1| / nrm v * 151115727451828646838272 - ↑(lo % 2305843009213693952) * 65536 - ↑(fine lo hi p prec n w0 w1 w2 w3 last a h)| ≤ 0.99
  have q : lo / 2~61 < 4 := ω
  have t := vec_quarter q (x := x - (lo / 2~61 : ℕ) * 2~61) (by lin! [i]) (by lin! [j, b])
  --> t : vec (x - ↑(lo / 2305843009213693952) * 2305843009213693952 + ↑(lo / 2305843009213693952) * 2305843009213693952) = rot^[lo / 2305843009213693952] (2305843009213693952 - (x - ↑(lo / 2305843009213693952) * 2305843009213693952), x - ↑(lo / 2305843009213693952) * 2305843009213693952)
  suffices |if lo / 2~61 % 2 = 0 then v.2 else v.1| / nrm v = |x - (lo / 2~61 : ℕ) * 2~61| / 2~61 by
    --> this : |if lo / 2305843009213693952 % 2 = 0 then v.2 else v.1| / nrm v = |x - ↑(lo / 2305843009213693952) * 2305843009213693952| / 2305843009213693952
    rw [this, abs_of_nonneg (a := x - _) (by lin! [i])] at c; /-> c : |(x - ↑(lo / 2305843009213693952) * 2305843009213693952) / 2305843009213693952 * 151115727451828646838272 - ↑(lo % 2305843009213693952) * 65536 - …| ≤ 0.99 -/ lin! [c]
  clear ev c e z
  obtain ⟨N, p, rfl⟩ := d
  --> m : a + p✝ % 3 * h ≤ 4611686018427387904
  --> y_eq : y = rimage n w0 w1 w2 w3 (if p✝ < 3 then 0 else last + (p✝ / 3 - 1)) (lo / 2305843009213693952 % 2) (a + p✝ % 3 * h) * 151115727451828646838272 - ↑(lo % 2305843009213693952) * 65536
  --> g_eq : g = if n = 0 ∨ (if p✝ < 3 then 0 else last + (p✝ / 3 - 1)) = 0 ∧ n < 3 then hexact ((if p✝ < 3 then 0 else last + (p✝ / 3 - 1)) + 4096 * n + w0) (a + p✝ % 3 * h) lo else hconv y 0 (arc lo hi * 65536) 1
  --> E : fine lo hi p✝ prec n w0 w1 w2 w3 last a h = …;  N : ℝ;  p : 0 < N
  --> ⊢ |if lo / 2305843009213693952 % 2 = 0 then (N • vec x).2 else (N • vec x).1| / nrm (N • vec x) = …
  rw [sub_add_cancel] at t
  --> t : vec x = rot^[lo / 2305843009213693952] (2305843009213693952 - (x - ↑(lo / 2305843009213693952) * 2305843009213693952), x - ↑(lo / 2305843009213693952) * 2305843009213693952)
  rw [nrm_smul, nrm_vec, t]
  generalize x - _ = t
  --> t : ℝ
  --> ⊢ |if lo / 2305843009213693952 % 2 = 0 then (N • rot^[lo / 2305843009213693952] (2305843009213693952 - t, t)).2 else (N • rot^[lo / 2305843009213693952] (2305843009213693952 - t, t)).1| / (|N| * 2305843009213693952) = |t| / 2305843009213693952
  interval_cases lo / 2~61 <;> simp [rot] <;> field_simp
lemma At.bot (e : At y lo hi f) : (f - 1 : ℕ) ≤ 65536 * (y - lo) := by
  obtain ⟨_, _, _, _, e⟩ := e
  --> left✝³ : lo < 9223372036854775808;  left✝² : arc lo hi < 1152921504606846976;  left✝¹ : ↑lo ≤ y
  --> left✝ : y ≤ ↑lo + ↑(arc lo hi);  e : f = 0 ∨ |65536 * (y - ↑lo) - ↑f| ≤ 1
  obtain _ | f := f <;> simp at e ⊢ <;> lin
lemma At.span (e : At y lo hi f) (e2 : At y2 lo2 hi2 f2) (k : ℤ) (E : x = y2 + k * 2~63) (m : y ≤ x ∧ x ≤ y + 2~62) (s : span lo f lo2 hi2 f2 < 2~63) :
    x ≤ lo + arc lo hi2 ∧ 65536 * (x - lo) ≤ (f - 1 : ℕ) + span lo f lo2 hi2 f2 ∧ (f - 1 : ℕ) + span lo f lo2 hi2 f2 ≤ 65536 * (x - lo) + span lo2 f2 lo2 hi2 f2 := by
  have b := e.bot; have b2 := e2.bot
  --> b : ↑(f - 1) ≤ 65536 * (y - ↑lo);  b2 : ↑(f2 - 1) ≤ 65536 * (y2 - ↑lo2)
  obtain ⟨_, _, _, _, -⟩ := e; obtain ⟨_, _, _, _, e⟩ := e2
  --> left✝⁷ : lo < 9223372036854775808;  left✝⁶ : arc lo hi < 1152921504606846976;  left✝⁵ : ↑lo ≤ y
  --> left✝⁴ : y ≤ ↑lo + ↑(arc lo hi);  left✝³ : lo2 < 9223372036854775808
  --> left✝² : arc lo2 hi2 < 1152921504606846976;  left✝¹ : ↑lo2 ≤ y2;  left✝ : y2 ≤ ↑lo2 + ↑(arc lo2 hi2)
  --> e : f2 = 0 ∨ |65536 * (y2 - ↑lo2) - ↑f2| ≤ 1
  have : lo ≤ lo2 + arc lo2 hi2 + k * 2~63 ∧ lo2 + arc lo2 hi2 + k * 2~63 < lo + 2~63 := by rify; /-> ⊢ ↑lo ≤ ↑lo2 + ↑(arc lo2 hi2) + ↑k * 9223372036854775808 ∧ ↑lo2 + ↑(arc lo2 hi2) + ↑k * 9223372036854775808 < ↑lo + 9223372036854775808 -/ lin
  have : lo + arc lo hi2 = lo2 + arc lo2 hi2 + k * 2~63 := by unfold arc at *; omega
  obtain ⟨t, q⟩ : ∃ t, (if f2 = 0 then 0 else arc lo2 hi2 * 65536 - f2 - 1) = t := ⟨_, rfl⟩
  have u : 65536 * (y2 - lo2) + t ≤ arc lo2 hi2 * 65536 := by
    obtain h | h : t = 0 ∨ f2 ≠ 0 ∧ t + f2 + 1 = arc lo2 hi2 * 65536 := by split_ifs at q <;> omega
    exacts [λ', by lin [e.resolve_left h.1]]
  have i := (guard (span_eq lo f lo2 hi2 f2)).2; have j := span_eq lo2 f2 lo2 hi2 f2
  --> i : Numerics.span lo f lo2 hi2 f2 = arc lo hi2 * 65536 - (f - 1) - if f2 = 0 then 0 else arc lo2 hi2 * 65536 - f2 - 1
  --> j : Numerics.span lo2 f2 lo2 hi2 f2 = have c := arc lo2 hi2; if c < 70368744177664 then c * 65536 - (f2 - 1) - if f2 = 0 then 0 else arc lo2 hi2 * 65536 - f2 - 1 else 9223372036854775808
  simp only [q] at i j; rify at this
  --> i : Numerics.span lo f lo2 hi2 f2 = arc lo hi2 * 65536 - (f - 1) - t
  --> j : Numerics.span lo2 f2 lo2 hi2 f2 = if arc lo2 hi2 < 70368744177664 then arc lo2 hi2 * 65536 - (f2 - 1) - t else 9223372036854775808
  --> this : ↑lo + ↑(arc lo hi2) = ↑lo2 + ↑(arc lo2 hi2) + ↑k * 9223372036854775808
  have : f - 1 + t ≤ arc lo hi2 * 65536 := λ'
  split_ifs at j <;> lin

noncomputable def Cells (s : ℕ) (U : ℝ → ℝ) : Prop := ∀ x, (1 ≤ U x ∧ U x ≤ 12) ∧ ∀ j n : ℕ, j * 2~44 ≤ x ∧ x < (j + n + 1) * 2~44 → U x ≤ cellmax s j n
lemma lya (s : ℕ) (h : s < 2) : ∃ U, Lya (fun a => Mc (4096 + 24576 * s + a)) U ∧ Cells s U := by
  let U (x : ℝ) := LU s (⌊x / 2~44⌋ % 2~18).toNat
  have per : U.Periodic 2~62 := fun x => by norm_num [U, add_div]
  have val (x : ℝ) (h : 0 ≤ x) : ∃ j : ℕ, j * 2~44 ≤ x ∧ x < (j + 1) * 2~44 ∧ U x = LU s (j % 2~18) := by
    have h : 0 ≤ x / 2~44 := by positivity
    exact ⟨⌊x / 2~44⌋₊, by linarith [Nat.floor_le h], by linarith [Nat.lt_floor_add_one (x / 2~44)], by simp only [U, ← Int.natCast_floor_eq_floor h]; /-> ⊢ LU s (↑⌊x / 17592186044416⌋₊ % 262144).toNat = LU s (⌊x / 17592186044416⌋₊ % 262144) -/ norm_cast⟩
  have mx (j n k : ℕ) (l : j ≤ k ∧ k ≤ j + n) : LU s (k % 2~18) ≤ cellmax s j n := by
    clear val per
    induction n <;> rw [cellmax_eq] <;> grind
  suffices ∀ x, 1 ≤ U x ∧ U x ≤ 12 ∧ ∑ a ∈ range 4, U ((ex_Mc (4096 + 24576 * s + a)).choose x) / Gn (Mc (4096 + 24576 * s + a)) x ≤ 3.2 * U x by
    --> this : ∀ (x : ℝ), 1 ≤ U x ∧ U x ≤ 12 ∧ ∑ a ∈ range 4, U (⋯.choose x) / Gn (Mc (4096 + 24576 * s + a)) x ≤ 3.2 * U x
    refine ⟨U, ⟨fun v => U (pos v) / nrm v, fun x => by simp only [nrm_vec, (dir_vec x).same (dir_pos (dir_vec x).eq.1) per], fun v p => ?_⟩,
      fun x => ⟨(this x).imp id And.left, fun j n m => (val x λ[m, nn j]).elim fun k e => e.2.2.trans_le (mx j n k λ[m, e])⟩⟩
    --> v : V;  p : 0 < nrm v
    --> ⊢ 1 / nrm v ≤ (fun v => U (pos v) / nrm v) v ∧ ∑ a ∈ range 4, (fun v => U (pos v) / nrm v) (… a v) ≤ 3.2 * (fun v => U (pos v) / nrm v) v
    obtain ⟨a, b, c⟩ := this (pos v)
    --> a : 1 ≤ U (pos v);  b : U (pos v) ≤ 12
    --> c : ∑ a ∈ range 4, U (⋯.choose (pos v)) / Gn (Mc (4096 + 24576 * s + a)) (pos v) ≤ 3.2 * U (pos v)
    refine ⟨by dsimp only; gcongr, ?_⟩
    --> ⊢ ∑ a ∈ range 4, (fun v => U (pos v) / nrm v) ((fun a => Mc (4096 + 24576 * s + a)) a v) ≤ 3.2 * (fun v => U (pos v) / nrm v) v
    grw [mul_div, ← c, sum_div]
    --> ⊢ … ≤ ∑ i ∈ range 4, U (⋯.choose (pos v)) / Gn (Mc (4096 + 24576 * s + i)) (pos v) / nrm v
    refine sum_le_sum fun a _ => le_of_eq ?_
    --> a : ℕ;  x✝ : a ∈ range 4  ⊢ … = U (⋯.choose (pos v)) / Gn (Mc (4096 + 24576 * s + a)) (pos v) / nrm v
    have L := (ex_Mc (4096 + 24576 * s + a)).choose_spec
    --> L : Lift (Mc (4096 + 24576 * s + a)) ⋯.choose
    rw [(L.dir (dir_pos p)).same (dir_pos (L.sl.pos p)) per, div_div]; dsimp only; congr 1
    --> ⊢ nrm (Mc (4096 + 24576 * s + a) v) = Gn (Mc (4096 + 24576 * s + a)) (pos v) * nrm v
    nth_rw 1 [(dir_pos p).eq.2, L.sl.smul, nrm_smul, abs_of_pos (by positivity), Gn]; /-> ⊢ nrm v / 2305843009213693952 * nrm (Mc (4096 + 24576 * s + a) (vec (pos v))) = nrm (Mc (4096 + 24576 * s + a) (vec (pos v))) / 2305843009213693952 * nrm v -/ ring
  refine by_period 2~62 (by simp) (fun x => by simp only [(ex_Mc _).choose_spec.per, per _, (sl_Mc _).per _]) fun x l r => ?_
  --> x : ℝ;  l : 0 ≤ x;  r : x < 4611686018427387904
  obtain ⟨j, a, b, e⟩ := val x l
  --> j : ℕ;  a : ↑j * 17592186044416 ≤ x;  b : x < (↑j + 1) * 17592186044416;  e : U x = LU s (j % 262144)
  have J : j < 2~18 := λ'
  obtain ⟨p, q, t⟩ := fact5 s h j J
  --> p : 1 ≤ LU s j;  q : LU s j ≤ 12
  --> t : ∑ a ∈ range 4, cellterm s (4096 + 24576 * s + a) j ≤ 3.2 * LU s j
  rw [e, Nat.mod_eq_of_lt J]
  --> ⊢ 1 ≤ LU s j ∧ LU s j ≤ 12 ∧ ∑ a ∈ range 4, U (⋯.choose x) / Gn (Mc (4096 + 24576 * s + a)) x ≤ 3.2 * LU s j
  refine ⟨p, q, (sum_le_sum fun i m => ?_).trans t⟩
  --> i : ℕ;  m : i ∈ range 4
  --> ⊢ U (⋯.choose x) / Gn (Mc (4096 + 24576 * s + i)) x ≤ cellterm s (4096 + 24576 * s + i) j
  have o : Code (4096 + 24576 * s + i) := by rw [mem_range] at m; unfold Code; /-> m : i < 4  ⊢ 4096 + 24576 * s + i < 32768 ∧ (4096 + 24576 * s + i) / 4096 ≠ 6 -/ omega
  have N (v : V) : nrm (Mc (4096 + 24576 * s + i) v) ≤ 9 * nrm v := by
    rw [mem_range] at m; /-> m : i < 4 -/ interval_cases s <;> interval_cases i <;> simp [Mc, iw, nrm_letter]
  generalize 4096 + 24576 * s + i = c at *
  --> c : ℕ;  o : Code c;  N : ∀ (v : V), nrm (Mc c v) ≤ 9 * nrm v
  --> ⊢ U (⋯.choose x) / Gn (Mc c) x ≤ cellterm s c j
  have L := (ex_Mc c).choose_spec
  --> L : Lift (Mc c) ⋯.choose
  have w : arc (j * 2~44) ((j + 1) * 2~44) = 2~44 := by unfold arc; /-> ⊢ (9223372036854775808 + (j + 1) * 17592186044416 - j * 17592186044416) % 9223372036854775808 = 17592186044416 -/ omega
  obtain ⟨-, -, y, d, u, v⟩ := Enc.step ⟨ω, ω, x, dir_vec x, by lin! [a, b, w]⟩ (w.trans_lt ω) o
  --> y : ℝ;  d : Dir (Mc c (vec x)) y;  u : ↑(step c (j * 17592186044416) 0) ≤ y
  --> v : y ≤ ↑(step c (j * 17592186044416) 0) + ↑(arc (step c (j * 17592186044416) 0) (step c ((j + 1) * 17592186044416) 1))
  obtain ⟨k, ka, kb, e⟩ := val y ((nn _).trans u)
  --> k : ℕ;  ka : ↑k * 17592186044416 ≤ y;  kb : y < (↑k + 1) * 17592186044416
  --> e : U y = LU s (k % 262144)
  obtain ⟨p, q, -⟩ := fact5 s h (k % 2~18) ω
  --> p : 1 ≤ LU s (k % 262144);  q : LU s (k % 262144) ≤ 12
  rw [(L.img x).same d per, e]
  --> ⊢ LU s (k % 262144) / Gn (Mc c) x ≤ cellterm s c j
  body cellterm_eq
  --> lo : ℕ;  low : ℝ;  lo_eq : lo = step c (j * 17592186044416) 0
  --> low_eq : low = rimage 0 0 0 0 0 c 2 (j * 17592186044416) / 2305843009213693952 - 14e-5
  --> ⊢ LU s (k % 262144) / Gn (Mc c) x ≤ if 0 < low then cellmax s (lo / 17592186044416) ((lo % 17592186044416 + arc lo (step c ((j + 1) * 17592186044416) 1)) / 17592186044416) / low else 1000
  split_ifs with z
  --> z : 0 < low  ⊢ LU s (k % 262144) / Gn (Mc c) x ≤ …
  · have := mx (lo / 2~44) ((lo % 2~44 + arc lo (step c ((j + 1) * 2~44) 1)) / 2~44) k (by subst lo; /-> ⊢ step c (j * 17592186044416) 0 / 17592186044416 ≤ k ∧ k ≤ step c (j * 17592186044416) 0 / 17592186044416 + (step c (j * 17592186044416) 0 % 17592186044416 + arc (step c (j * 17592186044416) 0) …) / 17592186044416 -/ lin! [u, v, ka, kb])
    --> this : LU s (k % 262144) ≤ cellmax s (lo / 17592186044416) ((lo % 17592186044416 + arc lo (step c ((j + 1) * 17592186044416) 1)) / 17592186044416)
    refine div_le_div₀ (by linarith) this z ?_
    --> ⊢ low ≤ Gn (Mc c) x
    have n := N (vec (j * 2~44 : ℕ) - vec x)
    --> n : nrm (Mc c (vec ↑(j * 17592186044416) - vec x)) ≤ 9 * nrm (vec ↑(j * 17592186044416) - vec x)
    have : nrm (vec (j * 2~44 : ℕ) - vec x) ≤ 2~45 := by
      rw [vec_eq (nn _) (by lin! [J]), vec_eq l r.le]; clear * - a b; simp [nrm]; /-> ⊢ |x - ↑j * 17592186044416| + |min (↑j * 17592186044416) (4611686018427387904 - ↑j * 17592186044416) - min x (4611686018427387904 - x)| ≤ 35184372088832 -/ grind
    rw [low_eq, gauge_spec ω, Gn, Gn, ← sub_add_cancel (vec _) (vec x), L.sl.add]
    --> ⊢ 2305843009213693952 * (nrm (Mc c (vec ↑(j * 17592186044416) - vec x) + Mc c (vec x)) / 2305843009213693952) / 2305843009213693952 - 14e-5 ≤ nrm (Mc c (vec x)) / 2305843009213693952
    grw [show ∀ u v : V, nrm (u + v) ≤ nrm u + nrm v from fun u v => by simp only [nrm, Prod.fst_add, Prod.snd_add]; grw [abs_add_le, abs_add_le]; /-> u v : V  ⊢ |u.1| + |v.1| + (|u.2| + |v.2|) ≤ |u.1| + |u.2| + (|v.1| + |v.2|) -/ linarith]
    --> ⊢ 2305843009213693952 * ((nrm (Mc c (vec ↑(j * 17592186044416) - vec x)) + nrm (Mc c (vec x))) / 2305843009213693952) / 2305843009213693952 - 14e-5 ≤ …
    linarith
  --> z : ¬0 < low  ⊢ LU s (k % 262144) / Gn (Mc c) x ≤ 1000
  · have := L.sl.le (vec x); have z := nrm_nonneg (Mc c (vec x))
    --> this : nrm (vec x) ≤ nrm (Mc c (vec x)) * (nrm (Mc c (1, 0)) + nrm (Mc c (0, 1)))
    --> z : 0 ≤ nrm (Mc c (vec x))
    grw [N (1, 0), N (0, 1)] at this; simp [nrm_vec] at this
    --> this : 2305843009213693952 ≤ nrm (Mc c (vec x)) * (9 + 9)
    rw [div_le_iff₀ (L.sl.gn_pos _), Gn]; /-> ⊢ LU s (k % 262144) ≤ 1000 * (nrm (Mc c (vec x)) / 2305843009213693952) -/ linarith
lemma Mc_letter (h : a < 4) : Mc (4096 + a) = il a ∧ Mc (28672 + a) = fl a := by interval_cases a <;> exact ⟨rfl, rfl⟩
lemma lya_both : (∃ U, Lya il U ∧ Cells 0 U) ∧ ∃ U, Lya fl U ∧ Cells 1 U := by
  have (s : ℕ) (h : s < 2) (L) (e : ∀ a < 4, Mc (4096 + 24576 * s + a) = L a) : ∃ U, Lya L U ∧ Cells s U := by simpa +contextual only [Lya, ← mem_range, e] using lya s h
  exact ⟨this 0 ω _ fun _ h => (Mc_letter h).1, this 1 ω _ fun _ h => (Mc_letter h).2⟩
end Ly

end
end

section -- Ly.Table

/-! The polygon that the tables describe. -/
noncomputable section
namespace Ly
open Finset Numerics
variable {c k j p lo hi f tb yb klo khi dl pb : ℕ} {v : V} {x y t s : ℝ} {CH FR : ℕ → ℕ}

theorem plain : cy0 = cy ∧ cmin0 = cmin ∧ cstep0 = cstep ∧ cmom0 = cmom ∧ clen0 = clen ∧ ups0 = ups ∧ sig0 = sig ∧ wid0 = wid ∧ rabs0 = rabs ∧ raw0 = raw := by bridge
noncomputable def kn (k : ℕ) : ℝ := clen (k / 32) * ups k + 65536 * cy (k / 32)
noncomputable def base (c : ℕ) : ℝ := (cv0 (c + 1) - cv0 c) * 2~41 / clen c - cstep c * ssum c 32 / 65536
noncomputable def sl (k : ℕ) : ℝ := (base (k / 32) + cstep (k / 32) * sig k) / 2~40
noncomputable def ramp (x p q : ℝ) : ℝ := min x q - min x p
@[fun_prop] lemma lip_ramp : Lip (ramp · s t) := by unfold ramp; /-> ⊢ Lip fun x => min x t - min x s -/ fun_prop
noncomputable def pg (t : ℝ) : ℝ := 2~79 + ∑ k ∈ range (32 * NC), sl k * ramp t (kn k) (kn (k + 1))
@[fun_prop] lemma lip_pg : Lip pg := by unfold pg; /-> ⊢ Lip fun t => 604462909807314587353088 + ∑ k ∈ range (32 * NC), sl k * ramp t (kn k) (kn (k + 1)) -/ fun_prop
lemma quo41_def (v h : ℕ) : quo41 v h = v * 2~41 / h := by
  have (z t : ℕ) := (muldiv_def z t h).symm.trans (muldiv_eq ..)
  --> this : ∀ (z t : ℕ), z * t / h = z / h * t + z % h * t / h
  rw [quo41, muldiv_def, mul_assoc, show v * 2~41 = v * 2~13 * 2~28 by ring, this (v * _), this v, Nat.mod_mul_mod]; /-> ⊢ v / h * 2199023255552 + v % h * 8192 / h * 268435456 + v * 8192 % h * (16384 * 16384) / h = (v / h * 8192 + v % h * 8192 / h) * 268435456 + v * 8192 % h * 268435456 / h -/ ring_nf

variable [Fact Facts]
lemma chunk_ok (h : c < NC) : 0 < clen c ∧ |base c - (cmin c - 2~62)| ≤ 2 ∧ ups (32 * c + 32) = 0 ∧ cmom c 0 < 2~58 ∧ msum c 0 ≤ cmom c 0 ∧
    msum c 1 ≤ cmom c 1 * 65536 ∧ msum c 2 ≤ cmom c 2 * 65536 := by
  have := fact0 c h
  --> this : chunkok c = 1
  expand chunkok_eq c
  --> h s : ℕ;  h_eq : h = clen0 c
  --> s_eq : s = sadd 4611686018427387904 (quo41 (adiff (cv0 (c + 1)) (cv0 c)) h) (ge (cv0 (c + 1)) (cv0 c))
  --> E : chunkok c = if 0 < h ∧ 0 < s ∧ s = cmin0 c + muldiv (cstep0 c) (ssum c 32) 65536 ∧ ups0 (32 * c + 32) = 0 ∧ cmom0 c 0 < 288230376151711744 ∧ msum0 c ≤ cmom0 c 0 ∧ msum1 c ≤ cmom0 c 1 * 65536 ∧ msum2 c ≤ cmom0 c 2 * 65536 then 1 else 0
  simp only [plain, msum0_eq, msum1_eq, msum2_eq] at *
  --> h_eq : h = clen c
  --> E : chunkok c = if 0 < h ∧ 0 < s ∧ s = cmin c + muldiv (cstep c) (ssum c 32) 65536 ∧ ups (32 * c + 32) = 0 ∧ cmom c 0 < 288230376151711744 ∧ msum c 0 ≤ cmom c 0 ∧ msum c 1 ≤ cmom c 1 * 65536 ∧ msum c 2 ≤ cmom c 2 * 65536 then 1 else 0
  obtain ⟨⟨a, b, d, e⟩, -⟩ := guard E
  --> a : 0 < h;  b : 0 < s;  d : s = cmin c + muldiv (cstep c) (ssum c 32) 65536
  --> e : ups (32 * c + 32) = 0 ∧ cmom c 0 < 288230376151711744 ∧ msum c 0 ≤ cmom c 0 ∧ msum c 1 ≤ cmom c 1 * 65536 ∧ msum c 2 ≤ cmom c 2 * 65536
  subst h_eq
  --> h : c < NC
  --> s_eq : s = sadd 4611686018427387904 (quo41 (adiff (cv0 (c + 1)) (cv0 c)) (clen c)) (ge (cv0 (c + 1)) (cv0 c))
  --> E : chunkok c = if 0 < clen c ∧ … then 1 else 0;  a : 0 < clen c
  refine ⟨a, ?_, e⟩
  --> ⊢ |base c - (↑(cmin c) - 4611686018427387904)| ≤ 2
  have t := s_eq ▸ sadd_def ..
  --> t : ↑s = max (↑4611686018427387904 - sn (ge (cv0 (c + 1)) (cv0 c)) * ↑(quo41 (adiff (cv0 (c + 1)) (cv0 c)) (clen c))) 0
  rw [max_eq_left (not_lt.1 fun h => by rw [max_eq_right h.le] at t; lin! [t, b]), quo41_def] at t
  --> t : ↑s = ↑4611686018427387904 - sn (ge (cv0 (c + 1)) (cv0 c)) * ↑(adiff (cv0 (c + 1)) (cv0 c) * 2199023255552 / clen c)
  have (n : ℕ) : |(n / clen c : ℕ) - (n / clen c : ℝ)| ≤ 1 := by rw [abs_le]; field_simp; /-> ⊢ -↑(clen c) ≤ ↑(n / clen c) * ↑(clen c) - ↑n ∧ ↑(n / clen c) * ↑(clen c) - ↑n ≤ ↑(clen c) -/ lin! [a]
  rw [muldiv_def] at d
  --> d : s = cmin c + cstep c * ssum c 32 / 65536
  rw [base]; generalize (clen c : ℝ) = z at this; generalize clen c = n at t this; simp only [div_eq_mul_inv _ z] at this ⊢; generalize z⁻¹ = z at this; /-> z✝ : ℝ;  n : ℕ;  t : ↑s = ↑4611686018427387904 - sn (ge (cv0 (c + 1)) (cv0 c)) * ↑(adiff (cv0 (c + 1)) (cv0 c) * 2199023255552 / n);  z : ℝ;  this : ∀ (n_1 : ℕ), |↑(n_1 / n) - ↑n_1 * z| ≤ 1  ⊢ |(↑(cv0 (c + 1)) - ↑(cv0 c)) * 2199023255552 * z - ↑(cstep c) * ↑(ssum c 32) / 65536 - (↑(cmin c) - 4611686018427387904)| ≤ 2 -/ lin! [t, d, amul (sn_le (ge (cv0 (c + 1)) (cv0 c))) (this (adiff (cv0 (c + 1)) (cv0 c) * 2~41)), congr($(sn_ge (cv0 (c + 1)) (cv0 c)) * z)]
lemma ups_zero (h : k % 32 = 0 ∧ k ≤ 32 * NC) : ups k = 0 := by
  obtain ⟨_ | c, rfl⟩ := Nat.dvd_of_mod_eq_zero h.1
  --> h : 32 * 0 % 32 = 0 ∧ 32 * 0 ≤ 32 * NC  ⊢ ups (32 * 0) = 0
  exacts [by simpa only [plain] using fact1.1, mul_add_one 32 c ▸ (chunk_ok (c := c) ω).2.2.1]
lemma knot_ok (h : k < 32 * NC) : rabs k < (65536 * LIP) ∧ cy (k / 32 + 1) = cy (k / 32) + clen (k / 32) ∧
    (k % 32 = 31 ∧ ups k + wid k = 65536 ∧ (k + 1) / 32 = k / 32 + 1 ∧ (k + 1) % 32 = 0 ∧ ups (k + 1) = 0 ∨ (k + 1) / 32 = k / 32 ∧ (k + 1) % 32 = k % 32 + 1 ∧ ups (k + 1) = ups k + wid k) := by
  obtain ⟨a, -, -, b, d, -⟩ := chunk_ok (c := k / 32) ω
  --> a : 0 < clen (k / 32);  b : cmom (k / 32) 0 < 288230376151711744
  --> d : msum (k / 32) 0 ≤ cmom (k / 32) 0
  grw [msum, ← single_le_sum (by simp) (mem_range.2 (k.mod_lt ω)), Nat.div_add_mod] at d
  --> d : knotmom k 0 ≤ cmom (k / 32) 0
  obtain ⟨⟨_, _⟩, -⟩ := guard ((knotmom_eq k 0).trans (if_pos rfl))
  --> left✝ : rabs k < 85899345920;  right✝ : k % 32 = 31 ∨ ups k ≤ ups (k + 1)
  have z := ups_zero (k := k + 1); have := ups_eq k
  --> z : (k + 1) % 32 = 0 ∧ k + 1 ≤ 32 * NC → ups (k + 1) = 0;  this : ups k = field k % 65536
  unfold wid clen at *; /-> a : 0 < cy (k / 32 + 1) - cy (k / 32)  ⊢ rabs k < 65536 * 1310720 ∧ cy (k / 32 + 1) = cy (k / 32) + (cy (k / 32 + 1) - cy (k / 32)) ∧ (k % 32 = 31 ∧ ups k + (ups (k + 1) + (k % 32 + 1) / 32 * 65536 - ups k) = 65536 ∧ … ∨ (k + 1) / 32 = k / 32 ∧ (k + 1) % 32 = k % 32 + 1 ∧ ups (k + 1) = ups k + (ups (k + 1) + (k % 32 + 1) / 32 * 65536 - ups k)) -/ omega
lemma kn_succ (h : k < 32 * NC) : kn (k + 1) = kn k + clen (k / 32) * wid k := by
  obtain ⟨-, a, ⟨-, b, e⟩ | e⟩ := knot_ok h <;> simp [kn, e, a]
  --> a : cy (k / 32 + 1) = cy (k / 32) + clen (k / 32);  b : ups k + wid k = 65536
  --> e : (k + 1) / 32 = k / 32 + 1 ∧ (k + 1) % 32 = 0 ∧ ups (k + 1) = 0
  --> ⊢ 65536 * (↑(cy (k / 32)) + ↑(clen (k / 32))) = ↑(clen (k / 32)) * ↑(ups k) + 65536 * ↑(cy (k / 32)) + ↑(clen (k / 32)) * ↑(wid k)
  · lin! [congr(clen (k / 32) * $b)]
  --> a : cy (k / 32 + 1) = cy (k / 32) + clen (k / 32)
  --> e : (k + 1) / 32 = k / 32 ∧ (k + 1) % 32 = k % 32 + 1 ∧ ups (k + 1) = ups k + wid k
  --> ⊢ ↑(clen (k / 32)) * (↑(ups k) + ↑(wid k)) + 65536 * ↑(cy (k / 32)) = ↑(clen (k / 32)) * ↑(ups k) + 65536 * ↑(cy (k / 32)) + ↑(clen (k / 32)) * ↑(wid k)
  · ring
lemma kn_mono (h : j ≤ k ∧ k ≤ 32 * NC := by omega) : kn j ≤ kn k := by
  obtain ⟨a, b⟩ := h
  --> a : j ≤ k;  b : k ≤ 32 * NC
  induction k, a using Nat.le_induction with
  --> b : j ≤ 32 * NC  ⊢ kn j ≤ kn j
  | base => rfl
  --> i : k ≤ 32 * NC → kn j ≤ kn k;  b : k + 1 ≤ 32 * NC  ⊢ kn j ≤ kn (k + 1)
  | succ k _ i => grw [kn_succ b, i ω]; simp; /-> ⊢ 0 ≤ ↑(clen (k / 32)) * ↑(wid k) -/ positivity
lemma kn_chunk (h : c ≤ NC) : kn (32 * c) = 65536 * cy c := by simp [kn, ups_zero (k := 32 * c) ω]
lemma raw_def (h : j ≤ k ∧ k ≤ 32 * NC := by omega) : raw k (cy (j / 32)) = kn k - 65536 * cy (j / 32) := by
  have : cy (j / 32) ≤ cy (k / 32) := by lin! [kn_chunk (c := j / 32) ω, kn_chunk (c := k / 32) ω, kn_mono (j := 32 * (j / 32)) (k := 32 * (k / 32))]
  simp [raw, kn, this]; /-> ⊢ ↑(clen (k / 32)) * ↑(ups k) + (↑(cy (k / 32)) - ↑(cy (j / 32))) * 65536 = ↑(clen (k / 32)) * ↑(ups k) + 65536 * ↑(cy (k / 32)) - 65536 * ↑(cy (j / 32)) -/ ring
lemma sl_spec (h : k < 32 * NC) : |2~40 * sl k - (rho k - 2~62)| ≤ 2 ∧ |sl k| ≤ rabs k / 2~16 ∧ |(rho k - 2~62 : ℝ)| ≤ 2~24 * rabs k := by
  rw [rabs, sl]; /-> ⊢ |1099511627776 * ((base (k / 32) + ↑(cstep (k / 32)) * ↑(sig k)) / 1099511627776) - (↑(rho k) - 4611686018427387904)| ≤ 2 ∧ |(base (k / 32) + ↑(cstep (k / 32)) * ↑(sig k)) / 1099511627776| ≤ ↑(adiff (rho k) 4611686018427387904 / 16777216 + 2) / 65536 ∧ |↑(rho k) - 4611686018427387904| ≤ 16777216 * ↑(adiff (rho k) 4611686018427387904 / 16777216 + 2) -/ lin! [(chunk_ok (c := k / 32) ω).2.1, rho_eq k]
lemma pg_sub (h : klo ≤ khi ∧ khi ≤ 32 * NC) (a : kn klo ≤ s) (b : s ≤ t) (c : t ≤ kn khi) :
    pg t - pg s = ∑ k ∈ Ico klo khi, sl k * (ramp t (kn k) (kn (k + 1)) - ramp s (kn k) (kn (k + 1))) := by
  simp only [pg, add_sub_add_left_eq_sub, ← sum_sub_distrib, ← mul_sub]
  --> ⊢ ∑ x ∈ range (32 * NC), sl x * (ramp t (kn x) (kn (x + 1)) - ramp s (kn x) (kn (x + 1))) = …
  refine (sum_subset (by grind) fun k m n => mul_eq_zero_of_right _ ?_).symm
  --> k : ℕ;  m : k ∈ range (32 * NC);  n : k ∉ Ico klo khi
  --> ⊢ ramp t (kn k) (kn (k + 1)) - ramp s (kn k) (kn (k + 1)) = 0
  simp only [mem_range, mem_Ico] at m n
  --> m : k < 32 * NC;  n : ¬(klo ≤ k ∧ k < khi)
  have : kn k ≤ kn (k + 1) := kn_mono
  have : kn (k + 1) ≤ kn klo ∨ kn khi ≤ kn k := (lt_or_ge k klo).imp (fun _ => kn_mono) fun _ => kn_mono
  unfold ramp; /-> ⊢ min t (kn (k + 1)) - min t (kn k) - (min s (kn (k + 1)) - min s (kn k)) = 0 -/ grind
lemma pg_seg (h : k < 32 * NC) (a : kn k ≤ s) (b : s ≤ t) (c : t ≤ kn (k + 1)) : pg t = pg s + sl k * (t - s) := by
  simpa [ramp, a, c, a.trans b, b.trans c, sub_eq_iff_eq_add'] using pg_sub ω a b c
lemma pg_kn (h : k ≤ 32 * NC) : pg (kn k) = cv0 (k / 32) * 2~17 + clen (k / 32) * (base (k / 32) * ups k + cstep (k / 32) * ssum (k / 32) (k % 32)) / 2~40 := by
  induction k with
  | zero =>
    --> h : 0 ≤ 32 * NC
    --> ⊢ pg (kn 0) = ↑(cv0 (0 / 32)) * 131072 + ↑(clen (0 / 32)) * (base (0 / 32) * ↑(ups 0) + ↑(cstep (0 / 32)) * ↑(ssum (0 / 32) (0 % 32))) / 1099511627776
    have := fact1; simp only [plain] at this
    --> this : ups 0 = 0 ∧ NCS 1 ≤ NC ∧ cy 0 = 0 ∧ cy (NCS 1) = 4611686018427387904 ∧ cy NC = 9223372036854775808 ∧ cv0 0 = 4611686018427387904 ∧ cv0 (NCS 1) = 4611686018427387904 ∧ cv0 NC = 9223372036854775808
    rw [pg, sum_eq_zero fun k m => by rw [mem_range] at m; rw [ramp, min_eq_left kn_mono, min_eq_left kn_mono]; /-> m : k < 32 * NC  ⊢ sl k * (kn 0 - kn 0) = 0 -/ simp]
    --> ⊢ 604462909807314587353088 + 0 = …
    norm_num [this, ssum_eq]
  | succ k i =>
    --> i : k ≤ 32 * NC → pg (kn k) = ↑(cv0 (k / 32)) * 131072 + ↑(clen (k / 32)) * (base (k / 32) * ↑(ups k) + ↑(cstep (k / 32)) * ↑(ssum (k / 32) (k % 32))) / 1099511627776
    --> h : k + 1 ≤ 32 * NC
    --> ⊢ pg (kn (k + 1)) = ↑(cv0 ((k + 1) / 32)) * 131072 + ↑(clen ((k + 1) / 32)) * (base ((k + 1) / 32) * ↑(ups (k + 1)) + ↑(cstep ((k + 1) / 32)) * ↑(ssum ((k + 1) / 32) ((k + 1) % 32))) / 1099511627776
    rw [pg_seg h le_rfl kn_mono le_rfl, i ω, kn_succ h]
    --> ⊢ ↑(cv0 (k / 32)) * 131072 + ↑(clen (k / 32)) * (base (k / 32) * ↑(ups k) + ↑(cstep (k / 32)) * ↑(ssum (k / 32) (k % 32))) / 1099511627776 + sl k * (kn k + ↑(clen (k / 32)) * ↑(wid k) - kn k) = …
    have s : ssum (k / 32) (k % 32 + 1) = ssum (k / 32) (k % 32) + sig k * wid k := by rw [ssum_eq, sum_range_succ, ssum_eq, Nat.div_add_mod]
    have p := (chunk_ok (c := k / 32) ω).1
    --> p : 0 < clen (k / 32)
    obtain ⟨-, -, ⟨a, b, e⟩ | e⟩ := knot_ok h <;> simp [e, s, ssum_eq _ 0, sl]
    --> a : k % 32 = 31;  b : ups k + wid k = 65536
    --> e : (k + 1) / 32 = k / 32 + 1 ∧ (k + 1) % 32 = 0 ∧ ups (k + 1) = 0
    --> ⊢ … + (base (k / 32) + ↑(cstep (k / 32)) * ↑(sig k)) / 1099511627776 * (↑(clen (k / 32)) * ↑(wid k)) = ↑(cv0 (k / 32 + 1)) * 131072
    · rify at b; rw [a] at s ⊢; rw [base, s, eq_sub_of_add_eq b]; push_cast; field_simp; /-> s : ssum (k / 32) (31 + 1) = ssum (k / 32) 31 + sig k * wid k;  b : ↑(ups k) + ↑(wid k) = 65536  ⊢ (long) -/ ring
    --> e : (k + 1) / 32 = k / 32 ∧ (k + 1) % 32 = k % 32 + 1 ∧ ups (k + 1) = ups k + wid k
    --> ⊢ … + (base (k / 32) + ↑(cstep (k / 32)) * ↑(sig k)) / 1099511627776 * (↑(clen (k / 32)) * ↑(wid k)) = ↑(cv0 (k / 32)) * 131072 + ↑(clen (k / 32)) * (base (k / 32) * (↑(ups k) + ↑(wid k)) + ↑(cstep (k / 32)) * (↑(ssum (k / 32) (k % 32)) + ↑(sig k) * ↑(wid k))) / 1099511627776
    · ring

noncomputable def G (tb : ℕ) : ℝ → ℝ := wrap 2~62 fun x => pg (65536 * (x + tb))
noncomputable def Half (tb : ℕ) : Prop := tb = 0 ∨ tb = 2~62
@[fun_prop] lemma lip_G : Lip (G tb) := .wrap (by fun_prop) (by simp)
lemma G_add (o : Half tb) (x : ℝ) (k : ℤ) : G tb (x + k * 2~62) = G tb x + k * (2~17 * tb) := by
  have e := fact1; simp only [plain] at e
  --> e : ups 0 = 0 ∧ NCS 1 ≤ NC ∧ cy 0 = 0 ∧ cy (NCS 1) = 4611686018427387904 ∧ cy NC = 9223372036854775808 ∧ cv0 0 = 4611686018427387904 ∧ cv0 (NCS 1) = 4611686018427387904 ∧ cv0 NC = 9223372036854775808
  have (c : ℕ) (h : c ≤ NC) : pg (65536 * cy c) = cv0 c * 2~17 := by rw [← kn_chunk h, pg_kn ω, ups_zero ω]; /-> ⊢ ↑(cv0 (32 * c / 32)) * 131072 + ↑(clen (32 * c / 32)) * (base (32 * c / 32) * ↑0 + ↑(cstep (32 * c / 32)) * ↑(ssum (32 * c / 32) (32 * c % 32))) / 1099511627776 = ↑(cv0 c) * 131072 -/ simp [ssum_eq]
  have a := this 0 ω; have b := this _ e.2.1; have c := this _ le_rfl
  --> a : pg (65536 * ↑(cy 0)) = ↑(cv0 0) * 131072
  --> b : pg (65536 * ↑(cy (NCS 1))) = ↑(cv0 (NCS 1)) * 131072
  --> c : pg (65536 * ↑(cy NC)) = ↑(cv0 NC) * 131072
  norm_num [e] at a b c
  --> a : pg 0 = 604462909807314587353088;  b : pg 302231454903657293676544 = 604462909807314587353088
  --> c : pg 604462909807314587353088 = 1208925819614629174706176
  rw [G, wrap_add (by simp)]; /-> ⊢ wrap 4611686018427387904 (fun x => pg (65536 * (x + ↑tb))) x + ↑k * (pg (65536 * (4611686018427387904 + ↑tb)) - pg (65536 * (0 + ↑tb))) = wrap 4611686018427387904 (fun x => pg (65536 * (x + ↑tb))) x + ↑k * (131072 * ↑tb) -/ obtain rfl | rfl := o <;> norm_num [a, b, c]
lemma G_eq (o : Half tb) (k : ℕ) (h : k * 2~62 ≤ x ∧ x ≤ k * 2~62 + 2~62) : G tb x = pg (65536 * (x - k * 2~62 + tb)) + k * (2~17 * tb) := by
  have := G_add o (x - k * 2~62) k
  --> this : G tb (x - ↑k * 4611686018427387904 + ↑↑k * 4611686018427387904) = G tb (x - ↑k * 4611686018427387904) + ↑↑k * (131072 * ↑tb)
  rwa [Int.cast_natCast, sub_add_cancel, G, wrap_eq (x := x - _) (by simp) λ' λ'] at this
lemma G_lipC (o : Half tb) : LipC (65536 * LIP) (G tb) := wrap_lipC (by simp) fun x y a b c => by
  --> ⊢ |pg (65536 * (y + ↑tb)) - pg (65536 * (x + ↑tb))| ≤ 65536 * 1310720 * (y - x)
  have e := fact1; simp only [plain] at e
  --> e : ups 0 = 0 ∧ NCS 1 ≤ NC ∧ cy 0 = 0 ∧ cy (NCS 1) = 4611686018427387904 ∧ cy NC = 9223372036854775808 ∧ cv0 0 = 4611686018427387904 ∧ cv0 (NCS 1) = 4611686018427387904 ∧ cv0 NC = 9223372036854775808
  have l : kn 0 ≤ 65536 * (x + tb) := by simp [kn, e]; /-> ⊢ 0 ≤ x + ↑tb -/ positivity
  have r : 65536 * (y + tb) ≤ kn (32 * NC) := by cases o <;> lin [kn_chunk le_rfl]
  have m : 65536 * (x + tb) ≤ 65536 * (y + tb) := by linarith
  rw [pg_sub ω l m r, show (65536 * LIP) * (y - x) = LIP * (65536 * (y + tb) - 65536 * (x + tb)) by ring]
  --> ⊢ |∑ k ∈ Ico 0 (32 * NC), sl k * (ramp (65536 * (y + ↑tb)) (kn k) (kn (k + 1)) - ramp (65536 * (x + ↑tb)) (kn k) (kn (k + 1)))| ≤ 1310720 * (65536 * (y + ↑tb) - 65536 * (x + ↑tb))
  generalize 65536 * (x + tb) = s, 65536 * (y + tb) = t at *
  --> s t : ℝ;  l : kn 0 ≤ s;  r : t ≤ kn (32 * NC);  m : s ≤ t
  --> ⊢ |∑ k ∈ Ico 0 (32 * NC), sl k * (ramp t (kn k) (kn (k + 1)) - ramp s (kn k) (kn (k + 1)))| ≤ 1310720 * (t - s)
  refine (abs_sum_le_sum_abs ..).trans ((sum_le_sum fun k h => ?_).trans_eq ((sum_Ico_sub (fun k => LIP * (min t (kn k) - min s (kn k))) ω).trans ?_))
  --> k : ℕ;  h : k ∈ Ico 0 (32 * NC)
  --> ⊢ |…| ≤ 1310720 * (min t (kn (k + 1)) - min s (kn (k + 1))) - 1310720 * (min t (kn k) - min s (kn k))
  · have h := (mem_Ico.1 h).2
    --> h : k < 32 * NC
    have : kn k ≤ kn (k + 1) := kn_mono
    rw [← mul_sub]
    --> ⊢ … ≤ 1310720 * (min t (kn (k + 1)) - min s (kn (k + 1)) - (min t (kn k) - min s (kn k)))
    exact amul (by lin! [(sl_spec h).2.1, (knot_ok h).1]) (by clear * - this m; unfold ramp; /-> ⊢ |min t (kn (k + 1)) - min t (kn k) - (min s (kn (k + 1)) - min s (kn k))| ≤ … - (min t (kn k) - min s (kn k)) -/ grind)
  --> ⊢ 1310720 * (min t (kn (32 * NC)) - min s (kn (32 * NC))) - 1310720 * (min t (kn 0) - min s (kn 0)) = 1310720 * (t - s)
  · simp [l, r, l.trans m, m.trans r]

lemma Pt.val (e : Pt v lo hi f) (d : Dir v x) (o : Half tb) (b : perr lo hi f tb < 2~58) : ∃ k : ℤ, |G tb x - k * (2~17 * tb) - pval lo f tb / 2~40| ≤ perr lo hi f tb := by
  obtain ⟨z, d', A⟩ := e
  --> z : ℝ;  d' : Dir v z;  A : At z lo hi f
  obtain ⟨i, rfl⟩ := d.unique d'
  --> i : ℤ;  d : Dir v (z + ↑i * 9223372036854775808)
  --> ⊢ ∃ k, |G tb (z + ↑i * 9223372036854775808) - ↑k * (131072 * ↑tb) - pval lo f tb / 1099511627776| ≤ ↑(perr lo hi f tb)
  expand perr_eq lo hi f tb
  --> y k len yb t top e : ℕ;  y_eq : y = (lo + (f - 1) / 65536) % 4611686018427387904 + tb
  --> k_eq : k = hloc y ((f - 1) % 65536);  len_eq : len = span lo f lo hi f;  yb_eq : yb = cy0 (k / 32)
  --> t_eq : t = (y - yb) * 65536 + (f - 1) % 65536;  top_eq : top = raw0 (k + 1) yb
  --> e_eq : e = smul len (if t + len ≤ top ∧ y + len / 65536 + 2 ≤ tb + 4611686018427387904 then rabs0 k * 65536 else 5629499534213120) 1
  --> E : perr lo hi f tb = if k < 32 * NC ∧ yb ≤ y ∧ raw0 k yb ≤ t ∧ t ≤ top then e else 288230376151711744
  simp only [plain] at *
  --> yb_eq : yb = cy (k / 32);  top_eq : top = raw (k + 1) yb
  --> e_eq : e = smul len (if … then rabs k * 65536 else 5629499534213120) 1
  --> E : perr lo hi f tb = if k < 32 * NC ∧ yb ≤ y ∧ raw k yb ≤ t ∧ t ≤ top then e else 288230376151711744
  obtain ⟨⟨h, l, u, w⟩, q⟩ := guard E
  --> q : perr lo hi f tb = e;  h : k < 32 * NC;  l : yb ≤ y;  u : raw k yb ≤ t;  w : t ≤ top
  rw [q, e_eq] at b ⊢
  --> b : smul len (if t + len ≤ top ∧ y + len / 65536 + 2 ≤ tb + 4611686018427387904 then rabs k * 65536 else 5629499534213120) 1 < 288230376151711744
  --> ⊢ ∃ k_1, |G tb (z + ↑i * 9223372036854775808) - ↑k_1 * (131072 * ↑tb) - pval lo f tb / 1099511627776| ≤ ↑(smul len (if t + len ≤ top ∧ y + len / 65536 + 2 ≤ tb + 4611686018427387904 then rabs k * 65536 else 5629499534213120) 1)
  have s := smul_spec b
  --> s : (len * if t + len ≤ top ∧ y + len / 65536 + 2 ≤ tb + 4611686018427387904 then rabs k * 65536 else 5629499534213120) ≤ smul len (if t + len ≤ top ∧ y + len / 65536 + 2 ≤ tb + 4611686018427387904 then rabs k * 65536 else 5629499534213120) 1 * 1 * 4294967296 ∧ len < 288230376151711744
  have sp := len_eq ▸ (A.span A 0 (x := z) (by simp) (by simp) ω).2.1
  --> sp : 65536 * (z - ↑lo) ≤ ↑(f - 1) + ↑len
  subst yb top
  --> t_eq : t = (y - cy (k / 32)) * 65536 + (f - 1) % 65536;  l : cy (k / 32) ≤ y
  --> u : raw k (cy (k / 32)) ≤ t
  --> b : smul len (if t + len ≤ raw (k + 1) (cy (k / 32)) ∧ … then rabs k * 65536 else 5629499534213120) 1 < 288230376151711744
  --> e_eq : e = smul len (if t + len ≤ raw (k + 1) (cy (k / 32)) ∧ … then rabs k * 65536 else 5629499534213120) 1
  --> w : t ≤ raw (k + 1) (cy (k / 32))
  --> s : (len * if t + len ≤ raw (k + 1) (cy (k / 32)) ∧ … then rabs k * 65536 else 5629499534213120) ≤ smul len (if t + len ≤ raw (k + 1) (cy (k / 32)) ∧ … then rabs k * 65536 else 5629499534213120) 1 * 1 * 4294967296 ∧ len < 288230376151711744
  --> E : perr lo hi f tb = if k < 32 * NC ∧ cy (k / 32) ≤ y ∧ raw k (cy (k / 32)) ≤ t ∧ t ≤ raw (k + 1) (cy (k / 32)) then e else 288230376151711744
  --> ⊢ ∃ k_1, … ≤ ↑(smul len (if t + len ≤ raw (k + 1) (cy (k / 32)) ∧ … then rabs k * 65536 else 5629499534213120) 1)
  have r0 := raw_def (j := k) (k := k); have r1 := raw_def (j := k) (k := k + 1)
  --> r0 : ↑(raw k (cy (k / 32))) = kn k - 65536 * ↑(cy (k / 32))
  --> r1 : ↑(raw (k + 1) (cy (k / 32))) = kn (k + 1) - 65536 * ↑(cy (k / 32))
  have pv : pg (65536 * cy (k / 32) + t) = pval lo f tb / 2~40 := by
    rw [pg_seg h le_rfl (by lin! [r0, u]) (by lin! [r1, w]), pg_kn h.le]
    --> ⊢ ↑(cv0 (k / 32)) * 131072 + ↑(clen (k / 32)) * (base (k / 32) * ↑(ups k) + ↑(cstep (k / 32)) * ↑(ssum (k / 32) (k % 32))) / 1099511627776 + sl k * (65536 * ↑(cy (k / 32)) + ↑t - kn k) = pval lo f tb / 1099511627776
    simp only [pval_eq, plain, ← y_eq, ← k_eq, ← t_eq, sl, base, kn]; push_cast; ring
  obtain ⟨j, e⟩ : ∃ j, j = (lo + (f - 1) / 65536) / 2~62 := ⟨_, rfl⟩
  have T : 65536 * (lo + (f - 1 : ℕ) / 65536 - j * 2~62 + tb : ℝ) = 65536 * cy (k / 32) + t := by lin! [e, y_eq, t_eq]
  have B : j * 2~62 ≤ lo + (f - 1 : ℕ) / (65536 : ℝ) := by lin! [e]
  have g := G_eq o j ⟨B, by lin! [e]⟩
  --> g : G tb (↑lo + ↑(f - 1) / 65536) = pg (65536 * (↑lo + ↑(f - 1) / 65536 - ↑j * 4611686018427387904 + ↑tb)) + ↑j * (131072 * ↑tb)
  rw [T, pv] at g
  --> g : G tb (↑lo + ↑(f - 1) / 65536) = pval lo f tb / 1099511627776 + ↑j * (131072 * ↑tb)
  use i * 2 + j
  --> ⊢ |G tb (z + ↑i * 9223372036854775808) - ↑(i * 2 + ↑j) * (131072 * ↑tb) - pval lo f tb / 1099511627776| ≤ …
  rw [show (i * 2~63 : ℝ) = (i * 2 : ℤ) * 2~62 by push_cast; ring, G_add o, Int.cast_add, Int.cast_natCast]
  --> ⊢ |G tb z + ↑(i * 2) * (131072 * ↑tb) - (↑(i * 2) + ↑j) * (131072 * ↑tb) - pval lo f tb / 1099511627776| ≤ …
  have bot := A.bot
  --> bot : ↑(f - 1) ≤ 65536 * (z - ↑lo)
  split_ifs at s ⊢ with c
  --> c : t + len ≤ raw (k + 1) (cy (k / 32)) ∧ y + len / 65536 + 2 ≤ tb + 4611686018427387904
  --> s : len * (rabs k * 65536) ≤ smul len (rabs k * 65536) 1 * 1 * 4294967296 ∧ len < 288230376151711744
  --> ⊢ … ≤ ↑(smul len (rabs k * 65536) 1)
  · rw [G_eq o j (by lin! [B, bot, sp, c, e, y_eq]), pg_seg (s := 65536 * cy (k / 32) + t) h (by lin! [r0, u]) (by lin! [T, bot]) (by lin! [T, sp, c, r1])]
    --> ⊢ |pg (65536 * ↑(cy (k / 32)) + ↑t) + sl k * (65536 * (z - ↑j * 4611686018427387904 + ↑tb) - (65536 * ↑(cy (k / 32)) + ↑t)) + ↑j * (131072 * ↑tb) + ↑(i * 2) * (131072 * ↑tb) - (↑(i * 2) + ↑j) * (131072 * ↑tb) - pval lo f tb / 1099511627776| ≤ ↑(smul len (rabs k * 65536) 1)
    lin! [pv, s, amul (sl_spec h).2.1 (show |65536 * (z - j * 2~62 + tb) - (65536 * cy (k / 32) + t)| ≤ len by lin! [T, sp, bot])]
  --> c : ¬(t + len ≤ raw (k + 1) (cy (k / 32)) ∧ y + len / 65536 + 2 ≤ tb + 4611686018427387904)
  --> s : len * 5629499534213120 ≤ smul len 5629499534213120 1 * 1 * 4294967296 ∧ len < 288230376151711744
  --> ⊢ … ≤ ↑(smul len 5629499534213120 1)
  · lin! [g, s, sp, G_lipC o (lo + (f - 1 : ℕ) / 65536) z (by linarith)]

noncomputable def lst (tb : ℕ) : ℕ := if tb = 0 then 28672 else 4096
noncomputable def Hm (tb f : ℕ) : ℝ → ℝ := if f = 0 then fun x => x else if tb = 0 then Hf (f - 1) else Hi (f - 1)
@[fun_prop] lemma lip_Hm : Lip (Hm tb f) := by unfold Hm; /-> ⊢ Lip (if f = 0 then fun x => x else if tb = 0 then Hf (f - 1) else Hi (f - 1)) -/ split_ifs <;> fun_prop
lemma lift_Hm (tb : ℕ) (h : f < 5) : Lift (Mc (fam (lst tb) f)) (Hm tb f) := by
  unfold fam lst Hm; split_ifs
  --> h✝ : f = 0  ⊢ Lift (Mc 0) fun x => x
  · simpa [Mc] using! lift_iw 0 0
  --> h✝¹ : ¬f = 0;  h✝ : tb = 0  ⊢ Lift (Mc (28672 + (f - 1))) (Hf (f - 1))
  all_goals simp [Mc_letter (a := f - 1) ω, lift_fl, lift_il]
noncomputable def wt (f : ℕ) : ℝ := if f = 0 then -4 else 1
noncomputable def logs (tb : ℕ) (x : ℝ) : ℝ := if tb = 0 then 2~77 * ∑ a ∈ range 4, Real.log (Gn (fl a) x) - G0 * 2~17 else -(C0 * 2~17)
/-- The two residuals, the second up to a multiple of 2^79. -/
noncomputable def res (tb : ℕ) (x : ℝ) : ℝ := ∑ f ∈ range 5, wt f * G tb (Hm tb f x) + logs tb x
@[fun_prop] lemma lip_logs : Lip (logs tb) := by
  have := lip_sum (range 4) fun a => (lift_fl a).sl.lip_log
  --> this : Lip fun x => ∑ i ∈ range 4, Real.log (Gn (fl i) x)
  unfold logs; split_ifs; /-> h✝ : tb = 0  ⊢ Lip fun x => 151115727451828646838272 * ∑ a ∈ range 4, Real.log (Gn (fl a) x) - 2163216933073925888 * 131072 -/ exacts [lip_sub (lip_mul lip_const this) lip_const, lip_const]
@[fun_prop] lemma lip_res : Lip (res tb) := by unfold res; /-> ⊢ Lip fun x => ∑ f ∈ range 5, wt f * G tb (Hm tb f x) + logs tb x -/ fun_prop
noncomputable def Pts (v : V) (CH FR : ℕ → ℕ) (pb p tb f : ℕ) : Prop := Pt (Mc (fam (lst tb) f) v) (CH (2 * (pb + (3 * f + p)))) (CH (2 * (pb + (3 * f + p)) + 1)) (FR (3 * f + p))
lemma rsum_spec (e : ∀ f < 5, Pts v CH FR pb p tb f) (d : Dir v x) (o : Half tb) (b : rerr CH FR pb p tb < 2~58) :
    ∃ k : ℤ, |res tb x - logs tb x - k * (2~17 * tb) - rsum CH FR pb p tb| ≤ rerr CH FR pb p tb := by
  rw [rerr_eq] at *
  choose! k h using fun f (l : f < 5) => (e f l).val ((lift_Hm tb l).dir d) o
  --> k : ℕ → ℤ
  --> h : ∀ f < 5, perr (CH (2 * (pb + (3 * f + p)))) (CH (2 * (pb + (3 * f + p)) + 1)) (FR (3 * f + p)) tb < 288230376151711744 → |G tb (Hm tb f x) - ↑(k f) * (131072 * ↑tb) - pval (CH (2 * (pb + (3 * f + p)))) (FR (3 * f + p)) tb / 1099511627776| ≤ ↑(perr (CH (2 * (pb + (3 * f + p)))) (CH (2 * (pb + (3 * f + p)) + 1)) (FR (3 * f + p)) tb)
  --> ⊢ (long)
  have h (f : ℕ) (l : f < 5) := (fun q => le_min (h f l q) ((h f l q).trans (cle q.le))) (by interval_cases f <;> simp only [Nat.reduceMul] <;> omega)
  --> h : ∀ f < 5, … ≤ min … ↑288230376151711744  ⊢ (long)
  refine ⟨k 1 + k 2 + k 3 + k 4 - 4 * k 0, ?_⟩
  simp only [Nat.forall_lt_succ_right, Nat.reduceMul] at h
  simp only [res, rsum, wt, sum_range_succ, sum_range_zero, Nat.reduceMul, Nat.reduceEqDiff, reduceIte]; push_cast; lin! [h]
lemma points_spec {n w0 w1 w2 w3 a h prec nf : ℕ} (E : ∀ i, CH i = (chain (before CH i) i 6)⟦⟧ (lst tb) a h 0) (l : n ≤ 120 ∧ a + 2 * h ≤ 2~62 ∧ pb = 3 * ((n + 4) / 5) ∧ p < 3 ∧ f < nf ∧ nf ≤ 5)
    (w : ∀ p < pb + 3 * nf, arc (CH (2 * p)) (CH (2 * p + 1)) < 2~60) (F : ∀ i, FR i = (fine (CH (2 * (pb + i))) (CH (2 * (pb + i) + 1)) i prec)⟦⟧ (lst tb) a h) :
    Pts (iw n WD (vec (a + p * h))) CH FR pb p tb f := by
  have := chain_spec (k := 3) (x := a + p * h) E l.1 (f + (n + 4) / 5) p ω (fun _ _ => w _ ω) (by unfold Code fam lst; split_ifs <;> omega) (by simp)
  --> this : Enc (Mc (fam (lst tb) (f + (n + 4) / 5 - (n + 4) / 5)) (suffix 5 n (wd w0 w1 w2 w3) ((n + 4) / 5 - (f + (n + 4) / 5)) (vec (↑a + ↑p * ↑h)))) (CH (2 * ((f + (n + 4) / 5) * 3 + p))) (CH (2 * ((f + (n + 4) / 5) * 3 + p) + 1))
  rw [show (f + (n + 4) / 5) * 3 + p = pb + (3 * f + p) from ω] at this
  --> this : Enc … (CH (2 * (pb + (3 * f + p)))) (CH (2 * (pb + (3 * f + p)) + 1))
  rw [Pts, F]
  --> ⊢ Pt (Mc (fam (lst tb) f) …) (CH (2 * (pb + (3 * f + p)))) (CH (2 * (pb + (3 * f + p)) + 1)) (fine (CH (2 * (pb + (3 * f + p)))) (CH (2 * (pb + (3 * f + p)) + 1)) (3 * f + p) prec n w0 w1 w2 w3 (lst tb) a h)
  exact Enc.pt (by simpa [suffix] using this) (w _ ω) l.1 (by nlinarith [show (3 * f + p) % 3 ≤ 2 from ω]) (by simp [show (3 * f + p) / 3 = f from ω, show p % 3 = p from ω])

lemma sum_chunks (g : ℕ → ℝ) (klo khi : ℕ) : ∑ k ∈ Ico klo khi, g k = ∑ i ∈ range (chunks klo khi), ∑ k ∈ Ico (max (32 * (klo / 32 + i)) klo) (min (32 * (klo / 32 + i) + 32) khi), g k := by
  rw [← sum_fiberwise_of_maps_to (t := range (chunks klo khi)) (g := (· / 32 - klo / 32)) (by simp [chunks]; /-> ⊢ ∀ (i : ℕ), klo ≤ i → i < khi → i / 32 - klo / 32 < (khi + 31) / 32 - klo / 32 -/ omega)]
  --> ⊢ ∑ j ∈ range (chunks klo khi), ∑ i ∈ Ico klo khi with i / 32 - klo / 32 = j, g i = …
  congr! 2; ext; simp; /-> a✝¹ : x✝ ∈ range (chunks klo khi)  ⊢ (klo ≤ a✝ ∧ a✝ < khi) ∧ a✝ / 32 - klo / 32 = x✝ ↔ (32 * (klo / 32 + x✝) ≤ a✝ ∧ klo ≤ a✝) ∧ a✝ < 32 * (klo / 32 + x✝) + 32 ∧ a✝ < khi -/ omega
noncomputable def rel (x dl : ℕ) : ℝ := min 1 (x / dl)
noncomputable def mom (p j dl k : ℕ) : ℝ := rabs k * rel (clen (k / 32) * wid k) dl ^ j * rel (clen (k / 32) * 65536) dl ^ (p - j)
lemma mom_nn : 0 ≤ mom p j dl k := by unfold mom rel; /-> ⊢ 0 ≤ ↑(rabs k) * min 1 (↑(clen (k / 32) * wid k) / ↑dl) ^ j * min 1 (↑(clen (k / 32) * 65536) / ↑dl) ^ (p - j) -/ positivity
lemma frac_spec (x dl : ℕ) : |rel x dl| ≤ frac x dl / 65536 := by
  rw [rel, abs_of_nonneg (by positivity), frac]; split_ifs
  --> h✝ : x / 65536 < dl / 65536  ⊢ min 1 (↑x / ↑dl) ≤ ↑(x / (dl / 65536) + 1) / 65536
  · have p : 0 < dl / 65536 := ω; have : 0 < dl := ω
    apply min_le_of_right_le; field_simp
    --> ⊢ ↑x * 65536 ≤ ↑dl * ↑(x / (dl / 65536) + 1)
    lin! [Nat.lt_mul_div_succ x p, Nat.mul_le_mul_left (x / (dl / 65536) + 1) (dl.div_mul_le_self 65536)]
  --> h✝ : ¬x / 65536 < dl / 65536  ⊢ min 1 (↑x / ↑dl) ≤ ↑65536 / 65536
  · simp
lemma scaled_spec (m p : ℕ) {u v : ℕ} (a : |x| ≤ u / 65536) (b : |y| ≤ v / 65536) : m * (if p = 0 then 1 else if p = 1 then x else x * y) ≤ scaled m p u v / 65536 := by
  rw [scaled]; /-> ⊢ … ≤ ↑(if p = 0 then m * 65536 else if p = 1 then m * u else (m * u / 4096 + 1) * v / 16 + 1) / 65536 -/ split_ifs <;> lin! [amul (ab (nn m)) a, amul (ab (nn m)) (amul a b), Nat.mul_le_mul_right v (show m * u ≤ (m * u / 4096 + 1) * 4096 from ω)]
lemma segmoms_spec (h : j ≤ p ∧ p ≤ 2) (klo khi dl : ℕ) : ∑ k ∈ Ico klo khi, mom p j dl k ≤ segmoms klo (khi - klo) p j dl / 65536 := by
  rw [sum_Ico_eq_sum_range]
  --> ⊢ ∑ k ∈ range (khi - klo), mom p j dl (klo + k) ≤ ↑(segmoms klo (khi - klo) p j dl) / 65536
  induction khi - klo with
  --> ⊢ ∑ k ∈ range 0, mom p j dl (klo + k) ≤ ↑(segmoms klo 0 p j dl) / 65536
  | zero => simp [segmoms_eq]
  | succ n i =>
    --> n : ℕ;  i : ∑ k ∈ range n, mom p j dl (klo + k) ≤ ↑(segmoms klo n p j dl) / 65536
    --> ⊢ ∑ k ∈ range (n + 1), mom p j dl (klo + k) ≤ ↑(segmoms klo (n + 1) p j dl) / 65536
    rw [segmoms_eq]; simp only [Nat.succ_ne_zero, if_false, Nat.add_sub_cancel, segmom_eq, plain, ← apply_ite (frac · dl)]
    --> ⊢ … ≤ ↑(segmoms klo n p j dl + scaled (rabs (klo + n)) p (frac (if j = 0 then clen ((klo + n) / 32) * 65536 else clen ((klo + n) / 32) * wid (klo + n)) dl) (frac (if j = 2 then clen ((klo + n) / 32) * wid (klo + n) else clen ((klo + n) / 32) * 65536) dl)) / 65536
    grw [sum_range_succ, i, Nat.cast_add, add_div, ← scaled_spec _ _ (frac_spec ..) (frac_spec ..), mom]
    --> ⊢ ↑(segmoms klo n p j dl) / 65536 + ↑(rabs (klo + n)) * rel (clen ((klo + n) / 32) * wid (klo + n)) dl ^ j * rel (clen ((klo + n) / 32) * 65536) dl ^ (p - j) ≤ ↑(segmoms klo n p j dl) / 65536 + ↑(rabs (klo + n)) * if p = 0 then 1 else if p = 1 then rel … dl else rel (if j = 0 then clen ((klo + n) / 32) * 65536 else …) dl * rel (if j = 2 then clen ((klo + n) / 32) * wid (klo + n) else clen ((klo + n) / 32) * 65536) dl
    obtain ⟨a, b⟩ := h
    --> a : j ≤ p;  b : p ≤ 2
    interval_cases p <;> interval_cases j <;> simp [sq, mul_assoc]
lemma moment_spec (p j long dl : ℕ) (h : j ≤ p ∧ p ≤ 2 ∧ khi ≤ 32 * NC) : ∑ k ∈ Ico klo khi, mom p j dl k ≤ moment klo khi p j long dl / 65536 := by
  rw [sum_chunks, moment_eq, Nat.cast_sum, sum_div]
  --> ⊢ ∑ i ∈ range (chunks klo khi), ∑ k ∈ Ico (max (32 * (klo / 32 + i)) klo) (min (32 * (klo / 32 + i) + 32) khi), mom p j dl k ≤ ∑ i ∈ range (chunks klo khi), ↑(chunkmom (klo / 32 + i) klo khi p j long dl) / 65536
  refine sum_le_sum fun i m => ?_
  --> i : ℕ;  m : i ∈ range (chunks klo khi)
  --> ⊢ ∑ k ∈ Ico (max (32 * (klo / 32 + i)) klo) (min (32 * (klo / 32 + i) + 32) khi), mom p j dl k ≤ ↑(chunkmom (klo / 32 + i) klo khi p j long dl) / 65536
  have l : klo / 32 + i < NC := by simp [chunks] at m; /-> m : i < (khi + 31) / 32 - klo / 32 -/ omega
  generalize klo / 32 + i = c at *
  --> c : ℕ;  l : c < NC
  --> ⊢ ∑ k ∈ Ico (max (32 * c) klo) (min (32 * c + 32) khi), mom p j dl k ≤ ↑(chunkmom c klo khi p j long dl) / 65536
  rw [chunkmom]; split_ifs with _ e
  on_goal 3 => exact segmoms_spec ω ..
  --> _ : clen c < long;  e : clen c < dl / 65536
  --> ⊢ … ≤ ↑(scaled (cmom c j) p (frac (clen c * 65536) dl) (frac (clen c * 65536) dl)) / 65536
  all_goals
    have M (j : ℕ) (h : j ≤ 2) : ∑ i ∈ range 32, rabs (32 * c + i) * (wid (32 * c + i) / 65536 : ℝ) ^ j ≤ cmom c j := by
      have : msum c j / (if j = 0 then 1 else 65536) ≤ (cmom c j : ℝ) := by have := chunk_ok l; generalize msum = f at this ⊢; interval_cases j <;> norm_num <;> lin! [this]
      grw [← this, msum, Nat.cast_sum, sum_div]
      refine sum_le_sum fun i m => ?_
      have r := (knot_ok (k := 32 * c + i) (by rw [mem_range] at m; omega)).1
      generalize 32 * c + i = k at r ⊢
      rw [knotmom]; generalize rabs k = a, wid k = b at r ⊢
      interval_cases j <;> norm_num -implicitDefEqProofs
      · split_ifs <;> lin! [r]
      · linarith
      · lin! [Nat.mul_le_mul_right b (show a * b ≤ (a * b / 65536 + 1) * 65536 from ω)]
    grw [← scaled_spec _ _ (frac_spec ..) (frac_spec ..), sum_le_sum_of_subset_of_nonneg (Ico_subset_Ico (le_max_left ..) (min_le_left ..)) fun _ _ _ => mom_nn]
    rw [show ∀ x : ℝ, (if p = 0 then 1 else if p = 1 then x else x * x) = x ^ p by have := h.2.1; interval_cases p <;> simp [sq], sum_Ico_eq_sum_range, Nat.add_sub_cancel_left]
    have r0 (x : ℕ) : 0 ≤ rel x dl := by unfold rel; positivity
    have := r0 (clen c * 65536)
    grw [← M _ ω, sum_mul, ← pow_mul_pow_sub _ h.1]
    refine sum_le_sum fun i m => ?_
    have := knot_ok (k := 32 * c + i) (by rw [mem_range] at m; omega); have := ups_eq (32 * c + i + 1)
    rw [mom, show (32 * c + i) / 32 = c by rw [mem_range] at m; omega, ← mul_assoc, mul_assoc _ ((_ / _ : ℝ) ^ _)]
    gcongr _ * ?_ * _
  --> m✝ : i✝ ∈ range (chunks klo khi)
  --> M : ∀ j ≤ 2, ∑ i ∈ range 32, ↑(rabs (32 * c + i)) * (↑(wid (32 * c + i)) / 65536) ^ j ≤ ↑(cmom c j)
  --> r0 : ∀ (x : ℕ), 0 ≤ rel x dl;  this✝¹ : 0 ≤ rel (clen c * 65536) dl;  m : i ∈ range 32
  --> this : ups (32 * c + i + 1) = field (32 * c + i + 1) % 65536
  --> ⊢ rel (clen c * wid (32 * c + i)) dl ^ j ≤ (↑(wid (32 * c + i)) / 65536) ^ j * rel (clen c * 65536) dl ^ j
  · rw [← mul_pow]; gcongr; /-> ⊢ 0 ≤ rel (clen c * wid (32 * c + i)) dl -/ exact r0 _
    --> ⊢ rel (clen c * wid (32 * c + i)) dl ≤ ↑(wid (32 * c + i)) / 65536 * rel (clen c * 65536) dl
    rw [rel.eq_1 (_ * 65536), min_eq_right (div_le_one_of_le₀ (cle ω) (nn _))]; /-> ⊢ rel (clen c * wid (32 * c + i)) dl ≤ ↑(wid (32 * c + i)) / 65536 * (↑(clen c * 65536) / ↑dl) -/ exact min_le_of_right_le (le_of_eq (by push_cast; /-> ⊢ ↑(clen c) * ↑(wid (32 * c + i)) / ↑dl = ↑(wid (32 * c + i)) / 65536 * (↑(clen c) * 65536 / ↑dl) -/ ring))
  --> m✝ : i✝ ∈ range (chunks klo khi);  e : ¬clen c < dl / 65536
  --> M : ∀ j ≤ 2, ∑ i ∈ range 32, ↑(rabs (32 * c + i)) * (↑(wid (32 * c + i)) / 65536) ^ j ≤ ↑(cmom c j)
  --> r0 : ∀ (x : ℕ), 0 ≤ rel x dl;  this✝¹ : 0 ≤ rel (clen c * 65536) dl;  m : i ∈ range 32
  --> this : ups (32 * c + i + 1) = field (32 * c + i + 1) % 65536
  --> ⊢ rel (clen c * wid (32 * c + i)) dl ^ j ≤ (↑(wid (32 * c + i)) / 65536) ^ 0 * rel (clen c * 65536) dl ^ j
  · rw [pow_zero, one_mul]; unfold rel; gcongr; /-> ⊢ wid (32 * c + i) ≤ 65536 -/ omega
end Ly

end
end

section -- Ly.Mob

/-! A Möbius map that is nearly the identity, and what it does to a ramp. -/
noncomputable section
namespace Ly
macro:50 "U01 " x:term:max : term => `(0 ≤ $x ∧ $x ≤ (1 : ℝ))
variable {u f g : ℝ → ℝ} {e γ γ' μ m x y z w w' p q c : ℝ}
lemma ab1 (h : U01 x) : |x| ≤ 1 := λ'
lemma abs_cancel (h : |x * y| ≤ z) (l : c ≤ y) (p : 0 < c := by norm_num) : |x| ≤ z / c := by
  grw [le_div_iff₀ p, ← h, abs_mul, l, ← le_abs_self y]

structure Mob (u : ℝ → ℝ) (e γ : ℝ) : Prop where
  small : |e| ≤ 1 / 8 ∧ 1 / 2~47 ≤ γ ∧ γ ≤ 1 / 2~10
  pos : ∀ x w, U01 x → |w * (1 - x) - (1 + e) * (1 - w) * x| ≤ 2 / 2~47 → |u x - w| ≤ 3.5 * γ
  slope : ∃ s : ℝ → ℝ → ℝ, ∀ x y, U01 x → U01 y → u y - u x = (y - x) * s x y ∧ |s x y - (1 + e * (1 - x - y))| ≤ 1.6 * e ^ 2 + 12 * γ ∧ 5 / 6 ≤ s x y ∧
    ∀ z, U01 z → |s x y - s y z| ≤ 1.36 * (|e| + 6.7 * γ) * |z - x|
lemma mob_of (M : ∀ x, U01 x → (u x - u 0) * (1 - x) = μ * (u 1 - u x) * x) (he : |e| ≤ 1 / 8) (hg : γ' + |m - (1 + e) * (1 - m)| + 1 / 2~47 ≤ γ ∧ γ ≤ 1 / 2~10)
    (h : 0 ≤ u 0 ∧ u 0 ≤ γ' ∧ 1 - γ' ≤ u 1 ∧ u 1 ≤ 1 ∧ m - γ' ≤ u 0.5 ∧ u 0.5 ≤ m) : Mob u e γ := by
  have l : |1 + e| ≤ 1.125 := λ'
  have a : |u 0.5 - u 0 - (1 + e) * (u 1 - u 0.5)| ≤ 3.125 * (γ - 1 / 2~47) := by lin [amul l (show |1 - u 1 - (m - u 0.5)| ≤ γ' from λ')]
  have d : |μ - 1 - e| ≤ 6.7 * (γ - 1 / 2~47) := by
    have : 467 / 1000 ≤ u 1 - u 0.5 := le_of_not_ge fun t => by lin [mm t (show 0 ≤ 2 + e from λ')]
    lin [abs_cancel (x := μ - 1 - e) (z := 3.125 * (γ - 1 / 2~47)) (by lin! [a, M 0.5 λ']) this]
  have h : 0 ≤ u 0 ∧ u 0 ≤ γ - 1 / 2~47 ∧ 1 - u 1 ≤ γ - 1 / 2~47 ∧ u 1 ≤ 1 ∧ γ ≤ 1 / 2~10 := λ'
  clear * - h d M he l
  have k : |μ - 1| ≤ 0.132 := λ'
  have D : |u 1 - u 0| ≤ 1 := λ'
  have N (x : ℝ) (i : U01 x) : 217 / 250 ≤ 1 + (μ - 1) * x := by lin! [amul k (ab1 i)]
  have N0 (x : ℝ) (i : U01 x) : 1 + (μ - 1) * x ≠ 0 := by linarith [N x i]
  refine ⟨λ', fun x w i t => ?_, fun x y => (u 1 - u 0) * μ / (1 + (μ - 1) * x) / (1 + (μ - 1) * y), fun x y i j => ?_⟩
  --> x w : ℝ;  i : 0 ≤ x ∧ x ≤ 1;  t : |w * (1 - x) - (1 + e) * (1 - w) * x| ≤ 2 / 140737488355328
  --> ⊢ |u x - w| ≤ 3.5 * γ
  · have := abs_cancel (x := (u 1 - u x) * x) (z := 1 / 4) (by lin! [congr(x * $(M x i)), amul D (show |x * (1 - x)| ≤ 1 / 4 by lin! [mm i.1 i.2, sq_nonneg (2 * x - 1)])]) (N x i)
    --> this : |(u 1 - u x) * x| ≤ 1 / 4 / (217 / 250)
    have := abs_cancel (x := u x - w) (y := 1 + e * x) (z := 3.06 * γ) (c := 7 / 8)
      (by lin [M x i, amul d this, amul (ab (sub_nonneg.2 i.2)) ((ab h.1).trans h.2.1), amul (amul l (ab i.1)) (show |1 - u 1| ≤ γ - 1 / 2~47 from λ'), mm (h.1.trans h.2.1) i.2]) (by lin! [amul he (ab1 i)])
    --> this : |u x - w| ≤ 3.06 * γ / (7 / 8)
    lin! [this, h]
  --> x y : ℝ;  i : 0 ≤ x ∧ x ≤ 1;  j : 0 ≤ y ∧ y ≤ 1  ⊢ (long)
  have nx := N0 x i; have ny := N0 y j
  --> nx : 1 + (μ - 1) * x ≠ 0;  ny : 1 + (μ - 1) * y ≠ 0  ⊢ (long)
  dsimp only; generalize hs : (u 1 - u 0) * μ / (1 + (μ - 1) * x) / (1 + (μ - 1) * y) = s
  --> s : ℝ;  hs : (u 1 - u 0) * μ / (1 + (μ - 1) * x) / (1 + (μ - 1) * y) = s
  --> ⊢ u y - u x = (y - x) * s ∧ |s - (1 + e * (1 - x - y))| ≤ 1.6 * e ^ 2 + 12 * γ ∧ 5 / 6 ≤ s ∧ ∀ (z : ℝ), 0 ≤ z ∧ z ≤ 1 → |s - (u 1 - u 0) * μ / (1 + (μ - 1) * y) / (1 + (μ - 1) * z)| ≤ 1.36 * (|e| + 6.7 * γ) * |z - x|
  have o : |1 - x - y| ≤ 1 := by lin! [i, j]
  have b : |s - (1 + e * (1 - x - y))| ≤ 1.6 * e ^ 2 + 12 * γ := by
    have : |(x + y) ^ 2 - x - y - x * y * (1 + (μ - 1) * (1 - x - y))| ≤ 1.132 := by
      lin! [amul (amul (ab1 i) (ab1 j)) (amul k o), mm i.1 i.2, mm j.1 j.2, mm i.1 j.1, mm i.1 j.2, i, sq_nonneg (2 * x - 1), sq_nonneg (2 * y - 1)]
    rw [div_eq_iff ny, div_eq_iff nx] at hs
    --> hs : (u 1 - u 0) * μ = s * (1 + (μ - 1) * y) * (1 + (μ - 1) * x)
    have := abs_cancel (x := s - (u 1 - u 0) * (1 + (μ - 1) * (1 - x - y))) (abs_cancel (z := 1.132 * (μ - 1) ^ 2) (by lin! [hs, amul (amul D this) (ab (sq_nonneg (μ - 1)))]) (N x i)) (N y j)
    --> this : |s - (u 1 - u 0) * (1 + (μ - 1) * (1 - x - y))| ≤ 1.132 * (μ - 1) ^ 2 / (217 / 250) / (217 / 250)
    lin! [this, h, sq_nonneg e, amul d o, amul d (show |μ - 1 + e| ≤ 0.26 by lin! [k, he]), amul (amul k o) (show |u 1 - u 0 - 1| ≤ 2 * γ by lin! [h])]
  have r : 5 / 6 ≤ s ∧ |s| ≤ 1.17 := by lin! [b, h, amul he o, amul he he]
  refine ⟨?_, b, r.1, fun z t => ?_⟩
  --> ⊢ u y - u x = (y - x) * s
  · rw [← hs, mul_div, mul_div, eq_div_iff ny, eq_div_iff nx]; /-> ⊢ (u y - u x) * (1 + (μ - 1) * y) * (1 + (μ - 1) * x) = (y - x) * ((u 1 - u 0) * μ) -/ linear_combination (1 + (μ - 1) * x) * M y j - (1 + (μ - 1) * y) * M x i
  --> z : ℝ;  t : 0 ≤ z ∧ z ≤ 1
  have nz := N0 z t
  --> nz : 1 + (μ - 1) * z ≠ 0
  have := amul r.2 (amul (show |μ - 1| ≤ |e| + 6.7 * γ by lin! [d]) (le_refl |z - x|))
  --> this : |s * ((μ - 1) * (z - x))| ≤ 1.17 * ((|e| + 6.7 * γ) * |z - x|)
  refine (abs_cancel (le_of_eq_of_le ?_ this) (N z t)).trans (by lin! [this])
  --> ⊢ |(s - …) * (1 + (μ - 1) * z)| = |s * ((μ - 1) * (z - x))|
  rw [← hs]; congr 1; generalize μ - 1 = t at nx ny nz ⊢; field_simp; /-> t : ℝ;  nx : 1 + t * x ≠ 0;  ny : 1 + t * y ≠ 0;  nz : 1 + t * z ≠ 0  ⊢ (u 1 - u 0) * μ * (1 + t * z - (1 + t * x)) = (u 1 - u 0) * μ * t * (z - x) -/ ring

lemma Mob.apart (M : Mob u e γ) (i : U01 x) (j : U01 y) : |y - x| ≤ 1.2 * |u y - u x| := by
  obtain ⟨s, h⟩ := M.slope; obtain ⟨a, -, b, -⟩ := h x y i j
  --> s : ℝ → ℝ → ℝ
  --> h : ∀ (x y : ℝ), 0 ≤ x ∧ x ≤ 1 → 0 ≤ y ∧ y ≤ 1 → u y - u x = (y - x) * s x y ∧ |s x y - (1 + e * (1 - x - y))| ≤ 1.6 * e ^ 2 + 12 * γ ∧ 5 / 6 ≤ s x y ∧ ∀ (z : ℝ), 0 ≤ z ∧ z ≤ 1 → |s x y - s y z| ≤ 1.36 * (|e| + 6.7 * γ) * |z - x|
  --> a : u y - u x = (y - x) * s x y;  b : 5 / 6 ≤ s x y
  rw [a]; /-> ⊢ |y - x| ≤ 1.2 * |(y - x) * s x y| -/ linarith [abs_cancel (x := y - x) le_rfl b]
lemma Mob.gap (M : Mob u e γ) (i : (U01 x) ∧ |u x - w| ≤ 3.5 * γ) (j : (U01 y) ∧ |u y - w'| ≤ 3.5 * γ) (l : w ≤ w') : |y - x| ≤ 1.2 * (w' - w + 7 * γ) :=
  (M.apart i.1 j.1).trans λ'
lemma Mob.chord (M : Mob u e γ) (i : (U01 x) ∧ |u x - w| ≤ 3.5 * γ) (j : (U01 y) ∧ |u y - w'| ≤ 3.5 * γ) (k : (U01 z) ∧ |u z - (w + m * (w' - w))| ≤ 3.5 * γ)
    (t : U01 m) (l : w ≤ w' ∧ w' - w ≤ c ∧ c ≤ 1) : |x + m * (y - x) - z| ≤ 13 * γ + 0.6 * |e| * c ^ 2 := by
  have n : U01 (x + m * (y - x)) := by lin! [mm i.1.1 t.2, mm i.1.2 t.2, mm j.1.1 t.1, mm j.1.2 t.1]
  have L : |y - x| ≤ 1.2 * (c + 7 * γ) := by linarith [M.gap i j l.1, l.2.1]
  refine (M.apart k.1 n).trans ?_
  --> ⊢ 1.2 * |u (x + m * (y - x)) - u z| ≤ 13 * γ + 0.6 * |e| * c ^ 2
  obtain ⟨⟨he, g0, g1⟩, -, s, h⟩ := M
  --> he : |e| ≤ 1 / 8;  g0 : 1 / 140737488355328 ≤ γ;  g1 : γ ≤ 1 / 1024;  s : ℝ → ℝ → ℝ
  --> h : ∀ (x y : ℝ), 0 ≤ x ∧ x ≤ 1 → 0 ≤ y ∧ y ≤ 1 → u y - u x = (y - x) * s x y ∧ |s x y - (1 + e * (1 - x - y))| ≤ 1.6 * e ^ 2 + 12 * γ ∧ 5 / 6 ≤ s x y ∧ ∀ (z : ℝ), 0 ≤ z ∧ z ≤ 1 → |s x y - s y z| ≤ 1.36 * (|e| + 6.7 * γ) * |z - x|
  have g0 : 0 ≤ γ := by linarith
  have o : |y - x| ≤ 1 := λ'
  obtain ⟨a, -, -, b⟩ := h _ _ i.1 n
  --> a : u (x + m * (y - x)) - u x = (x + m * (y - x) - x) * s x (x + m * (y - x))
  --> b : ∀ (z : ℝ), 0 ≤ z ∧ z ≤ 1 → |s x (x + m * (y - x)) - s (x + m * (y - x)) z| ≤ 1.36 * (|e| + 6.7 * γ) * |z - x|
  have b := amul (amul (show |m * (1 - m)| ≤ 1 / 4 by lin! [mm t.1 t.2, sq_nonneg (2 * m - 1)]) (le_refl |y - x|)) (b y j.1)
  --> b : |m * (1 - m) * (y - x) * (s x (x + m * (y - x)) - s (x + m * (y - x)) y)| ≤ 1 / 4 * |y - x| * (1.36 * (|e| + 6.7 * γ) * |y - x|)
  rw [← abs_abs] at L o
  --> L : |(|y - x|)| ≤ 1.2 * (c + 7 * γ);  o : |(|y - x|)| ≤ 1
  lin! [b, congr((1 - m) * $a), congr(m * $((h _ _ n j.1).1)), amul (ab t.1) j.2, amul (ab (sub_nonneg.2 t.2)) i.2, k.2, mm g0 (le_of_abs_le (amul o o)), g0,
    mm (abs_nonneg e) (le_of_abs_le (amul L L)), mm (mm (abs_nonneg e) g0) (add_le_add l.2.2 g1), mm (mm (abs_nonneg e) g0) g1, mm he g0, mm (abs_nonneg e) (sq_nonneg c)]

lemma ramp_le (l : x ≤ y) : |ramp y p q - ramp x p q| ≤ |ramp y p q| - |ramp x p q| := by unfold ramp; /-> ⊢ |min y q - min y p - (min x q - min x p)| ≤ |min y q - min y p| - |min x q - min x p| -/ grind
lemma ramp_abs (x p q : ℝ) : |ramp x p q| ≤ |q - p| := by unfold ramp; /-> ⊢ |min x q - min x p| ≤ |q - p| -/ grind
lemma ramp_major (h : ∀ x y, U01 x → U01 y → x ≤ y → |f y - f x| ≤ g y - g x) (i : U01 x) (j : U01 y) (a : U01 p) (b : U01 q) (l : x ≤ y) :
    |f (min y q) - f (min y p) - (f (min x q) - f (min x p))| ≤ |g (min y q) - g (min y p) - (g (min x q) - g (min x p))| := by
  have h (x y : ℝ) (i : U01 x) (j : U01 y) : |f y - f x| ≤ |g y - g x| := by
    obtain l | l := le_total x y
    --> l : x ≤ y
    exacts [by lin! [h x y i j l], by lin! [h y x j i l]]
  wlog o : p ≤ q generalizing p q
  --> this : ∀ {p q : ℝ}, 0 ≤ p ∧ p ≤ 1 → 0 ≤ q ∧ q ≤ 1 → p ≤ q → |f (min y q) - f (min y p) - (f (min x q) - f (min x p))| ≤ |g (min y q) - g (min y p) - (g (min x q) - g (min x p))|
  --> o : ¬p ≤ q
  · convert this b a (by linarith) using 1 <;> rw [← abs_neg] <;> ring_nf
  --> o : p ≤ q
  simp only [min_def]; /-> ⊢ |f (if y ≤ q then y else q) - f (if y ≤ p then y else p) - (f (if x ≤ q then x else q) - f (if x ≤ p then x else p))| ≤ |g (if y ≤ q then y else q) - g (if y ≤ p then y else p) - (g (if x ≤ q then x else q) - g (if x ≤ p then x else p))| -/ split_ifs <;> first | (exfalso; linarith) | simp [h, i, j, a, b]
lemma sq_major (m x y : ℝ) (l : x ≤ y) : |(y - x) * (x + y - 2 * m)| ≤ (y - m) * |y - m| - (x - m) * |x - m| := by
  rcases abs_cases (x - m) with ⟨a, _⟩ | ⟨a, _⟩ <;> rcases abs_cases (y - m) with ⟨b, _⟩ | ⟨b, _⟩ <;> rw [a, b, abs_le] <;> constructor <;> nlinarith
lemma Mob.segment (M : Mob u e γ) (lu : Lip u) (mu : Monotone u) {ρ s A ζ : ℝ} (i : (U01 p) ∧ |u p - w| ≤ 3.5 * γ) (j : (U01 q) ∧ |u q - w'| ≤ 3.5 * γ)
    (hA : |ρ| ≤ A) (hs : |s - ρ * (1 + e * (1 - 2 * m))| ≤ ζ) :
    tv (fun x => ρ * ramp (u x) w w' - s * ramp x p q) 0 1 ≤ 7 * γ * A + (ζ + A * (1.6 * e ^ 2 + 12 * γ)) * |q - p| + A * |e| * |((q - m) * |q - m| - (p - m) * |p - m|)| := by
  have A0 := (abs_nonneg _).trans hA; have := (abs_nonneg _).trans hs; have : 0 ≤ γ := by lin! [M.small]
  --> A0 : 0 ≤ A
  let g (x : ℝ) := (ζ + A * (1.6 * e ^ 2 + 12 * γ)) * x + A * |e| * ((x - m) * |x - m|)
  have k := sq_major m
  --> k : ∀ (x y : ℝ), x ≤ y → |(y - x) * (x + y - 2 * m)| ≤ (y - m) * |y - m| - (x - m) * |x - m|
  have mg : Monotone g := fun x y l => by unfold g; gcongr _ * ?_ + _ * ?_; /-> x y : ℝ;  l : x ≤ y  ⊢ (x - m) * |x - m| ≤ (y - m) * |y - m| -/ exact sub_nonneg.1 ((abs_nonneg _).trans (k x y l))
  let T (x : ℝ) := A * (|ramp (u x) w (u p)| + |ramp (u x) w' (u q)|) + |ramp (g x) (g p) (g q)|
  refine (tv_le (fun x y => T y - T x) zero_le_one (fun x y a l b => ?_) (by unfold ramp; fun_prop)).trans ?_
  --> x y : ℝ;  a : 0 ≤ x;  l : x ≤ y;  b : y ≤ 1
  --> ⊢ |ρ * ramp (u y) w w' - s * ramp y p q - (ρ * ramp (u x) w w' - s * ramp x p q)| ≤ T y - T x
  · have := ramp_major (f := fun x => ρ * u x - s * x) (g := g) (fun x y i j l => by
      --> a : 0 ≤ x✝;  l✝ : x✝ ≤ y✝;  b : y✝ ≤ 1;  i : 0 ≤ x ∧ x ≤ 1;  j : 0 ≤ y ∧ y ≤ 1
      --> ⊢ |ρ * u y - s * y - (ρ * u x - s * x)| ≤ g y - g x
      obtain ⟨t, h⟩ := M.slope; obtain ⟨a, b, -⟩ := h x y i j
      --> t : ℝ → ℝ → ℝ
      --> h : ∀ (x y : ℝ), 0 ≤ x ∧ x ≤ 1 → 0 ≤ y ∧ y ≤ 1 → u y - u x = (y - x) * t x y ∧ |t x y - (1 + e * (1 - x - y))| ≤ 1.6 * e ^ 2 + 12 * γ ∧ 5 / 6 ≤ t x y ∧ ∀ (z : ℝ), 0 ≤ z ∧ z ≤ 1 → |t x y - t y z| ≤ 1.36 * (|e| + 6.7 * γ) * |z - x|
      --> a : u y - u x = (y - x) * t x y;  b : |t x y - (1 + e * (1 - x - y))| ≤ 1.6 * e ^ 2 + 12 * γ
      have d := ab (sub_nonneg.2 l)
      --> d : |y - x| ≤ y - x
      rw [abs_le]; unfold g; lin! [congr(ρ * $a), amul (amul hA b) d, amul hs d, amul (amul hA (le_refl |e|)) (k x y l)]) ⟨a, l.trans b⟩ ⟨a.trans l, b⟩ i.1 j.1 l
    --> this : |ρ * u (min y q) - s * min y q - (ρ * u (min y p) - s * min y p) - (ρ * u (min x q) - s * min x q - (ρ * u (min x p) - s * min x p))| ≤ |g (min y q) - g (min y p) - (g (min x q) - g (min x p))|
    simp only [mg.map_min, mu.map_min] at this
    --> this : |ρ * min (u y) (u q) - s * min y q - (ρ * min (u y) (u p) - s * min y p) - (ρ * min (u x) (u q) - s * min x q - (ρ * min (u x) (u p) - s * min x p))| ≤ |min (g y) (g q) - min (g y) (g p) - (min (g x) (g q) - min (g x) (g p))|
    have := this.trans (ramp_le (mg l)); have r (p q : ℝ) := amul hA (ramp_le (p := p) (q := q) (mu l))
    --> this : … ≤ |ramp (g y) (g p) (g q)| - |ramp (g x) (g p) (g q)|
    --> r : ∀ (p q : ℝ), |ρ * (ramp (u y) p q - ramp (u x) p q)| ≤ A * (|ramp (u y) p q| - |ramp (u x) p q|)
    rw [abs_le]; simp only [T, ramp] at this r ⊢; /-> this : … ≤ |min (g y) (g q) - min (g y) (g p)| - |min (g x) (g q) - min (g x) (g p)|;  r : ∀ (p q : ℝ), |ρ * (min (u y) q - min (u y) p - (min (u x) q - min (u x) p))| ≤ A * (|min (u y) q - min (u y) p| - |min (u x) q - min (u x) p|)  ⊢ (long) -/ lin! [this, r w (u p), r w' (u q)]
  --> ⊢ T 1 - T 0 ≤ …
  · have : |g q - g p| ≤ _ := (le_of_eq (by unfold g; ring_nf)).trans <| (abs_add_le ..).trans <| add_le_add (amul (ab (a := ζ + A * (1.6 * e ^ 2 + 12 * γ)) (by positivity)) (le_refl |q - p|))
      (amul (ab (a := A * |e|) (by positivity)) (le_refl |((q - m) * |q - m| - (p - m) * |p - m|)|))
    --> this : |g q - g p| ≤ (ζ + A * (1.6 * e ^ 2 + 12 * γ)) * |q - p| + A * |e| * |(q - m) * |q - m| - (p - m) * |p - m||
    refine (sub_le_self _ (by positivity)).trans ?_
    --> ⊢ T 1 ≤ 7 * γ * A + (ζ + A * (1.6 * e ^ 2 + 12 * γ)) * |q - p| + A * |e| * |(q - m) * |q - m| - (p - m) * |p - m||
    unfold T; grw [ramp_abs, ramp_abs, ramp_abs, i.2, j.2, this]; /-> ⊢ A * (3.5 * γ + 3.5 * γ) + (… + …) ≤ 7 * γ * A + (ζ + A * (1.6 * e ^ 2 + 12 * γ)) * |q - p| + A * |e| * |(q - m) * |q - m| - (p - m) * |p - m|| -/ linarith

/-- The segment from p to q uses the slope at about the middle of p' and q'. -/
lemma Mob.knot (M : Mob u e γ) (lu : Lip u) (mu : Monotone u) {ρ s A ζ p' q' v v' U W k : ℝ} (i : (U01 p) ∧ |u p - w| ≤ 3.5 * γ) (j : (U01 q) ∧ |u q - w'| ≤ 3.5 * γ)
    (i' : (U01 p') ∧ |u p' - v| ≤ 3.5 * γ) (j' : (U01 q') ∧ |u q' - v'| ≤ 3.5 * γ) (l : v ≤ w ∧ w ≤ w' ∧ w' ≤ v' ∧ w' - w ≤ U ∧ v' - v ≤ W ∧ U ≤ W ∧ W ≤ 1)
    (hA : |ρ| ≤ A) (hs : |s - ρ * (1 + e * (1 - p' - q'))| ≤ ζ + A * (6 * c + |e| / 2~30)) (z0 : 0 ≤ ζ) (c0 : 0 ≤ c) (hk : k = 1.5 * U * W ∨ k = 0.75 * U * U ∧ p' = p ∧ q' = q) :
    tv (fun x => ρ * ramp (u x) w w' - s * ramp x p q) 0 1 ≤ A * (9 * γ + c + (20 * γ + 3 * e ^ 2 + 8 * c) * U + |e| * k) + ζ * (1.2 * (w' - w) + 1 / 100) := by
  grw [M.segment lu mu (m := (p' + q') / 2) i j hA (le_of_eq_of_le (by ring_nf) hs)]
  --> ⊢ 7 * γ * A + (ζ + A * (6 * c + |e| / 1073741824) + A * (1.6 * e ^ 2 + 12 * γ)) * |q - p| + A * |e| * |(q - (p' + q') / 2) * |q - (p' + q') / 2| - (p - (p' + q') / 2) * |p - (p' + q') / 2|| ≤ …
  obtain ⟨l1, l2, l3, l4, l5, l6, l7⟩ := l
  --> l1 : v ≤ w;  l2 : w ≤ w';  l3 : w' ≤ v';  l4 : w' - w ≤ U;  l5 : v' - v ≤ W;  l6 : U ≤ W;  l7 : W ≤ 1
  have ⟨he, g0, g1⟩ := M.small
  --> he : |e| ≤ 1 / 8;  g0 : 1 / 140737488355328 ≤ γ;  g1 : γ ≤ 1 / 1024
  have A0 := (abs_nonneg _).trans hA; have g2 : 0 ≤ γ := λ'; have U0 : 0 ≤ U := λ'
  --> A0 : 0 ≤ A
  have L0 := M.gap i j l2; have L : |q - p| ≤ 1.2 * (U + 7 * γ) := by linarith
  --> L0 : |q - p| ≤ 1.2 * (w' - w + 7 * γ)
  have : |((q - (p' + q') / 2) * |q - (p' + q') / 2| - (p - (p' + q') / 2) * |p - (p' + q') / 2|)| ≤ k + 11 * γ + 21 * γ * U := by
    obtain rfl | ⟨rfl, a, b⟩ := hk
    --> ⊢ … ≤ 1.5 * U * W + 11 * γ + 21 * γ * U
    · have (x y : ℝ) : |(y * |y| - x * |x|)| ≤ |y - x| * (|x| + |y|) := by lin! [amul (le_refl |y - x|) (ab (abs_nonneg y)), amul (le_refl |x|) (abs_abs_sub_abs_le y x)]
      grw [this, sub_sub_sub_cancel_right, L, show |_| + |_| ≤ 1.2 * (W + 14 * γ) by lin! [M.gap i' i l1, M.gap i j' (l2.trans l3), M.gap i' j (l1.trans l2), M.gap j j' l3, l5]]
      --> ⊢ 1.2 * (U + 7 * γ) * (1.2 * (W + 14 * γ)) ≤ 1.5 * U * W + 11 * γ + 21 * γ * U
      lin! [mm g2 l7, mm g2 g1, mm g2 U0, mm U0 (U0.trans l6), g2]
    --> a : p' = p;  b : q' = q  ⊢ … ≤ 0.75 * U * U + 11 * γ + 21 * γ * U
    · have (x : ℝ) (h : |x| ≤ 0.6 * (U + 7 * γ)) := amul h ((abs_abs x).trans_le h)
      --> this : ∀ (x : ℝ), |x| ≤ 0.6 * (U + 7 * γ) → |x * |x|| ≤ 0.6 * (U + 7 * γ) * (0.6 * (U + 7 * γ))
      rw [a, b, abs_le]; /-> ⊢ -(0.75 * U * U + 11 * γ + 21 * γ * U) ≤ (q - (p + q) / 2) * |q - (p + q) / 2| - (p - (p + q) / 2) * |p - (p + q) / 2| ∧ (q - (p + q) / 2) * |q - (p + q) / 2| - (p - (p + q) / 2) * |p - (p + q) / 2| ≤ 0.75 * U * U + 11 * γ + 21 * γ * U -/ lin! [this (q - (p + q) / 2) (by lin! [L]), this (p - (p + q) / 2) (by lin! [L]), mm g2 g1, mm g2 U0, mm U0 U0, g2]
  have a : |e| / 2~30 ≤ 0.4 * e ^ 2 + γ := by linarith [sq_nonneg (|e| - 1.25 / 2~30), sq_abs e]
  have b : (6 * c + 2 * e ^ 2 + 13 * γ) * |q - p| + |e| * (11 * γ + 21 * γ * U) ≤ 2 * γ + c + (20 * γ + 3 * e ^ 2 + 8 * c) * U := by
    grw [L, he]; /-> ⊢ (6 * c + 2 * e ^ 2 + 13 * γ) * (1.2 * (U + 7 * γ)) + 1 / 8 * (11 * γ + 21 * γ * U) ≤ … -/ lin! [mm c0 U0, mm c0 g1, mm g2 g1, mm g2 U0, mm (sq_nonneg e) U0, amul (amul he he) (ab g2), g2, c0]
  grw [this, a]; /-> ⊢ 7 * γ * A + (ζ + A * (6 * c + (0.4 * e ^ 2 + γ)) + A * (1.6 * e ^ 2 + 12 * γ)) * |q - p| + A * |e| * (k + 11 * γ + 21 * γ * U) ≤ … -/ lin! [mm A0 b, mm z0 L0, mm z0 g1, z0]
noncomputable def past (x w : ℝ) : ℝ := if w < x then 0 else 1
lemma Mob.bump (M : Mob u e γ) (mu : Monotone u) {ρ s A ζ U : ℝ} (i : (U01 p) ∧ |u p - w| ≤ 3.5 * γ) (j : (U01 q) ∧ |u q - w'| ≤ 3.5 * γ) (k : U01 x) (l : 0 ≤ w ∧ w ≤ w' ∧ w' - w ≤ U ∧ U ≤ 1)
    (hA : |ρ| ≤ A) (hs : |s - ρ * (1 + e * (1 - p - q))| ≤ ζ + A * (6 * c + |e| / 2~30)) (z0 : 0 ≤ ζ) (c0 : 0 ≤ c) : |ρ * (ramp (u x) w w' - ramp (u 0) w w') - (s * ramp x p q - s * ramp 0 p q)| ≤
      A * (15 * γ + c + (20 * γ + 3 * e ^ 2 + 8 * c) * U + |e| * 0.375 * U ^ 2 * (past (u x) w' - past (u x) w)) + ζ * (1.2 * (w' - w) + 1 / 100) := by
  obtain ⟨l1, l2, l3, l4⟩ := l
  --> l1 : 0 ≤ w;  l2 : w ≤ w';  l3 : w' - w ≤ U;  l4 : U ≤ 1
  have ⟨he, g0, g1⟩ := M.small
  --> he : |e| ≤ 1 / 8;  g0 : 1 / 140737488355328 ≤ γ;  g1 : γ ≤ 1 / 1024
  have A0 := (abs_nonneg _).trans hA; have g2 : 0 ≤ γ := λ[g0]; have U0 : 0 ≤ U := λ[l2, l3]
  --> A0 : 0 ≤ A
  have C {p w} (i : (U01 p) ∧ |u p - w| ≤ 3.5 * γ) : (U01 (min x p)) ∧ |u (min x p) - min (u x) w| ≤ 3.5 * γ := by rw [mu.map_min]; /-> ⊢ (0 ≤ min x p ∧ min x p ≤ 1) ∧ |min (u x) (u p) - min (u x) w| ≤ 3.5 * γ -/ gr! [i, k]
  have G : |min x q - min x p| ≤ _ := le_trans (by gr! []) (M.gap i j l2)
  --> G : |min x q - min x p| ≤ 1.2 * (w' - w + 7 * γ)
  have B : |(min x q - min x p) * (p + q - min x p - min x q)| ≤ 0.375 * U ^ 2 * (past (u x) w' - past (u x) w) + 17 * γ := by
    unfold past; split_ifs with a b b
    --> a : w' < u x;  b : w < u x
    --> ⊢ |(min x q - min x p) * (p + q - min x p - min x q)| ≤ 0.375 * U ^ 2 * (0 - 0) + 17 * γ
    · refine (amul (A := 1) (B := 17 * γ) (by gr! [i.1, j.1, k]) ?_).trans λ[]
      --> ⊢ |p + q - min x p - min x q| ≤ 17 * γ
      lin! [M.gap (C i) i (by simp), M.gap (C j) j (by simp), min_eq_right a.le, min_eq_right b.le, g2]
    --> a : w' < u x;  b : ¬w < u x
    --> ⊢ |(min x q - min x p) * (p + q - min x p - min x q)| ≤ 0.375 * U ^ 2 * (0 - 1) + 17 * γ
    · exact absurd (l2.trans_lt a) b
    --> a : ¬w' < u x;  b : w < u x
    --> ⊢ |(min x q - min x p) * (p + q - min x p - min x q)| ≤ 0.375 * U ^ 2 * (1 - 0) + 17 * γ
    · by_cases z : min x q = min x p; simp [z]; /-> z : min x q = min x p  ⊢ 0 ≤ 0.375 * U ^ 2 + 17 * γ -/ positivity
      --> z : ¬min x q = min x p
      have : |min x q - min x p| + |p + q - min x p - min x q| ≤ 1.2 * (U + 7 * γ) := le_trans (b := |q - p|) (by gr! [z]) λ[M.gap i j l2, l3]
      rw [abs_mul]; /-> ⊢ |min x q - min x p| * |p + q - min x p - min x q| ≤ 0.375 * U ^ 2 * (1 - 0) + 17 * γ -/ linarith only [pow_le_pow_left₀ (by positivity) this 2, sq_nonneg (|min x q - min x p| - |p + q - min x p - min x q|), mm g2 g1, mm g2 l4, g2, mm U0 U0]
    --> a : ¬w' < u x;  b : ¬w < u x
    --> ⊢ |(min x q - min x p) * (p + q - min x p - min x q)| ≤ 0.375 * U ^ 2 * (1 - 1) + 17 * γ
    · refine (amul (B := 2) (M.gap (C i) (C j) (by gcongr)) (by gr! [i.1, j.1, k])).trans λ[min_eq_left (not_lt.1 a), min_eq_left (not_lt.1 b), g2]
  obtain ⟨t, h⟩ := M.slope; obtain ⟨a, b, -⟩ := h _ _ (C i).1 (C j).1
  --> t : ℝ → ℝ → ℝ
  --> h : ∀ (x y : ℝ), 0 ≤ x ∧ x ≤ 1 → 0 ≤ y ∧ y ≤ 1 → u y - u x = (y - x) * t x y ∧ |t x y - (1 + e * (1 - x - y))| ≤ 1.6 * e ^ 2 + 12 * γ ∧ 5 / 6 ≤ t x y ∧ ∀ (z : ℝ), 0 ≤ z ∧ z ≤ 1 → |t x y - t y z| ≤ 1.36 * (|e| + 6.7 * γ) * |z - x|
  --> a : u (min x q) - u (min x p) = (min x q - min x p) * t (min x p) (min x q)
  --> b : |t (min x p) (min x q) - (1 + e * (1 - min x p - min x q))| ≤ 1.6 * e ^ 2 + 12 * γ
  have d : |e| / 2~30 ≤ 0.4 * e ^ 2 + γ := by linarith only [g0, sq_nonneg (|e| - 1.25 / 2~30), sq_abs e]
  have f : (6 * c + 2 * e ^ 2 + 13 * γ) * (1.2 * (w' - w + 7 * γ)) + |e| * 17 * γ ≤ 4 * γ + c + (20 * γ + 3 * e ^ 2 + 8 * c) * U := by
    grw [l3, he]; /-> ⊢ (6 * c + 2 * e ^ 2 + 13 * γ) * (1.2 * (U + 7 * γ)) + 1 / 8 * 17 * γ ≤ … -/ lin! [mm c0 U0, mm c0 g1, mm g2 g1, mm g2 U0, mm (sq_nonneg e) U0, amul (amul he he) (ab g2), g2, c0]
  have Z : |ramp (u 0) w w'| ≤ 3.5 * γ := le_trans (by unfold ramp; gr! [l1, l2]) (M.pos 0 0 λ[] λ[])
  rw [show ramp 0 p q = 0 by simp [ramp, i, j], abs_le]; unfold ramp at Z ⊢
  --> Z : |min (u 0) w' - min (u 0) w| ≤ 3.5 * γ
  --> ⊢ -(… + ζ * (1.2 * (w' - w) + 1 / 100)) ≤ ρ * (min (u x) w' - min (u x) w - (min (u 0) w' - min (u 0) w)) - (s * (min x q - min x p) - s * 0) ∧ ρ * (min (u x) w' - min (u x) w - (min (u 0) w' - min (u 0) w)) - (s * (min x q - min x p) - s * 0) ≤ A * (15 * γ + c + (20 * γ + 3 * e ^ 2 + 8 * c) * U + |e| * 0.375 * U ^ 2 * (past (u x) w' - past (u x) w)) + ζ * (1.2 * (w' - w) + 1 / 100)
  lin! [congr(ρ * $a), amul (amul hA b) G, amul hs G, amul (amul hA (le_refl |e|)) B, amul hA (C i).2, amul hA (C j).2, amul hA Z, mm A0 f, mm (mm A0 d) ((abs_nonneg _).trans G), mm z0 g1, z0, mm A0 g2]
end Ly

end
end

section -- Ly.Family

/-! The error of the model of the polygon composed with a Möbius map. -/
noncomputable section
namespace Ly
open Finset Numerics
variable {k klo khi yb t0 dl lam tier rel0 rel1 co tb a h lo0 hi0 f0 lo1 hi1 f1 lo2 hi2 f2 : ℕ} {u g H : ℝ → ℝ} {M : V → V} {x y γ : ℝ}
set_option hygiene false
macro "BACK " k:term:max : term => `(back $k yb t0 dl (recip dl lam) lam)
macro "XX " k:term:max : term => `((BACK $k / 2~47 : ℝ))
macro "WW " k:term:max : term => `(((min (raw $k yb - t0) dl : ℕ) / dl : ℝ))
macro "EE" : term => `((lam / 2~62 - 1 : ℝ))
macro "AA " k:term:max : term => `((rabs $k / 65536 * dl : ℝ))
set_option hygiene true

lemma ww_unit : U01 (WW k) := ⟨by positivity, div_le_one_of_le₀ (cle (min_le_right ..)) (nn _)⟩
lemma series_spec (he : |EE| ≤ 15 / 2~20) (i : U01 x) (a : |k - 2~52 * x| ≤ 8) (l : k < 2~52) : series k lam < 2~47 ∧ |series k lam * (1 + EE * (1 - x)) - 2~47 * x| ≤ 2 := by
  body series_eq
  --> u v e s c m : ℕ;  u_eq : u = k / 1048576 % 4294967296;  v_eq : v = 4294967295 - u
  --> e_eq : e = (lam / 32768 + 2147483648) % 4294967296
  --> s_eq : s = 32768 - e * (4294967296 - e) / 140737488355328;  c_eq : c = e - v * s / 4294967296
  --> m_eq : m = u * v / 1073741824 + 2
  --> ⊢ min ((k + (4 * m + 48) - m * c / 536870912 - 32) / 32) 140737488355327 < 140737488355328 ∧ |↑(min ((k + (4 * m + 48) - m * c / 536870912 - 32) / 32) 140737488355327) * … - 140737488355328 * x| ≤ 2
  have V : v + u = 4294967295 ∧ u = k / 2~20 := ω[u_eq, v_eq, l]
  have E : |e - 2~31 - 2~47 * EE + 0.5| ≤ 0.5 := λ[show 2~47 + e = 2~31 + lam / 2~15 from ω[e_eq, show 2~62 ≤ 2~46 + lam ∧ lam < 2~62 + 2~46 from λ[he]]]
  generalize EE = ε at he E ⊢
  --> ε : ℝ;  he : |ε| ≤ 15 / 1048576;  E : |↑e - 2147483648 - 140737488355328 * ε + 0.5| ≤ 0.5
  --> ⊢ … ∧ |… * (1 + ε * (1 - x)) - 140737488355328 * x| ≤ 2
  have U : |u - 2~32 * x + 0.5| ≤ 0.501 := λ[V.2, a]
  have j : |1 - x| ≤ 1 := λ[i]
  have q : |x * (1 - x)| ≤ 1 / 4 := λ[mm i.1 i.2, sq_nonneg (2 * x - 1)]
  have M : |m - 2~34 * (x * (1 - x))| ≤ 3.1 := λ[m_eq, congr(u * $(V.1)), amul U U, amul U (show |x - 0.5| ≤ 0.5 from λ[i])]
  have P := congr(e * $(show 2~32 - e + e = 2~32 from ω[e_eq]))
  --> P : e * (4294967296 - e + e) = e * 4294967296
  have : e * (2~32 - e) ≤ 2~62 := λ[P, sq_nonneg (e - 2~31 : ℝ)]
  have S : |s - 2~47 * ε ^ 2 - 0.5| ≤ 0.51 := λ[s_eq, P, amul E E, amul E he, E, he]
  have T : |(v * s / 2~32 : ℕ) - 2~47 * ε ^ 2 * (1 - x)| ≤ 1.02 := λ[amul (ab (sub_nonneg.2 i.2)) S, i, amul (show |v - 2~32 * (1 - x)| ≤ 2 from λ[V.1, U]) (show |(s : ℝ)| ≤ 2~15 from λ[s_eq])]
  have e2 := amul (amul he he) j
  --> e2 : |ε * ε * (1 - x)| ≤ 15 / 1048576 * (15 / 1048576) * 1
  have : v * s / 2~32 ≤ e := λ[T, e2, E, he]
  have C : |c - 2~31 - 2~47 * (ε - ε ^ 2 * (1 - x))| ≤ 2.02 := λ[c_eq, T, E]
  have B := amul (ab (mm i.1 i.2)) (show |ε - ε ^ 2 * (1 - x)| ≤ 1 from λ[he, e2])
  --> B : |(x - 0) * (1 - x) * (ε - ε ^ 2 * (1 - x))| ≤ (x - 0) * (1 - x) * 1
  generalize N : min _ 140737488355327 = n
  --> n : ℕ;  N : min ((k + (4 * m + 48) - m * c / 536870912 - 32) / 32) 140737488355327 = n
  --> ⊢ n < 140737488355328 ∧ |↑n * (1 + ε * (1 - x)) - 140737488355328 * x| ≤ 2
  have : |n - 2~47 * (x - x * (1 - x) * (ε - ε ^ 2 * (1 - x)))| ≤ 1.7 := by
    have K := amul M (show |(c - 2~31 : ℝ)| ≤ 2~31 from λ[C, he, e2])
    --> K : |(↑m - 17179869184 * (x * (1 - x))) * (↑c - 2147483648)| ≤ 3.1 * 2147483648
    refine abs_le.2 ⟨?_, ?_⟩
    --> ⊢ -1.7 ≤ ↑n - 140737488355328 * (x - x * (1 - x) * (ε - ε ^ 2 * (1 - x)))
    · obtain h | h : n = 140737488355327 ∨ k + 4 * m ≤ 32 * n + 16 + m * c / 2~29 := ω[N]
      all_goals lin! [h, a, K, amul q C, B, mm i.2 i.2]
    --> ⊢ ↑n - 140737488355328 * (x - x * (1 - x) * (ε - ε ^ 2 * (1 - x))) ≤ 1.7
    · obtain h | h : n = 0 ∨ 32 * n + m * c / 2~29 ≤ k + 4 * m + 16 := ω[N]
      all_goals lin! [h, a, K, amul q C, B, mm i.1 i.1]
  exact ⟨ω[N], λ[this, amul this (amul he j), amul (amul e2 q) (amul he j)]⟩
lemma back_spec (M : Mob u EE γ) (d : 0 < dl ∧ dl < 2~62 ∧ 4096 ≤ dl) (k : ℕ) : (BACK k < 2~47 ∧ (t0 + dl ≤ raw k yb → BACK k = 140737488355327)) ∧ (U01 (XX k)) ∧ |u (XX k) - WW k| ≤ 3.5 * γ := by
  suffices (BACK k < 2~47 ∧ _) ∧ _ from have i : U01 (XX k) := by lin! [this.1.1, nn (BACK k)]
    ⟨this.1, i, M.pos _ _ i this.2⟩
  --> ⊢ … ∧ |↑(min (raw k yb - t0) dl) / ↑dl * (1 - …) - (1 + (↑lam / 4611686018427387904 - 1)) * (1 - ↑(min (raw k yb - t0) dl) / ↑dl) * …| ≤ 2 / 140737488355328
  have he := M.small.1
  --> he : |↑lam / 4611686018427387904 - 1| ≤ 1 / 8
  have dz : 2~61 ≤ dl * (4611686018427387903 / dl) := by lin [mm (cle (Nat.div_pos (a := 4611686018427387903) ω d.1)) (nn dl)]
  have d0 : (0 : ℝ) < dl := by lin! [d]
  expand recip_eq dl lam
  --> s : ℕ;  s_eq : s = 4611686018427387903 / dl
  --> E : recip dl lam = if s < 4096 ∧ adiff lam 4611686018427387904 ≤ 65970697666560 then ldiv 2305843009213693952 (dl * s) 33554432 2 * 4096 + s else s
  rw [← s_eq] at dz; have s1 : dl * s < 2~62 := λ[s_eq, congr(dl * $s_eq)]
  --> dz : 2305843009213693952 ≤ dl * s
  have L := ldiv_spec (k := 2~25) dz ω[dz] ω[]
  --> L : ldiv 2305843009213693952 (dl * s) 33554432 2 * (dl * s) ≤ 2 * 2305843009213693952 * 33554432 * 33554432 ∧ 2 * 2305843009213693952 * 33554432 * 33554432 ≤ (ldiv 2305843009213693952 (dl * s) 33554432 2 + 1) * (dl * s) + 4 * 33554432 * 33554432
  have i := @ww_unit k yb t0 dl
  --> i : 0 ≤ ↑(min (raw k yb - t0) dl) / ↑dl ∧ ↑(min (raw k yb - t0) dl) / ↑dl ≤ 1
  clear s_eq; generalize recip dl lam = z, ldiv .. = R at E L ⊢
  --> z R : ℕ
  --> E : z = if s < 4096 ∧ adiff lam 4611686018427387904 ≤ 65970697666560 then R * 4096 + s else s
  --> L : R * (dl * s) ≤ … ∧ … ≤ (R + 1) * (dl * s) + 4 * 33554432 * 33554432
  --> ⊢ (back k yb t0 dl z lam < 140737488355328 ∧ (t0 + dl ≤ raw k yb → back k yb t0 dl z lam = 140737488355327)) ∧ |↑(min (raw k yb - t0) dl) / ↑dl * (1 - ↑(back k yb t0 dl z lam) / 140737488355328) - … * (↑(back k yb t0 dl z lam) / 140737488355328)| ≤ 2 / 140737488355328
  body back_eq; rw [← t_eq] at i ⊢
  --> t : ℕ;  i : 0 ≤ ↑t / ↑dl ∧ ↑t / ↑dl ≤ 1;  t_eq : t = min (raw k yb - t0) dl  ⊢ (long)
  have l : t ≤ dl := ω[t_eq]
  have T := div_mul_cancel₀ (t : ℝ) d0.ne'
  --> T : ↑t / ↑dl * ↑dl = ↑t  ⊢ (long)
  by_cases c : z < 2~61 <;> simp only [c, if_true, if_false, Nat.div_one]; swap
  --> c : ¬z < 2305843009213693952  ⊢ (long)
  · obtain ⟨f, E⟩ := guard E (ne_of_gt λ[c, s1, Nat.mul_le_mul_right s d.2.2])
    --> f : s < 4096 ∧ adiff lam 4611686018427387904 ≤ 65970697666560;  E : z = R * 4096 + s  ⊢ (long)
    by_cases c : t = dl; rw [if_pos c, c, div_self d0.ne']; /-> c : t = dl  ⊢ (140737488355327 < 140737488355328 ∧ (t0 + dl ≤ raw k yb → 140737488355327 = 140737488355327)) ∧ |1 * (1 - ↑140737488355327 / 140737488355328) - … * (1 - 1) * (↑140737488355327 / 140737488355328)| ≤ 2 / 140737488355328 -/ norm_num
    --> c : ¬t = dl  ⊢ (long)
    rw [if_neg c, show z % 4096 = s from ω[E, f.1], show z / 4096 = R from ω[E, f.1]]
    --> ⊢ (series (mulq (t * s) (R * 16) 4294967296) lam < 140737488355328 ∧ (t0 + dl ≤ raw k yb → series (mulq (t * s) (R * 16) 4294967296) lam = 140737488355327)) ∧ |↑t / ↑dl * (1 - ↑(series (mulq (t * s) (R * 16) 4294967296) lam) / 140737488355328) - … * (1 - ↑t / ↑dl) * (↑(series (mulq (t * s) (R * 16) 4294967296) lam) / 140737488355328)| ≤ 2 / 140737488355328
    have W := And.intro congr($T * s * R) (And.intro (mm i.1 (cle L.1)) (mm i.1 (cle L.2)))
    --> W : ↑t / ↑dl * ↑dl * ↑s * ↑R = ↑t * ↑s * ↑R ∧ 0 ≤ (↑t / ↑dl - 0) * (↑(2 * 2305843009213693952 * 33554432 * 33554432) - ↑(R * (dl * s))) ∧ 0 ≤ (↑t / ↑dl - 0) * (↑((R + 1) * (dl * s) + 4 * 33554432 * 33554432) - ↑(2 * 2305843009213693952 * 33554432 * 33554432))
    have := series_spec (lam := lam) (k := mulq (t * s) (R * 16) 2~32) λ[f.2] i λ[W, i, mm i.1 (cle s1.le)] λ[W, (div_lt_one d0).2 (show (t : ℝ) < dl from λ[l.lt_of_ne c])]
    --> this : series (mulq (t * s) (R * 16) 4294967296) lam < 140737488355328 ∧ |↑(series (mulq (t * s) (R * 16) 4294967296) lam) * (1 + (↑lam / 4611686018427387904 - 1) * (1 - ↑t / ↑dl)) - 140737488355328 * (↑t / ↑dl)| ≤ 2
    exact ⟨⟨this.1, ω[c, t_eq]⟩, λ[this.2]⟩
  --> c : z < 2305843009213693952
  --> ⊢ (unbend t dl z lam < 140737488355328 ∧ (t0 + dl ≤ raw k yb → unbend t dl z lam = 140737488355327)) ∧ |↑t / ↑dl * (1 - ↑(unbend t dl z lam) / 140737488355328) - … * (1 - ↑t / ↑dl) * (↑(unbend t dl z lam) / 140737488355328)| ≤ 2 / 140737488355328
  obtain rfl : z = s := E.trans (ite_eq_right_iff.2 fun h => (c.not_ge λ[E.trans (if_pos h), L.2, Nat.mul_le_mul_left (R + 1) s1.le]).elim)
  clear E L s1 c; body unbend_eq
  --> p : ℕ;  p_eq : p = t * z
  --> ⊢ (ldiv p (p + 3 + mulq ((dl - t) * z * 4) lam 4294967296) 8388608 2 < 140737488355328 ∧ (t0 + dl ≤ raw k yb → ldiv p (p + 3 + mulq ((dl - t) * z * 4) lam 4294967296) 8388608 2 = 140737488355327)) ∧ |↑t / ↑dl * (1 - ↑(ldiv p (p + 3 + mulq ((dl - t) * z * 4) lam 4294967296) 8388608 2) / 140737488355328) - … * (↑(ldiv p (p + 3 + mulq ((dl - t) * z * 4) lam 4294967296) 8388608 2) / 140737488355328)| ≤ 2 / 140737488355328
  obtain ⟨q, e⟩ : ∃ q, q = p + 3 + mulq ((dl - t) * z * 4) lam 2~32 := ⟨_, rfl⟩
  have Q : |q - (t + (dl - t) * (lam / 2~62 : ℝ)) * z| ≤ 3 := by lin! [e, p_eq, congr($(Nat.sub_add_cancel l) * z * lam)]
  have q0 : 2~60 ≤ q := by lin! [Q, dz, amul (amul he (show |(dl - t : ℝ)| ≤ dl by lin! [l, nn t])) (ab (nn z))]
  have L := ldiv_spec (p := p) (d := q) (k := 2~23) ω ω ω
  --> L : ldiv p q 8388608 2 * q ≤ 2 * p * 8388608 * 8388608 ∧ 2 * p * 8388608 * 8388608 ≤ (ldiv p q 8388608 2 + 1) * q + 4 * 8388608 * 8388608
  rw [← e]; generalize ldiv .. = x at *
  --> x : ℕ
  --> L : x * q ≤ 2 * p * 8388608 * 8388608 ∧ 2 * p * 8388608 * 8388608 ≤ (x + 1) * q + 4 * 8388608 * 8388608
  --> ⊢ (x < 140737488355328 ∧ (t0 + dl ≤ raw k yb → x = 140737488355327)) ∧ |↑t / ↑dl * (1 - ↑x / 140737488355328) - … * (↑x / 140737488355328)| ≤ 2 / 140737488355328
  have b : x < 2~47 := Nat.lt_of_mul_lt_mul_right (a := q) ω
  refine ⟨⟨b, fun _ => ω[b, show 2~47 < x + 2 from Nat.lt_of_mul_lt_mul_right (a := q) λ[L, e, q0, congr($(show dl - t = 0 from ω) * z * lam)]]⟩, (abs_cancel (y := dl * z) (z := 2 / 2~47 * (dl * z)) ?_ le_rfl (by lin! [dz])).trans_eq (mul_div_cancel_right₀ _ (by lin! [dz]))⟩
  --> ⊢ |(… - …) * (↑dl * ↑z)| ≤ 2 / 140737488355328 * (↑dl * ↑z)
  lin! [L, q0, dz, p_eq, amul Q ((ab (nn x)).trans (cle b.le)), Q, amul (amul he (show |(dl - t : ℝ)| ≤ dl by lin! [l, nn t])) (ab (nn z)), congr($T * z * (1 + EE * x / 2~47))]

/-- g is the polygon composed with u, scaled to the family's interval. -/
structure Along (g u : ℝ → ℝ) (klo khi yb t0 dl : ℕ) : Prop where
  lg : Lip g
  lu : Lip u
  mu : Monotone u
  ok : yb = cy (klo / 32) ∧ klo < khi ∧ khi ≤ 32 * NC ∧ raw klo yb ≤ t0 ∧ t0 + dl ≤ raw khi yb ∧ 0 < dl ∧ dl < 2~62
  unit : 0 ≤ u 0 ∧ u 1 ≤ 1
  eq : ∃ c, ∀ x, U01 x → g x = pg (65536 * yb + t0 + dl * u x) + c
variable [Fact Facts]
lemma Along.sub (L : Along g u klo khi yb t0 dl) (a : 0 ≤ x) (l : x ≤ y) (b : y ≤ 1) :
    g y - g x = ∑ k ∈ Ico klo khi, sl k * dl * (ramp (u y) (WW k) (WW (k + 1)) - ramp (u x) (WW k) (WW (k + 1))) := by
  obtain ⟨-, -, m, ⟨rfl, o⟩, ⟨i, j⟩, c, e⟩ := L
  --> m : Monotone u
  --> o : klo < khi ∧ khi ≤ 32 * NC ∧ raw klo (cy (klo / 32)) ≤ t0 ∧ t0 + dl ≤ raw khi (cy (klo / 32)) ∧ 0 < dl ∧ dl < 4611686018427387904
  --> i : 0 ≤ u 0;  j : u 1 ≤ 1;  c : ℝ
  --> e : ∀ (x : ℝ), 0 ≤ x ∧ x ≤ 1 → g x = pg (65536 * ↑(cy (klo / 32)) + ↑t0 + ↑dl * u x) + c
  --> ⊢ g y - g x = ∑ k ∈ Ico klo khi, sl k * ↑dl * (ramp (u y) (↑(min (raw k (cy (klo / 32)) - t0) dl) / ↑dl) (↑(min (raw (k + 1) (cy (klo / 32)) - t0) dl) / ↑dl) - ramp (u x) (↑(min (raw k (cy (klo / 32)) - t0) dl) / ↑dl) (↑(min (raw (k + 1) (cy (klo / 32)) - t0) dl) / ↑dl))
  have i := i.trans (m a); have j := (m b).trans j
  --> i : 0 ≤ u x;  j : u y ≤ 1
  rw [e x λ', e y λ', add_sub_add_right_eq_sub, pg_sub (klo := klo) (khi := khi) ω (by lin! [o, raw_def (j := klo) (k := klo), mm i (nn dl)]) (by lin! [mm (m l) (nn dl)])
    (by lin! [o, raw_def (j := klo) (k := khi), mm j (nn dl)])]
  --> ⊢ ∑ k ∈ Ico klo khi, sl k * (ramp (65536 * ↑(cy (klo / 32)) + ↑t0 + ↑dl * u y) (kn k) (kn (k + 1)) - ramp (65536 * ↑(cy (klo / 32)) + ↑t0 + ↑dl * u x) (kn k) (kn (k + 1))) = …
  have (k : ℕ) (h : klo ≤ k ∧ k ≤ 32 * NC) : min (65536 * cy (klo / 32) + t0 + dl * u y) (kn k) - min (65536 * cy (klo / 32) + t0 + dl * u x) (kn k) =
      let yb := cy (klo / 32); dl * (min (u y) (WW k) - min (u x) (WW k)) := by
    have : 0 ≤ dl * u x ∧ dl * u x ≤ dl * u y ∧ dl * u y ≤ dl := by lin! [mm i (nn dl), mm j (nn dl), mm (m l) (nn dl)]
    simp only [mul_sub, mul_min_of_nonneg _ _ (nn dl), mul_div_cancel₀ _ (show (dl : ℝ) ≠ 0 by lin! [o]), Nat.cast_min, Nat.sub_eq_max_sub (raw ..) t0 ▸ Nat.cast_sub (R := ℝ) (le_max_right ..), Nat.cast_max, raw_def h]
    --> ⊢ … = min (↑dl * u y) (min (max (kn k - 65536 * ↑(cy (klo / 32))) ↑t0 - ↑t0) ↑dl) - min (↑dl * u x) (min (max (kn k - 65536 * ↑(cy (klo / 32))) ↑t0 - ↑t0) ↑dl)
    clear * - this; grind
  exact sum_congr rfl fun k m => by rw [mem_Ico] at m; unfold ramp; /-> k : ℕ;  m : klo ≤ k ∧ k < khi  ⊢ sl k * (min … (kn (k + 1)) - min (65536 * ↑(cy (klo / 32)) + ↑t0 + ↑dl * u y) (kn k) - (min … (kn (k + 1)) - min (65536 * ↑(cy (klo / 32)) + ↑t0 + ↑dl * u x) (kn k))) = sl k * ↑dl * (min (u y) … - min (u y) … - (min (u x) … - min (u x) (↑(min (raw k (cy (klo / 32)) - t0) dl) / ↑dl))) -/ linear_combination sl k * this (k + 1) ω - sl k * this k ω
lemma Along.gap (L : Along g u klo khi yb t0 dl) (p q n : ℕ) (e : kn q ≤ kn p + n) (l : klo ≤ p ∧ p ≤ q ∧ q ≤ khi := by omega) : WW p ≤ WW q ∧ WW q - WW p ≤ rel n dl := by
  obtain ⟨y, o⟩ := L.ok
  --> y : yb = cy (klo / 32)
  --> o : klo < khi ∧ khi ≤ 32 * NC ∧ raw klo yb ≤ t0 ∧ t0 + dl ≤ raw khi yb ∧ 0 < dl ∧ dl < 4611686018427387904
  have : raw p yb ≤ raw q yb ∧ raw q yb ≤ raw p yb + n := by rw [y]; /-> ⊢ raw p (cy (klo / 32)) ≤ raw q (cy (klo / 32)) ∧ raw q (cy (klo / 32)) ≤ raw p (cy (klo / 32)) + n -/ lin! [e, raw_def (j := klo) (k := p), raw_def (j := klo) (k := q), kn_mono (j := p) (k := q)]
  refine ⟨by gcongr; omega, le_min ((sub_le_self _ ww_unit.1).trans ww_unit.2) ?_⟩
  --> ⊢ ↑(min (raw q yb - t0) dl) / ↑dl - ↑(min (raw p yb - t0) dl) / ↑dl ≤ ↑n / ↑dl
  rw [← sub_div]; gcongr; rw [sub_le_iff_le_add]; norm_cast; /-> ⊢ min (raw q yb - t0) dl ≤ n + min (raw p yb - t0) dl -/ omega
lemma Along.step (L : Along g u klo khi yb t0 dl) (m : k ∈ Ico klo khi) : |sl k * dl| ≤ AA k ∧ WW k ≤ WW (k + 1) ∧ WW (k + 1) - WW k ≤ rel (clen (k / 32) * wid k) dl := by
  have := L.ok; rw [mem_Ico] at m
  --> m : klo ≤ k ∧ k < khi
  --> this : yb = cy (klo / 32) ∧ klo < khi ∧ khi ≤ 32 * NC ∧ raw klo yb ≤ t0 ∧ t0 + dl ≤ raw khi yb ∧ 0 < dl ∧ dl < 4611686018427387904
  exact ⟨amul (sl_spec ω).2.1 (ab (nn _)), L.gap _ _ _ (by rw [kn_succ ω]; /-> ⊢ kn k + ↑(clen (k / 32)) * ↑(wid k) ≤ kn k + ↑(clen (k / 32) * wid k) -/ simp)⟩
lemma Along.mass (L : Along g u klo khi yb t0 dl) : tv g 0 1 ≤ dl / 65536 * ∑ k ∈ Ico klo khi, mom 1 1 dl k := by
  refine (tv_le (fun x y => ∑ k ∈ Ico klo khi, AA k * (|ramp (u y) (WW k) (WW (k + 1))| - |ramp (u x) (WW k) (WW (k + 1))|)) zero_le_one (fun x y a l b => ?_) L.lg).trans ?_
  --> x y : ℝ;  a : 0 ≤ x;  l : x ≤ y;  b : y ≤ 1
  --> ⊢ |g y - g x| ≤ ∑ k ∈ Ico klo khi, ↑(rabs k) / 65536 * ↑dl * (|ramp (u y) (↑(min (raw k yb - t0) dl) / ↑dl) (↑(min (raw (k + 1) yb - t0) dl) / ↑dl)| - |ramp (u x) (↑(min (raw k yb - t0) dl) / ↑dl) (↑(min (raw (k + 1) yb - t0) dl) / ↑dl)|)
  · grw [L.sub a l b, abs_sum_le_sum_abs]; /-> ⊢ ∑ i ∈ Ico klo khi, |sl i * ↑dl * (ramp (u y) (↑(min (raw i yb - t0) dl) / ↑dl) (↑(min (raw (i + 1) yb - t0) dl) / ↑dl) - ramp (u x) (↑(min (raw i yb - t0) dl) / ↑dl) (↑(min (raw (i + 1) yb - t0) dl) / ↑dl))| ≤ … -/ exact sum_le_sum fun k m => amul (L.step m).1 (ramp_le (L.mu l))
  --> ⊢ ∑ k ∈ Ico klo khi, ↑(rabs k) / 65536 * ↑dl * (|ramp (u 1) (↑(min (raw k yb - t0) dl) / ↑dl) (↑(min (raw (k + 1) yb - t0) dl) / ↑dl)| - |ramp (u 0) (↑(min (raw k yb - t0) dl) / ↑dl) (↑(min (raw (k + 1) yb - t0) dl) / ↑dl)|) ≤ …
  rw [mul_sum]; refine sum_le_sum fun k m => ?_
  --> k : ℕ;  m : k ∈ Ico klo khi  ⊢ … ≤ ↑dl / 65536 * mom 1 1 dl k
  grw [sub_le_self _ (abs_nonneg _), ramp_abs, abs_of_nonneg (sub_nonneg.2 (L.step m).2.1), (L.step m).2.2, mom]; apply le_of_eq; /-> ⊢ ↑(rabs k) / 65536 * ↑dl * rel (clen (k / 32) * wid k) dl = ↑dl / 65536 * (↑(rabs k) * rel (clen (k / 32) * wid k) dl ^ 1 * rel (clen (k / 32) * 65536) dl ^ (1 - 1)) -/ ring

/-- s is an acceptable slope for segment k. -/
noncomputable def Slope (klo khi yb t0 dl lam tier co k : ℕ) (s : ℝ) : Prop := ∃ (p q : ℕ) (g : ℝ),
  (if tier = 2 then p = k ∧ q = k + 1 else p = max (32 * (k / 32)) klo ∧ q = min (32 * (k / 32) + 32) khi) ∧
  |g - dl * (1 + EE * (1 - XX p - XX q))| ≤ 6 * co + dl * |EE| / 2~30 ∧ |s - (rho k - 2~62) * g / 2~40| ≤ 3 * co
noncomputable def Osc (g : ℝ → ℝ) (E : ℝ) : Prop := ∀ x, U01 x → |g x - g 0| ≤ E
structure Fit (g : ℝ → ℝ) (klo khi yb t0 dl lam tier rel0 rel1 co : ℕ) (E : ℝ) : Prop where
  ok : klo < khi ∧ khi ≤ 32 * NC ∧ 4096 ≤ dl ∧ lam ≤ 2~63
  small : |EE| ≤ 1 / 8
  lt : ∀ k, BACK k < 2~47
  top : BACK khi = 140737488355327
  osc : tier = 2 → ∀ (s : ℕ → ℝ) (n : ℕ), E = n → drift klo khi dl lam n ≤ n → (∀ k ∈ Ico klo khi, Slope klo khi yb t0 dl lam 2 co k (s k)) →
    Osc (fun x => g x - ∑ k ∈ Ico klo khi, s k * ramp x (XX k) (XX (k + 1))) (drift klo khi dl lam n)
  err : ∃ dx : ℕ → ℝ, (∀ c, 0 ≤ dx c) ∧
    (tier = 0 → ∀ c p k q m, klo < p ∧ 32 * c ≤ p ∧ p ≤ k ∧ k ≤ q ∧ q ≤ 32 * c + 32 ∧ q < khi → U01 m → kn k = kn p + m * (kn q - kn p) → |XX p + m * (XX q - XX p) - XX k| ≤ dx c) ∧
    ∀ s : ℕ → ℝ, (∀ k ∈ Ico klo khi, Slope klo khi yb t0 dl lam tier co k (s k)) → tv (fun x => g x - ∑ k ∈ Ico klo khi, s k * ramp x (XX k) (XX (k + 1))) 0 1 +
      ∑ k ∈ Ico klo khi, 2.4 * AA k * (rel0 / 2~48 + dx (k / 32)) + rel1 / 2~59 * tv g 0 1 ≤ E
lemma curve_spec (b : curve dl lam k a < 2~58) (l : x ≤ a / 65536) : k * dl * |EE| * x / 2~19 ≤ curve dl lam k a := by
  rw [curve_eq] at b ⊢
  --> b : smul ((mulq (adiff lam 4611686018427387904 * 4) dl 4294967296 + 10) / 8 * k) a 1 < 288230376151711744
  --> ⊢ … ≤ ↑(smul ((mulq (adiff lam 4611686018427387904 * 4) dl 4294967296 + 10) / 8 * k) a 1)
  have d : adiff lam 2~62 = 2~62 * |EE| := by rw [Tac.fact.adiff]; clear * -; /-> ⊢ |↑lam - ↑4611686018427387904| = 4611686018427387904 * |↑lam / 4611686018427387904 - 1| -/ grind
  grw [l, mul_assoc (k : ℝ), show dl * |EE| ≤ 8 * ((mulq (adiff lam 2~62 * 4) dl 2~32 + 10) / 8 : ℕ) from λ[congr($d * dl)]]; /-> ⊢ ↑k * (8 * ↑(… / 8)) * (↑a / 65536) / 524288 ≤ ↑(smul ((mulq (adiff lam 4611686018427387904 * 4) dl 4294967296 + 10) / 8 * k) a 1) -/ lin! [smul_spec b]
lemma tverr_spec {g : ℕ} {θ : ℝ} (t : 0 ≤ θ) (o : khi ≤ 32 * NC ∧ tier ≤ 2) (b : tverr klo khi dl lam g tier rel0 rel1 co < 2~58) :
    ∑ k ∈ Ico klo khi, (((if tier = 0 then 40.2 else 9) * g + 2.4 * dl * rel0 / 2~48 + co) * mom 0 0 dl k + (20 * g + 3 * dl * EE ^ 2 + dl * rel1 / 2~59 + 8 * co + (if tier = 0 then 1.5 else 0) * dl * |EE|) * mom 1 1 dl k +
      (if tier = 2 then 0.75 else 1.5) * dl * |EE| * θ * mom 2 tier dl k) / 65536 + ((khi - klo : ℕ) / 100 + 1.2) * (3 * co + dl / 2~38) +
      (1 - θ) * curve dl lam (if tier = 2 then 6 else 12) (moment klo khi 2 tier (if tier = 0 then 2~62 else dl / 65536) dl) ≤ (tverr klo khi dl lam g tier rel0 rel1 co : ℝ) := by
  revert b; body tverr_eq
  --> e1 e2 c0 c1 long m0 m1 m2 : ℕ
  --> e1_eq : e1 = mulq (adiff lam 4611686018427387904 * 4) dl 4294967296 + 3
  --> e2_eq : e2 = mulq (adiff lam 4611686018427387904 * 4) e1 4294967296 + 3
  --> c0_eq : c0 = (if tier = 0 then 41 else 9) * g + 5 * mulq dl rel0 65536 / 2 + 8 + co
  --> c1_eq : c1 = 20 * g + 3 * e2 + mulq dl rel1 134217728 + 8 * co + 3 + if tier = 0 then (e1 * 3 + 1) / 2 else 0
  --> long_eq : long = if tier = 0 then 4611686018427387904 else dl / 65536
  --> m0_eq : m0 = moment00 klo khi 0 long dl;  m1_eq : m1 = moment11 klo khi 0 long dl
  --> m2_eq : m2 = if tier = 0 then moment20 klo khi 0 long dl else moment2j klo khi tier long dl
  --> ⊢ smul c0 m0 1 + smul ((c1 + 15) / 16) (m1 * 16) 1 + curve dl lam (if tier = 2 then 6 else 12) m2 + ((khi - klo) / 64 + 2) * (3 * co + dl / 274877906944 + 1) < 288230376151711744 → … ≤ ↑(smul c0 m0 1 + smul ((c1 + 15) / 16) (m1 * 16) 1 + curve dl lam (if tier = 2 then 6 else 12) m2 + ((khi - klo) / 64 + 2) * (3 * co + dl / 274877906944 + 1))
  rw [m0_eq, m1_eq, moment00_eq, moment11_eq, show m2 = moment klo khi 2 tier long dl by rw [m2_eq, moment20_eq, moment2j_eq, ite_eq_right_iff]; rintro rfl; rfl, ← long_eq]; intro b
  --> b : smul c0 (moment klo khi 0 0 long dl) 1 + smul ((c1 + 15) / 16) (moment klo khi 1 1 long dl * 16) 1 + curve dl lam (if tier = 2 then 6 else 12) (moment klo khi 2 tier long dl) + ((khi - klo) / 64 + 2) * (3 * co + dl / 274877906944 + 1) < 288230376151711744
  --> ⊢ … + (1 - θ) * ↑(curve dl lam (if tier = 2 then 6 else 12) (moment klo khi 2 tier long dl)) ≤ ↑(smul c0 (moment klo khi 0 0 long dl) 1 + smul ((c1 + 15) / 16) (moment klo khi 1 1 long dl * 16) 1 + curve dl lam (if tier = 2 then 6 else 12) (moment klo khi 2 tier long dl) + …)
  have C := mm t (curve_spec (lt_of_le_of_lt (le_add_right le_add_self) b) (moment_spec 2 tier long dl ω[o]))
  --> C : 0 ≤ (θ - 0) * (↑(curve dl lam (if tier = 2 then 6 else 12) (moment klo khi 2 tier long dl)) - (↑(if tier = 2 then 6 else 12) * ↑dl * |↑lam / 4611686018427387904 - 1| * ∑ k ∈ Ico klo khi, mom 2 tier dl k) / 524288)
  have (p j c w : ℕ) (x : ℝ) (h : j ≤ p ∧ p ≤ 2) (l : x ≤ c * w) (b : smul c (moment klo khi p j long dl * w) 1 < 2~58) :
      x * ∑ k ∈ Ico klo khi, mom p j dl k ≤ 65536 * smul c (moment klo khi p j long dl * w) 1 := by
    grw [mul_le_mul l (moment_spec p j long dl ω) (sum_nonneg fun _ _ => mom_nn) (by positivity)]; /-> ⊢ ↑c * ↑w * (↑(moment klo khi p j long dl) / 65536) ≤ 65536 * ↑(smul c (moment klo khi p j long dl * w) 1) -/ lin! [smul_spec b]
  have d : adiff lam 2~62 = 2~62 * |EE| := by rw [Tac.fact.adiff]; clear * -; grind
  have a1 : dl * |EE| ≤ e1 := by lin! [e1_eq, congr($d * dl)]
  have a2 : dl * EE ^ 2 ≤ e2 := by rw [← sq_abs]; /-> ⊢ ↑dl * |↑lam / 4611686018427387904 - 1| ^ 2 ≤ ↑e2 -/ lin! [e2_eq, congr($d * e1), mm a1 (abs_nonneg EE)]
  simp only [← sum_div, sum_add_distrib, ← mul_sum]
  --> ⊢ (… * ∑ i ∈ Ico klo khi, mom 0 0 dl i + … * ∑ i ∈ Ico klo khi, mom 1 1 dl i + … * ∑ i ∈ Ico klo khi, mom 2 tier dl i) / 65536 + … + … ≤ …
  grw [this 0 0 c0 1, this 1 1 ((c1 + 15) / 16) 16, show (khi - klo : ℕ) / 100 + (1.2 : ℝ) ≤ ((khi - klo) / 64 : ℕ) + 2 by lin! [],
    show dl / (2~38 : ℝ) ≤ (dl / 2~38 : ℕ) + 1 by lin! []]
  --> ⊢ (65536 * ↑(smul c0 (moment klo khi 0 0 long dl * 1) 1) + 65536 * ↑(smul ((c1 + 15) / 16) (moment klo khi 1 1 long dl * 16) 1) + …) / 65536 + (↑((khi - klo) / 64) + 2) * (3 * ↑co + (↑(dl / 274877906944) + 1)) + … ≤ …
  · simp only [mul_one]; generalize curve .. = t at C ⊢; /-> t : ℕ;  C : 0 ≤ (θ - 0) * (↑t - …)  ⊢ (65536 * ↑(smul c0 (moment klo khi 0 0 long dl) 1) + … + …) / 65536 + … + (1 - θ) * ↑t ≤ ↑(… + t + …) -/ split_ifs at C ⊢ <;> lin! [C]
  --> ⊢ 1 ≤ 1 ∧ 1 ≤ 2
  any_goals (simp -failIfUnchanged only [mul_one]; clear * - b o; omega)
  --> ⊢ … + … ≤ ↑((c1 + 15) / 16) * ↑16
  · split_ifs at c1_eq ⊢ <;> lin! [c1_eq, a1, a2]
  --> ⊢ (if tier = 0 then 40.2 else 9) * ↑g + 2.4 * ↑dl * ↑rel0 / 281474976710656 + ↑co ≤ ↑c0 * ↑1
  · split_ifs at c0_eq ⊢ <;> lin! [c0_eq]
lemma slope_near {s g e : ℝ} (l : k < 32 * NC) (d0 : (0 : ℝ) < dl) (he : |e| ≤ 1 / 8) (i : U01 x) (j : U01 y) (g1 : |g - dl * (1 + e * (1 - x - y))| ≤ 6 * co + dl * |e| / 2~30) (g2 : |s - (rho k - 2~62) * g / 2~40| ≤ 3 * co) :
    |s - sl k * dl * (1 + e * (1 - x - y))| ≤ 3 * co + dl / 2~38 + AA k * (6 * (co / dl) + |e| / 2~30) := by
  obtain ⟨a, -, b⟩ := sl_spec l
  --> a : |1099511627776 * sl k - (↑(rho k) - 4611686018427387904)| ≤ 2
  --> b : |↑(rho k) - 4611686018427387904| ≤ 16777216 * ↑(rabs k)
  have : |1 + e * (1 - x - y)| ≤ 2 := λ[amul he (show |1 - x - y| ≤ 1 from λ[i, j])]
  rw [abs_le]; /-> ⊢ -(3 * ↑co + ↑dl / 274877906944 + …) ≤ s - sl k * ↑dl * (1 + e * (1 - x - y)) ∧ s - sl k * ↑dl * (1 + e * (1 - x - y)) ≤ 3 * ↑co + ↑dl / 274877906944 + ↑(rabs k) / 65536 * ↑dl * (6 * (↑co / ↑dl) + |e| / 1073741824) -/ lin! [g2, amul b g1, amul (amul a this) (ab d0.le), congr(rabs k * $(div_mul_cancel₀ (co : ℝ) d0.ne'))]
lemma worst_spec (l : klo ≤ k ∧ k < khi ∧ khi ≤ 32 * NC ∧ k / 32 < klo / 32 + a) : mom 2 2 dl k ≤ worst a klo khi dl / 65536 := by
  induction a generalizing klo with
  --> l : klo ≤ k ∧ k < khi ∧ khi ≤ 32 * NC ∧ k / 32 < klo / 32 + 0
  --> ⊢ mom 2 2 dl k ≤ ↑(worst 0 klo khi dl) / 65536
  | zero => omega
  | succ a I =>
    --> I : ∀ {klo : ℕ}, klo ≤ k ∧ k < khi ∧ khi ≤ 32 * NC ∧ k / 32 < klo / 32 + a → mom 2 2 dl k ≤ ↑(worst a klo khi dl) / 65536
    --> l : klo ≤ k ∧ k < khi ∧ khi ≤ 32 * NC ∧ k / 32 < klo / 32 + (a + 1)
    --> ⊢ mom 2 2 dl k ≤ ↑(worst (a + 1) klo khi dl) / 65536
    rw [worst_eq, if_neg ω[], Nat.add_sub_cancel]; by_cases h : k / 32 = klo / 32
    --> h : k / 32 = klo / 32
    --> ⊢ mom 2 2 dl k ≤ ↑(max (moment2j klo (min (klo / 32 * 32 + 32) khi) 2 (dl / 65536) dl) (worst a (klo / 32 * 32 + 32) khi dl)) / 65536
    · grw [← le_max_left, moment2j_eq, ← moment_spec (khi := min (klo / 32 * 32 + 32) khi) 2 2 _ _ ω]; /-> ⊢ mom 2 2 dl k ≤ ∑ k ∈ Ico klo (min (klo / 32 * 32 + 32) khi), mom 2 2 dl k -/ exact single_le_sum (f := mom 2 2 dl) (a := k) (fun _ _ => mom_nn) (by rw [mem_Ico]; /-> ⊢ klo ≤ k ∧ k < min (klo / 32 * 32 + 32) khi -/ omega)
    --> h : ¬k / 32 = klo / 32
    --> ⊢ mom 2 2 dl k ≤ ↑(max (moment2j klo (min (klo / 32 * 32 + 32) khi) 2 (dl / 65536) dl) (worst a (klo / 32 * 32 + 32) khi dl)) / 65536
    · grw [← le_max_right]; /-> ⊢ mom 2 2 dl k ≤ ↑(worst a (klo / 32 * 32 + 32) khi dl) / 65536 -/ exact I ω
lemma Along.osc {s : ℕ → ℝ} (L : Along g u klo khi yb t0 dl) {n : ℕ} (M : Mob u EE (n / dl)) (t : 4096 ≤ dl) (e : tverr klo khi dl lam n 2 rel0 rel1 co = a) (b : a < 2~58) (c : drift klo khi dl lam a ≤ a)
    (hs : ∀ k ∈ Ico klo khi, Slope klo khi yb t0 dl lam 2 co k (s k)) : Osc (fun x => g x - ∑ k ∈ Ico klo khi, s k * ramp x (XX k) (XX (k + 1))) (drift klo khi dl lam a) := fun x i => by
  --> ⊢ |(fun x => g x - ∑ k ∈ Ico klo khi, s k * ramp x (↑(back k yb t0 dl (recip dl lam) lam) / 140737488355328) (↑(back (k + 1) yb t0 dl (recip dl lam) lam) / 140737488355328)) x - (fun x => g x - ∑ k ∈ Ico klo khi, s k * ramp x (↑(back k yb t0 dl (recip dl lam) lam) / 140737488355328) (↑(back (k + 1) yb t0 dl (recip dl lam) lam) / 140737488355328)) 0| ≤ ↑(drift klo khi dl lam a)
  have o := L.ok; have d0 : (0 : ℝ) < dl := λ[t]
  --> o : yb = cy (klo / 32) ∧ klo < khi ∧ khi ≤ 32 * NC ∧ raw klo yb ≤ t0 ∧ t0 + dl ≤ raw khi yb ∧ 0 < dl ∧ dl < 4611686018427387904
  have B := back_spec (yb := yb) (t0 := t0) (dl := dl) M ω
  --> B : ∀ (k : ℕ), (back k yb t0 dl (recip dl lam) lam < 140737488355328 ∧ (t0 + dl ≤ raw k yb → back k yb t0 dl (recip dl lam) lam = 140737488355327)) ∧ (0 ≤ ↑(back k yb t0 dl (recip dl lam) lam) / 140737488355328 ∧ ↑(back k yb t0 dl (recip dl lam) lam) / 140737488355328 ≤ 1) ∧ |u (↑(back k yb t0 dl (recip dl lam) lam) / 140737488355328) - ↑(min (raw k yb - t0) dl) / ↑dl| ≤ 3.5 * (↑n / ↑dl)
  have T := tverr_spec le_rfl ω[o] (e.trans_lt b)
  rw [drift_eq, moment2j_eq] at c ⊢
  --> c : 2 * (a - curve dl lam 6 (moment klo khi 2 2 (dl / 65536) dl)) + curve dl lam 3 (worst (chunks klo khi) klo khi dl) ≤ a
  --> ⊢ … ≤ ↑(2 * (a - curve dl lam 6 (moment klo khi 2 2 (dl / 65536) dl)) + curve dl lam 3 (worst (chunks klo khi) klo khi dl))
  have W := curve_spec (lt_of_le_of_lt (le_of_add_le_right c) b) le_rfl
  --> W : ↑3 * ↑dl * |↑lam / 4611686018427387904 - 1| * (↑(worst (chunks klo khi) klo khi dl) / 65536) / 524288 ≤ ↑(curve dl lam 3 (worst (chunks klo khi) klo khi dl))
  simp only [e, reduceIte, Nat.reduceEqDiff] at T
  generalize w : worst .. = m at W ⊢
  --> m : ℕ;  w : worst (chunks klo khi) klo khi dl = m
  --> W : ↑3 * ↑dl * |↑lam / 4611686018427387904 - 1| * (↑m / 65536) / 524288 ≤ ↑(curve dl lam 3 m)
  --> ⊢ … ≤ ↑(… + curve dl lam 3 m)
  generalize q : (fun k => (_ * mom 0 0 dl k + _ * mom 1 1 dl k + _ * mom 2 2 dl k) / (65536 : ℝ)) = p at T
  --> p : ℕ → ℝ
  --> q : (fun k => ((9 * ↑n + 2.4 * ↑dl * ↑rel0 / 281474976710656 + ↑co) * mom 0 0 dl k + (20 * ↑n + 3 * ↑dl * (↑lam / 4611686018427387904 - 1) ^ 2 + ↑dl * ↑rel1 / 576460752303423488 + 8 * ↑co + 0 * ↑dl * |↑lam / 4611686018427387904 - 1|) * mom 1 1 dl k + 0.75 * ↑dl * |↑lam / 4611686018427387904 - 1| * 0 * mom 2 2 dl k) / 65536) = p
  --> T : (Ico klo khi).sum p + (↑(khi - klo) / 100 + 1.2) * (3 * ↑co + ↑dl / 274877906944) + (1 - 0) * ↑(curve dl lam 6 (moment klo khi 2 2 (dl / 65536) dl)) ≤ ↑a
  let J (k : ℕ) := 3 * dl * |EE| * (m / 65536) / 2~19 * past (u x) (WW k) + (3 * co + dl / 2~38) * (1.2 * WW k + k / 100)
  have p0 : (0 : ℝ) ≤ ((khi - klo : ℕ) / 100 + 1.2) * (3 * co + dl / 2~38) := by positivity
  have P (w : ℝ) : U01 (past (u x) w) := by unfold past; /-> ⊢ (0 ≤ if w < u x then 0 else 1) ∧ (if w < u x then 0 else 1) ≤ 1 -/ split <;> simp
  dsimp only; grw [sub_sub_sub_comm, L.sub le_rfl i.1 i.2, ← sum_sub_distrib, ← sum_sub_distrib, abs_sum_le_sum_abs, sum_le_sum (g := fun k => 2 * p k + (J (k + 1) - J k)) fun k l => ?_, sum_add_distrib, ← mul_sum, sum_Ico_sub J ω[o]]
  --> ⊢ 2 * ∑ i ∈ Ico klo khi, p i + (J khi - J klo) ≤ …
  · unfold J; grw [← (P (WW klo)).1, (P _).2, ← (@ww_unit klo _ _ _).1, ww_unit.2]
    --> ⊢ 2 * ∑ i ∈ Ico klo khi, p i + (3 * ↑dl * |↑lam / 4611686018427387904 - 1| * (↑m / 65536) / 524288 * 1 + (3 * ↑co + ↑dl / 274877906944) * (1.2 * 1 + ↑khi / 100) - (3 * ↑dl * |↑lam / 4611686018427387904 - 1| * (↑m / 65536) / 524288 * 0 + (3 * ↑co + ↑dl / 274877906944) * (1.2 * 0 + ↑klo / 100))) ≤ …
    rw [Nat.cast_sub o.2.1.le] at T p0; change ∑ i ∈ _, p i + _ + _ ≤ _ at T; /-> p0 : 0 ≤ ((↑khi - ↑klo) / 100 + 1.2) * (3 * ↑co + ↑dl / 274877906944);  T : ∑ i ∈ Ico klo khi, p i + ((↑khi - ↑klo) / 100 + 1.2) * (3 * ↑co + ↑dl / 274877906944) + … ≤ ↑a -/ lin! [T, W, p0]
  --> k : ℕ;  l : k ∈ Ico klo khi
  --> ⊢ |sl k * ↑dl * (ramp (u x) (↑(min (raw k yb - t0) dl) / ↑dl) (↑(min (raw (k + 1) yb - t0) dl) / ↑dl) - ramp (u 0) (↑(min (raw k yb - t0) dl) / ↑dl) (↑(min (raw (k + 1) yb - t0) dl) / ↑dl)) - (… - s k * ramp 0 … …)| ≤ 2 * p k + (J (k + 1) - J k)
  obtain ⟨_, _, g, pq, g1, g2⟩ := hs k l
  --> L : Along g✝ u klo khi yb t0 dl;  g : ℝ
  --> pq : if 2 = 2 then w✝¹ = k ∧ w✝ = k + 1 else w✝¹ = max (32 * (k / 32)) klo ∧ w✝ = min (32 * (k / 32) + 32) khi
  --> g1 : |g - ↑dl * (1 + (↑lam / 4611686018427387904 - 1) * (1 - ↑(back w✝¹ yb t0 dl (recip dl lam) lam) / 140737488355328 - ↑(back w✝ yb t0 dl (recip dl lam) lam) / 140737488355328))| ≤ 6 * ↑co + ↑dl * |↑lam / 4611686018427387904 - 1| / 1073741824
  --> g2 : |s k - (↑(rho k) - 4611686018427387904) * g / 1099511627776| ≤ 3 * ↑co
  rw [if_pos rfl] at pq; rw [pq.1, pq.2] at g1
  --> pq : w✝¹ = k ∧ w✝ = k + 1
  --> g1 : |g - ↑dl * (1 + (↑lam / 4611686018427387904 - 1) * (1 - ↑(back k yb t0 dl (recip dl lam) lam) / 140737488355328 - ↑(back (k + 1) yb t0 dl (recip dl lam) lam) / 140737488355328))| ≤ …
  obtain ⟨A, v⟩ := L.step l
  --> A : |sl k * ↑dl| ≤ ↑(rabs k) / 65536 * ↑dl
  --> v : ↑(min (raw k yb - t0) dl) / ↑dl ≤ ↑(min (raw (k + 1) yb - t0) dl) / ↑dl ∧ ↑(min (raw (k + 1) yb - t0) dl) / ↑dl - ↑(min (raw k yb - t0) dl) / ↑dl ≤ rel (clen (k / 32) * wid k) dl
  rw [mem_Ico] at l
  --> l : klo ≤ k ∧ k < khi
  grw [M.bump L.mu (B k).2 (B _).2 i ⟨ww_unit.1, v.1, v.2, min_le_left ..⟩ A (slope_near ω[l, o] d0 M.small.1 (B _).2.1 (B _).2.1 g1 g2) (by positivity) (by positivity), ← q]
  have K := mm (mm (mm d0.le (abs_nonneg EE)) (w ▸ worst_spec (k := k) ω[l, o, chunks_eq klo khi])) (show past (u x) (WW k) ≤ past (u x) (WW (k + 1)) by unfold past; /-> ⊢ (if ↑(min (raw k yb - t0) dl) / ↑dl < u x then 0 else 1) ≤ if ↑(min (raw (k + 1) yb - t0) dl) / ↑dl < u x then 0 else 1 -/ gr! [v.1])
  --> K : 0 ≤ (((↑dl - 0) * (|↑lam / 4611686018427387904 - 1| - 0) - 0) * (↑m / 65536 - mom 2 2 dl k) - 0) * (past (u x) (↑(min (raw (k + 1) yb - t0) dl) / ↑dl) - past (u x) (↑(min (raw k yb - t0) dl) / ↑dl))
  --> ⊢ (long)
  have U := ((sub_nonneg.2 v.1).trans v.2)
  --> U : 0 ≤ rel (clen (k / 32) * wid k) dl  ⊢ (long)
  have D (n : ℕ) (x : ℝ) := congr(rabs k * x * $(div_mul_cancel₀ (n : ℝ) d0.ne'))
  --> D : ∀ (n : ℕ) (x : ℝ), ↑(rabs k) * x * (↑n / ↑dl * ↑dl) = ↑(rabs k) * x * ↑n  ⊢ (long)
  simp only [mom, J] at K ⊢; generalize rel (_ * wid k) dl = V at K U ⊢
  --> V : ℝ
  --> K : 0 ≤ (… * (↑m / 65536 - ↑(rabs k) * V ^ 2 * rel (clen (k / 32) * 65536) dl ^ (2 - 2)) - 0) * …
  --> U : 0 ≤ V  ⊢ (long)
  lin! [K, mm (nn (dl * rel1 * rabs k)) U, D n (15 + 20 * V), D co (1 + 8 * V), nn (n * rabs k), nn (co * rabs k), mm (nn (rabs k * (20 * n + 8 * co))) U, mm (mm (nn (rabs k * dl)) (sq_nonneg EE)) U, nn (dl * rel0 * rabs k)]
lemma Along.fit (L : Along g u klo khi yb t0 dl) {n : ℕ} (M : Mob u EE (n / dl)) (t : tier ≤ 2 ∧ 4096 ≤ dl ∧ t0 ≤ raw (klo + 1) yb ∧ raw (khi - 1) yb ≤ t0 + dl) (b : tverr klo khi dl lam n tier rel0 rel1 co < 2~58) :
    Fit g klo khi yb t0 dl lam tier rel0 rel1 co (tverr klo khi dl lam n tier rel0 rel1 co) := by
  have ⟨lg, lu, mu, o, _, _⟩ := L
  --> lg : Lip g;  lu : Lip u;  mu : Monotone u
  --> o : yb = cy (klo / 32) ∧ klo < khi ∧ khi ≤ 32 * NC ∧ raw klo yb ≤ t0 ∧ t0 + dl ≤ raw khi yb ∧ 0 < dl ∧ dl < 4611686018427387904
  --> unit✝ : 0 ≤ u 0 ∧ u 1 ≤ 1
  --> eq✝ : ∃ c, ∀ (x : ℝ), 0 ≤ x ∧ x ≤ 1 → g x = pg (65536 * ↑yb + ↑t0 + ↑dl * u x) + c
  have B := back_spec (yb := yb) (t0 := t0) (dl := dl) M ω
  --> B : ∀ (k : ℕ), (back k yb t0 dl (recip dl lam) lam < 140737488355328 ∧ (t0 + dl ≤ raw k yb → back k yb t0 dl (recip dl lam) lam = 140737488355327)) ∧ (0 ≤ ↑(back k yb t0 dl (recip dl lam) lam) / 140737488355328 ∧ ↑(back k yb t0 dl (recip dl lam) lam) / 140737488355328 ≤ 1) ∧ |u (↑(back k yb t0 dl (recip dl lam) lam) / 140737488355328) - ↑(min (raw k yb - t0) dl) / ↑dl| ≤ 3.5 * (↑n / ↑dl)
  have he := M.small.1
  --> he : |↑lam / 4611686018427387904 - 1| ≤ 1 / 8
  have d0 : (0 : ℝ) < dl := by lin! [o]
  have W (c p q : ℕ) (l : max (32 * c) klo ≤ p ∧ p ≤ q ∧ q ≤ min (32 * c + 32) khi ∧ c < NC) := L.gap p q (clen c * 65536) <| by
    --> c p q : ℕ;  l : max (32 * c) klo ≤ p ∧ p ≤ q ∧ q ≤ min (32 * c + 32) khi ∧ c < NC
    --> ⊢ kn q ≤ kn p + ↑(clen c * 65536)
    lin! [kn_chunk (c := c) ω, kn_chunk (c := c + 1) ω, kn_mono (j := 32 * c) (k := p), kn_mono (j := q) (k := 32 * (c + 1)), clen_eq c]
  --> W : ∀ (c p q : ℕ), max (32 * c) klo ≤ p ∧ p ≤ q ∧ q ≤ min (32 * c + 32) khi ∧ c < NC → ↑(min (raw p yb - t0) dl) / ↑dl ≤ ↑(min (raw q yb - t0) dl) / ↑dl ∧ ↑(min (raw q yb - t0) dl) / ↑dl - ↑(min (raw p yb - t0) dl) / ↑dl ≤ rel (clen c * 65536) dl
  refine ⟨by lin! [o, t, he], he, fun k => (B k).1.1, (B _).1.2 ω, by rintro rfl s a e; exact L.osc M t.2.1 (Nat.cast_injective e) λ[e, b], fun c => if tier = 0 then 13 * (n / dl) + 0.6 * |EE| * rel (clen c * 65536) dl ^ 2 else 0, fun _ => by positivity,
    fun z c p k q m l i e => ?_, fun s hs => ?_⟩
  --> z : tier = 0;  c p k q : ℕ;  m : ℝ
  --> l : klo < p ∧ 32 * c ≤ p ∧ p ≤ k ∧ k ≤ q ∧ q ≤ 32 * c + 32 ∧ q < khi;  i : 0 ≤ m ∧ m ≤ 1
  --> e : kn k = kn p + m * (kn q - kn p)
  --> ⊢ |↑(back p yb t0 dl (recip dl lam) lam) / 140737488355328 + m * (↑(back q yb t0 dl (recip dl lam) lam) / 140737488355328 - ↑(back p yb t0 dl (recip dl lam) lam) / 140737488355328) - ↑(back k yb t0 dl (recip dl lam) lam) / 140737488355328| ≤ (fun c => if tier = 0 then 13 * (↑n / ↑dl) + 0.6 * |↑lam / 4611686018427387904 - 1| * rel (clen c * 65536) dl ^ 2 else 0) c
  · have w := W c p q ω
    --> w : ↑(min (raw p yb - t0) dl) / ↑dl ≤ ↑(min (raw q yb - t0) dl) / ↑dl ∧ ↑(min (raw q yb - t0) dl) / ↑dl - ↑(min (raw p yb - t0) dl) / ↑dl ≤ rel (clen c * 65536) dl
    refine (M.chord (B _).2 (B _).2 ⟨(B k).2.1, le_of_eq_of_le ?_ (B k).2.2⟩ i ⟨w.1, w.2, min_le_left ..⟩).trans_eq (if_pos z).symm
    --> ⊢ |u (… / 140737488355328) - (↑(min (raw p yb - t0) dl) / ↑dl + m * (↑(min (raw q yb - t0) dl) / ↑dl - ↑(min (raw p yb - t0) dl) / ↑dl))| = |u (↑(back k yb t0 dl (recip dl lam) lam) / 140737488355328) - ↑(min (raw k yb - t0) dl) / ↑dl|
    have (k : ℕ) (h : klo < k ∧ k < khi) : (min (raw k yb - t0) dl : ℕ) = kn k - 65536 * yb - t0 := by
      obtain ⟨rfl, o⟩ := o
      --> L : Along g u klo khi (cy (klo / 32)) t0 dl
      --> t : tier ≤ 2 ∧ 4096 ≤ dl ∧ t0 ≤ raw (klo + 1) (cy (klo / 32)) ∧ raw (khi - 1) (cy (klo / 32)) ≤ t0 + dl
      --> eq✝ : ∃ c, ∀ (x : ℝ), 0 ≤ x ∧ x ≤ 1 → g x = pg (65536 * ↑(cy (klo / 32)) + ↑t0 + ↑dl * u x) + c
      --> W : ∀ (c p q : ℕ), … → ↑(min (raw p (cy (klo / 32)) - t0) dl) / ↑dl ≤ ↑(min (raw q (cy (klo / 32)) - t0) dl) / ↑dl ∧ ↑(min (raw q (cy (klo / 32)) - t0) dl) / ↑dl - ↑(min (raw p (cy (klo / 32)) - t0) dl) / ↑dl ≤ rel (clen c * 65536) dl
      --> w : ↑(min (raw p (cy (klo / 32)) - t0) dl) / ↑dl ≤ ↑(min (raw q (cy (klo / 32)) - t0) dl) / ↑dl ∧ ↑(min (raw q (cy (klo / 32)) - t0) dl) / ↑dl - ↑(min (raw p (cy (klo / 32)) - t0) dl) / ↑dl ≤ rel (clen c * 65536) dl
      --> o : klo < khi ∧ khi ≤ 32 * NC ∧ raw klo (cy (klo / 32)) ≤ t0 ∧ t0 + dl ≤ raw khi (cy (klo / 32)) ∧ 0 < dl ∧ dl < 4611686018427387904
      --> ⊢ ↑(min (raw k (cy (klo / 32)) - t0) dl) = kn k - 65536 * ↑(cy (klo / 32)) - ↑t0
      have : t0 ≤ raw k (cy (klo / 32)) ∧ raw k (cy (klo / 32)) ≤ t0 + dl := by
        lin! [t, raw_def (j := klo) (k := k), raw_def (j := klo) (k := klo + 1), raw_def (j := klo) (k := khi - 1), kn_mono (j := klo + 1) (k := k), kn_mono (j := k) (k := khi - 1)]
      rw [min_eq_left ω, Nat.cast_sub ω, raw_def]
    rw [this _ ω, this _ ω, this _ ω, e]; /-> ⊢ |… - ((kn p - 65536 * ↑yb - ↑t0) / ↑dl + m * ((kn q - 65536 * ↑yb - ↑t0) / ↑dl - (kn p - 65536 * ↑yb - ↑t0) / ↑dl))| = |… - (kn p + m * (kn q - kn p) - 65536 * ↑yb - ↑t0) / ↑dl| -/ ring_nf
  --> s : ℕ → ℝ;  hs : ∀ k ∈ Ico klo khi, Slope klo khi yb t0 dl lam tier co k (s k)  ⊢ (long)
  let d (k : ℕ) (x : ℝ) := sl k * dl * ramp (u x) (WW k) (WW (k + 1)) - s k * ramp x (XX k) (XX (k + 1))
  grw [tv_le (fun x y => ∑ k ∈ Ico klo khi, tv (d k) x y) zero_le_one ?_ (by unfold ramp; fun_prop), L.mass, ← tverr_spec zero_le_one ω b, sub_self, zero_mul, add_zero]
  on_goal 2 =>
    --> ⊢ ∀ (x y : ℝ), 0 ≤ x → x ≤ y → y ≤ 1 → |g y - ∑ k ∈ Ico klo khi, s k * ramp y (↑(back k yb t0 dl (recip dl lam) lam) / 140737488355328) (↑(back (k + 1) yb t0 dl (recip dl lam) lam) / 140737488355328) - (g x - ∑ k ∈ Ico klo khi, s k * ramp x (↑(back k yb t0 dl (recip dl lam) lam) / 140737488355328) (↑(back (k + 1) yb t0 dl (recip dl lam) lam) / 140737488355328))| ≤ ∑ k ∈ Ico klo khi, tv (d k) x y
    intro x y a l b
    --> x y : ℝ;  a : 0 ≤ x;  l : x ≤ y;  b : y ≤ 1
    grw [sub_sub_sub_comm, L.sub a l b, ← sum_sub_distrib, ← sum_sub_distrib, abs_sum_le_sum_abs]
    exact sum_le_sum fun k _ => le_of_eq_of_le (by unfold d; ring_nf) (Lip.le_tv (by unfold d ramp; fun_prop) l)
  have : ∑ k ∈ Ico klo khi, (1.2 * (WW (k + 1) - WW k) + 1 / 100) ≤ (khi - klo : ℕ) / 100 + 1.2 := by
    grw [sum_add_distrib, ← mul_sum, sum_Ico_sub (fun k => WW k) ω, sub_le_self _ ww_unit.1, ww_unit.2]; simp; /-> ⊢ 1.2 + ↑(khi - klo) * 100⁻¹ ≤ ↑(khi - klo) / 100 + 1.2 -/ linarith
  grw [← this]; simp only [mul_sum, sum_mul, ← sum_add_distrib]
  refine sum_le_sum fun k m => ?_
  --> k : ℕ;  m : k ∈ Ico klo khi  ⊢ (long)
  obtain ⟨p, q, g, pq, g1, g2⟩ := hs k m
  --> L : Along g✝ u klo khi yb t0 dl;  lg : Lip g✝
  --> eq✝ : ∃ c, ∀ (x : ℝ), 0 ≤ x ∧ x ≤ 1 → g✝ x = pg (65536 * ↑yb + ↑t0 + ↑dl * u x) + c;  p q : ℕ;  g : ℝ
  --> pq : if tier = 2 then p = k ∧ q = k + 1 else p = max (32 * (k / 32)) klo ∧ q = min (32 * (k / 32) + 32) khi
  --> g1 : |g - ↑dl * (1 + (↑lam / 4611686018427387904 - 1) * (1 - ↑(back p yb t0 dl (recip dl lam) lam) / 140737488355328 - ↑(back q yb t0 dl (recip dl lam) lam) / 140737488355328))| ≤ 6 * ↑co + ↑dl * |↑lam / 4611686018427387904 - 1| / 1073741824
  --> g2 : |s k - (↑(rho k) - 4611686018427387904) * g / 1099511627776| ≤ 3 * ↑co  ⊢ (long)
  obtain ⟨A, w⟩ := L.step m
  --> A : |sl k * ↑dl| ≤ ↑(rabs k) / 65536 * ↑dl
  --> w : ↑(min (raw k yb - t0) dl) / ↑dl ≤ ↑(min (raw (k + 1) yb - t0) dl) / ↑dl ∧ ↑(min (raw (k + 1) yb - t0) dl) / ↑dl - ↑(min (raw k yb - t0) dl) / ↑dl ≤ rel (clen (k / 32) * wid k) dl
  --> ⊢ (long)
  rw [mem_Ico] at m
  --> m : klo ≤ k ∧ k < khi  ⊢ (long)
  have l : max (32 * (k / 32)) klo ≤ p ∧ p ≤ k ∧ k < q ∧ q ≤ min (32 * (k / 32) + 32) khi := by split_ifs at pq <;> omega
  have UW : rel (clen (k / 32) * wid k) dl ≤ rel (clen (k / 32) * 65536) dl := by
    have := knot_ok (k := k) ω; have := ups_eq (k + 1); unfold rel; gcongr; /-> this✝ : rabs k < 65536 * 1310720 ∧ cy (k / 32 + 1) = cy (k / 32) + clen (k / 32) ∧ (k % 32 = 31 ∧ ups k + wid k = 65536 ∧ (k + 1) / 32 = k / 32 + 1 ∧ (k + 1) % 32 = 0 ∧ ups (k + 1) = 0 ∨ (k + 1) / 32 = k / 32 ∧ (k + 1) % 32 = k % 32 + 1 ∧ ups (k + 1) = ups k + wid k);  this : ups (k + 1) = field (k + 1) % 65536  ⊢ wid k ≤ 65536 -/ omega
  have U0 := (sub_nonneg.2 w.1).trans w.2
  --> U0 : 0 ≤ rel (clen (k / 32) * wid k) dl  ⊢ (long)
  have K {κ} := M.knot (s := s k) (ζ := 3 * co + dl / 2~38) (c := co / dl) (k := κ) lu mu (B k).2 (B _).2 (B p).2 (B q).2
    ⟨(W (k / 32) _ _ ω).1, w.1, (W (k / 32) _ _ ω).1, w.2, (W _ _ _ ω).2, UW, min_le_left ..⟩ A (slope_near ω d0 he (B p).2.1 (B q).2.1 g1 g2) (by positivity) (by positivity)
  simp only [mom]
  have W1 : rel (clen (k / 32) * 65536) dl ≤ 1 := min_le_left ..
  generalize rel (_ * wid k) dl = U, rel (_ * 65536) dl = W, EE = e at K UW U0 W1 ⊢
  --> U W e : ℝ;  UW : U ≤ W;  U0 : 0 ≤ U;  W1 : W ≤ 1  ⊢ (long)
  have := t.1; interval_cases tier
  rotate_left
  --> t : 1 ≤ 2 ∧ 4096 ≤ dl ∧ t0 ≤ raw (klo + 1) yb ∧ raw (khi - 1) yb ≤ t0 + dl
  --> b : tverr klo khi dl lam n 1 rel0 rel1 co < 288230376151711744
  --> hs : ∀ k ∈ Ico klo khi, Slope klo khi yb t0 dl lam 1 co k (s k)
  --> pq : if 1 = 2 then p = k ∧ q = k + 1 else p = max (32 * (k / 32)) klo ∧ q = min (32 * (k / 32) + 32) khi
  --> this : 1 ≤ 2  ⊢ (long)
  · grw [K (.inl rfl)]; apply le_of_eq; norm_num; field_simp; ring
  --> t : 2 ≤ 2 ∧ 4096 ≤ dl ∧ t0 ≤ raw (klo + 1) yb ∧ raw (khi - 1) yb ≤ t0 + dl
  --> b : tverr klo khi dl lam n 2 rel0 rel1 co < 288230376151711744
  --> hs : ∀ k ∈ Ico klo khi, Slope klo khi yb t0 dl lam 2 co k (s k)
  --> pq : if 2 = 2 then p = k ∧ q = k + 1 else p = max (32 * (k / 32)) klo ∧ q = min (32 * (k / 32) + 32) khi
  --> this : 2 ≤ 2  ⊢ (long)
  · grw [K (.inr ⟨rfl, by rw [pq.1], by rw [pq.2]⟩)]; apply le_of_eq; norm_num; field_simp; ring
  --> t : 0 ≤ 2 ∧ 4096 ≤ dl ∧ t0 ≤ raw (klo + 1) yb ∧ raw (khi - 1) yb ≤ t0 + dl
  --> b : tverr klo khi dl lam n 0 rel0 rel1 co < 288230376151711744
  --> hs : ∀ k ∈ Ico klo khi, Slope klo khi yb t0 dl lam 0 co k (s k)
  --> pq : if 0 = 2 then p = k ∧ q = k + 1 else p = max (32 * (k / 32)) klo ∧ q = min (32 * (k / 32) + 32) khi
  --> this : 0 ≤ 2  ⊢ (long)
  · have := U0.trans UW
    --> this : 0 ≤ W  ⊢ (long)
    grw [K (.inl rfl), show 1.5 * U * W ≤ 1.5 * U + 0.06 * W ^ 2 by linarith only [mm U0 W1, sq_nonneg W]]; apply le_of_eq; norm_num; field_simp; ring

lemma Lift.quarter (L : Lift M H) {i j : ℤ} (a : InQ i x) (b : InQ i y) (c : InQ j (H x)) (d : InQ j (H y)) (l : x ≤ y) (t : ℝ) (o : U01 t) :
    (H (x + (y - x) * t) - H x) * (1 - t) = Gn M y / Gn M x * (H y - H (x + (y - x) * t)) * t ∧ Gn M (x + (y - x) * t) = Gn M x + (Gn M y - Gn M x) * t := by
  obtain rfl | l' := l.eq_or_lt
  --> b : InQ i x;  d : InQ j (H x);  l : x ≤ x
  --> ⊢ (H (x + (x - x) * t) - H x) * (1 - t) = Gn M x / Gn M x * (H x - H (x + (x - x) * t)) * t ∧ Gn M (x + (x - x) * t) = Gn M x + (Gn M x - Gn M x) * t
  · simp
  --> l' : x < y
  generalize e : x + (y - x) * t = z
  --> z : ℝ;  e : x + (y - x) * t = z
  --> ⊢ (H z - H x) * (1 - t) = Gn M y / Gn M x * (H y - H z) * t ∧ Gn M z = Gn M x + (Gn M y - Gn M x) * t
  have p : x ≤ z := by lin! [e, mm l o.1]
  have q : z ≤ y := by lin! [e, mm l o.2]
  have u : InQ i z := ⟨a.1.trans p, q.trans b.2⟩; have v : InQ j (H z) := ⟨c.1.trans (L.mono p), (L.mono q).trans d.2⟩
  have A := L.dt x z; have B := L.dt z y; have C := L.dt x y
  --> A : Gn M x * Gn M z * Ly.dt (H x) (H z) = Ly.dt x z
  --> B : Gn M z * Gn M y * Ly.dt (H z) (H y) = Ly.dt z y
  --> C : Gn M x * Gn M y * Ly.dt (H x) (H y) = Ly.dt x y
  rw [dt_eq (k := j) ‹_› ‹_›, dt_eq (k := i) ‹_› ‹_›] at A B C
  --> A : Gn M x * Gn M z * (H z - H x) = z - x;  B : Gn M z * Gn M y * (H y - H z) = y - z
  --> C : Gn M x * Gn M y * (H y - H x) = y - x
  have p := (L.sl.gn_pos x).ne'; have q := (L.sl.gn_pos z).ne'; have := l'.ne
  --> p : Gn M x ≠ 0;  q : Gn M z ≠ 0;  this : x ≠ y
  clear * - A B C e p q this; grind
lemma status_spec (L : Lift M H) (p0 : Pt (M (vec a)) lo0 hi0 f0) (p1 : Pt (M (vec (a + h))) lo1 hi1 f1) (p2 : Pt (M (vec (a + 2 * h))) lo2 hi2 f2) (o : Half tb) {s : ℕ}
    (e : s = status lo0 hi0 f0 lo1 hi1 f1 lo2 hi2 f2 a h tb klo khi lam tier rel0 rel1 co) (b : s < 2~59 ∧ a + 2 * h ≤ 2~62 ∧ tier ≤ 2) :
    if s % 2 = 1 then Fit (fun x => G tb (H (a + 2 * h * x))) klo khi (cy (klo / 32)) (start lo0 f0 tb (cy (klo / 32))) (span lo0 f0 lo2 hi2 f2) lam tier rel0 rel1 co (s / 2 : ℕ) ∧
      ∀ t, U01 t → Gn M (a + 2 * h * t) = Gn M a + (Gn M (a + 2 * h) - Gn M a) * t
    else tv (fun x => G tb (H (a + 2 * h * x))) 0 1 ≤ (s / 2 : ℕ) := by
  expand e.trans (status_eq ..); clear e
  --> dl tm yb t0 g loc fit : ℕ;  dl_eq : dl = span lo0 f0 lo2 hi2 f2;  tm_eq : tm = span lo0 f0 lo1 hi1 f1
  --> yb_eq : yb = cy0 (klo / 32);  t0_eq : t0 = start lo0 f0 tb yb
  --> g_eq : g = min (max (max (span lo0 f0 lo0 hi0 f0) (span lo1 f1 lo1 hi1 f1)) (span lo2 f2 lo2 hi2 f2)) 288230376151711744 + min (adiff tm (mulq (dl - tm) lam 1073741824)) 288230376151711744 + dl / 140737488355328 + 4
  --> loc_eq : loc = if lo0 % 2305843009213693952 + arc lo0 hi2 ≤ 2305843009213693952 ∧ klo < khi ∧ khi ≤ 32 * NC ∧ yb ≤ lo0 % 4611686018427387904 + tb ∧ raw0 klo yb ≤ t0 ∧ t0 + dl ≤ raw0 khi yb then 1 else 0
  --> fit_eq : fit = if a % 2305843009213693952 + 2 * h ≤ 2305843009213693952 ∧ adiff lam 4611686018427387904 ≤ 576460752303423488 ∧ g ≤ dl / 1024 ∧ tm ≤ dl ∧ t0 ≤ raw0 (klo + 1) yb ∧ klo < khi ∧ raw0 (khi - 1) yb ≤ t0 + dl then 1 else 0
  --> E : s = if 4611686018427387904 ≤ dl then 576460752303423488 else if loc = 1 ∧ fit = 1 then 2 * min (tverr klo khi dl lam g tier rel0 rel1 co) 288230376151711744 + 1 else 2 * min (smul dl (if loc = 0 ∨ klo + 64 < khi then 5629499534213120 else segmoms klo (khi - klo) 0 0 dl) 1) 288230376151711744
  simp only [plain] at *
  --> yb_eq : yb = cy (klo / 32)
  --> loc_eq : loc = if … ∧ klo < khi ∧ khi ≤ 32 * NC ∧ yb ≤ lo0 % 4611686018427387904 + tb ∧ raw klo yb ≤ t0 ∧ t0 + dl ≤ raw khi yb then 1 else 0
  --> fit_eq : fit = if … ∧ … ∧ g ≤ dl / 1024 ∧ tm ≤ dl ∧ t0 ≤ raw (klo + 1) yb ∧ klo < khi ∧ raw (khi - 1) yb ≤ t0 + dl then 1 else 0
  rw [← yb_eq, ← t0_eq, ← dl_eq]
  --> ⊢ if s % 2 = 1 then Fit … klo khi yb t0 dl lam tier rel0 rel1 co ↑(s / 2) ∧ … else …
  obtain ⟨D, E⟩ := guard (E.trans (ite_not ..).symm)
  --> D : ¬4611686018427387904 ≤ dl
  --> E : s = if loc = 1 ∧ fit = 1 then 2 * min (tverr klo khi dl lam g tier rel0 rel1 co) 288230376151711744 + 1 else 2 * min (smul dl (if loc = 0 ∨ klo + 64 < khi then 5629499534213120 else segmoms klo (khi - klo) 0 0 dl) 1) 288230376151711744
  obtain ⟨y0, d0, a0⟩ := p0
  --> y0 : ℝ;  d0 : Dir (M (vec ↑a)) y0;  a0 : At y0 lo0 hi0 f0
  obtain ⟨i, e0⟩ := (L.img a).unique d0
  --> i : ℤ;  e0 : H ↑a = y0 + ↑i * 9223372036854775808
  have lH := L.lip
  --> lH : Lip H
  have S {x : ℝ} {lo hi f : ℕ} (p : Pt (M (vec x)) lo hi f) (l : a ≤ x ∧ x ≤ a + 2~62) (s : span lo0 f0 lo hi f < 2~63) :=
    have e := ((L.img x).unique p.choose_spec.1)
    a0.span p.choose_spec.2 (x := H x - i * 2~63) (e.choose - i) (by push_cast; linarith only [e.choose_spec]) (by lin! [e0, L.mono l.1, L.mono l.2, L.per a]) s
  --> S : ∀ {x : ℝ} {lo hi f : ℕ}, Pt (M (vec x)) lo hi f → ↑a ≤ x ∧ x ≤ ↑a + 4611686018427387904 → span lo0 f0 lo hi f < 9223372036854775808 → H x - ↑i * 9223372036854775808 ≤ ↑lo0 + ↑(arc lo0 hi) ∧ 65536 * (H x - ↑i * 9223372036854775808 - ↑lo0) ≤ ↑(f0 - 1) + ↑(span lo0 f0 lo hi f) ∧ ↑(f0 - 1) + ↑(span lo0 f0 lo hi f) ≤ 65536 * (H x - ↑i * 9223372036854775808 - ↑lo0) + ↑(span lo f lo hi f)
  have s0 := S ⟨_, d0, a0⟩ (by simp); have s1 := tm_eq ▸ S p1 (by lin! [b]); have s2 := dl_eq ▸ S p2 (by lin! [b]) (by lin! [D, dl_eq])
  --> s0 : span lo0 f0 lo0 hi0 f0 < 9223372036854775808 → H ↑a - ↑i * 9223372036854775808 ≤ ↑lo0 + ↑(arc lo0 hi0) ∧ 65536 * (H ↑a - ↑i * 9223372036854775808 - ↑lo0) ≤ ↑(f0 - 1) + ↑(span lo0 f0 lo0 hi0 f0) ∧ ↑(f0 - 1) + ↑(span lo0 f0 lo0 hi0 f0) ≤ 65536 * (H ↑a - ↑i * 9223372036854775808 - ↑lo0) + ↑(span lo0 f0 lo0 hi0 f0)
  --> s1 : tm < 9223372036854775808 → H (↑a + ↑h) - ↑i * 9223372036854775808 ≤ ↑lo0 + ↑(arc lo0 hi1) ∧ 65536 * (H (↑a + ↑h) - ↑i * 9223372036854775808 - ↑lo0) ≤ ↑(f0 - 1) + ↑tm ∧ ↑(f0 - 1) + ↑tm ≤ 65536 * (H (↑a + ↑h) - ↑i * 9223372036854775808 - ↑lo0) + ↑(span lo1 f1 lo1 hi1 f1)
  --> s2 : H (↑a + 2 * ↑h) - ↑i * 9223372036854775808 ≤ ↑lo0 + ↑(arc lo0 hi2) ∧ 65536 * (H (↑a + 2 * ↑h) - ↑i * 9223372036854775808 - ↑lo0) ≤ ↑(f0 - 1) + ↑dl ∧ ↑(f0 - 1) + ↑dl ≤ 65536 * (H (↑a + 2 * ↑h) - ↑i * 9223372036854775808 - ↑lo0) + ↑(span lo2 f2 lo2 hi2 f2)
  have bot := a0.bot
  --> bot : ↑(f0 - 1) ≤ 65536 * (y0 - ↑lo0)
  have m : Monotone fun x => H (a + 2 * h * x) := fun x y l => L.mono (by gcongr)
  have crude : tv (fun x => G tb (H (a + 2 * h * x))) 0 1 ≤ LIP * dl := by
    grw [tv_comp lip_G (by fun_prop) m zero_le_one, (G_lipC o).tv (m zero_le_one)]; simp; /-> ⊢ 65536 * 1310720 * (H (↑a + 2 * ↑h) - H ↑a) ≤ 1310720 * ↑dl -/ lin! [s2, bot, e0]
  let u (x : ℝ) := (65536 * (H (a + 2 * h * x) - i * 2~63 - lo0) - (f0 - 1 : ℕ)) / dl
  have A (l : loc = 1) (p : 0 < dl) : Along (fun x => G tb (H (a + 2 * h * x))) u klo khi yb t0 dl := by
    have c := (guard (l ▸ loc_eq) one_ne_zero).1
    --> c : lo0 % 2305843009213693952 + arc lo0 hi2 ≤ 2305843009213693952 ∧ klo < khi ∧ khi ≤ 32 * NC ∧ yb ≤ lo0 % 4611686018427387904 + tb ∧ raw klo yb ≤ t0 ∧ t0 + dl ≤ raw khi yb
    refine ⟨by fun_prop, by fun_prop, fun x y l => by have := m l; unfold u; gcongr, by lin! [c, yb_eq, p, D], ?_, (lo0 / 2~62 : ℕ) * (2~17 * tb) + (i * 2 : ℤ) * (2~17 * tb), fun x j => ?_⟩
    --> ⊢ 0 ≤ u 0 ∧ u 1 ≤ 1
    · simp only [u, mul_zero, mul_one, add_zero]; /-> ⊢ 0 ≤ (65536 * (H ↑a - ↑i * 9223372036854775808 - ↑lo0) - ↑(f0 - 1)) / ↑dl ∧ (65536 * (H (↑a + 2 * ↑h) - ↑i * 9223372036854775808 - ↑lo0) - ↑(f0 - 1)) / ↑dl ≤ 1 -/ exact ⟨div_nonneg (by lin! [bot, e0]) (nn _), div_le_one_of_le₀ (by lin! [s2]) (nn _)⟩
    --> x : ℝ;  j : 0 ≤ x ∧ x ≤ 1
    --> ⊢ G tb (H (↑a + 2 * ↑h * x)) = pg (65536 * ↑yb + ↑t0 + ↑dl * u x) + (↑(lo0 / 4611686018427387904) * (131072 * ↑tb) + ↑(i * 2) * (131072 * ↑tb))
    have l := m j.1; have r := m j.2; simp only [mul_zero, mul_one, add_zero] at l r
    --> l : H ↑a ≤ H (↑a + 2 * ↑h * x);  r : H (↑a + 2 * ↑h * x) ≤ H (↑a + 2 * ↑h)
    rw [show H _ = H (a + 2 * h * x) - i * 2~63 + (i * 2 : ℤ) * 2~62 by push_cast; ring, G_add o, G_eq o (lo0 / 2~62), ← add_assoc, mul_div_cancel₀ _ (by positivity)]
    --> ⊢ pg (65536 * (H (↑a + 2 * ↑h * x) - ↑i * 9223372036854775808 - ↑(lo0 / 4611686018427387904) * 4611686018427387904 + ↑tb)) + … + ↑(i * 2) * (131072 * ↑tb) = pg (65536 * ↑yb + ↑t0 + (65536 * (H (↑a + 2 * ↑h * x) - ↑i * 9223372036854775808 - ↑lo0) - ↑(f0 - 1))) + ↑(lo0 / 4611686018427387904) * (131072 * ↑tb) + ↑(i * 2) * (131072 * ↑tb)
    · congr 3; /-> ⊢ 65536 * … = 65536 * ↑yb + ↑t0 + … -/ lin! [t0_eq.trans (start_eq ..)]
    --> ⊢ ↑(lo0 / 4611686018427387904) * 4611686018427387904 ≤ H (↑a + 2 * ↑h * x) - ↑i * 9223372036854775808 ∧ H (↑a + 2 * ↑h * x) - ↑i * 9223372036854775808 ≤ ↑(lo0 / 4611686018427387904) * 4611686018427387904 + 4611686018427387904
    · lin! [l, r, s2, e0, a0.2.2.1, show lo0 % 2~62 + arc lo0 hi2 ≤ 2~62 by clear * - c; omega]
  split_ifs at E with c d
  --> c : loc = 1 ∧ fit = 1
  --> E : s = 2 * min (tverr klo khi dl lam g tier rel0 rel1 co) 288230376151711744 + 1
  · have f := (guard (c.2 ▸ fit_eq) one_ne_zero).1; have l := (guard (c.1 ▸ loc_eq) one_ne_zero).1.1
    --> f : a % 2305843009213693952 + 2 * h ≤ 2305843009213693952 ∧ adiff lam 4611686018427387904 ≤ 576460752303423488 ∧ g ≤ dl / 1024 ∧ tm ≤ dl ∧ t0 ≤ raw (klo + 1) yb ∧ klo < khi ∧ raw (khi - 1) yb ≤ t0 + dl
    --> l : lo0 % 2305843009213693952 + arc lo0 hi2 ≤ 2305843009213693952
    have Q := L.quarter (x := a) (y := a + 2 * h) (i := (a / 2~61 : ℕ)) (j := (lo0 / 2~61 : ℕ) + 4 * i)
    simp only [InQ, Int.cast_add, Int.cast_natCast, Int.cast_mul, Int.cast_ofNat, add_sub_cancel_left, ← and_imp] at Q
    have Q := Q (by lin! [f.1, l, s2, e0, a0.2.2.1, L.mono (show a ≤ (a + 2 * h : ℝ) by simp)])
    --> Q : ∀ (t : ℝ), 0 ≤ t ∧ t ≤ 1 → (H (↑a + 2 * ↑h * t) - H ↑a) * (1 - t) = Gn M (↑a + 2 * ↑h) / Gn M ↑a * (H (↑a + 2 * ↑h) - H (↑a + 2 * ↑h * t)) * t ∧ Gn M (↑a + 2 * ↑h * t) = Gn M ↑a + (Gn M (↑a + 2 * ↑h) - Gn M ↑a) * t
    rw [if_pos ω[E], show s / 2 = tverr klo khi dl lam g tier rel0 rel1 co from ω[E, b]]
    --> ⊢ Fit … klo khi yb t0 dl lam tier rel0 rel1 co ↑(tverr klo khi dl lam g tier rel0 rel1 co) ∧ …
    have p : (0 : ℝ) < dl := by lin! [f, g_eq]
    refine ⟨(A c.1 λ[p]).fit ?_ λ[f, g_eq, b] ω[E, b], fun t i => (Q t i).2⟩
    --> ⊢ Mob u (↑lam / 4611686018427387904 - 1) (↑g / ↑dl)
    obtain ⟨n, N⟩ : ∃ n, n + adiff tm (mulq (dl - tm) lam 2~30) + dl / 2~47 + 4 = g ∧ span lo0 f0 lo0 hi0 f0 ≤ n ∧ span lo1 f1 lo1 hi1 f1 ≤ n ∧ span lo2 f2 lo2 hi2 f2 ≤ n :=
      ⟨g - (adiff tm (mulq (dl - tm) lam 2~30) + dl / 2~47 + 4), by clear * - g_eq f D; omega⟩
    refine mob_of (μ := Gn M (a + 2 * h) / Gn M a) (γ' := n / dl) (m := tm / dl) (fun x i => ?_) (by lin! [f.2.1]) ?_ ?_
    --> e0 : H ↑a = y0 + ↑i✝ * 9223372036854775808
    --> S : ∀ {x : ℝ} {lo hi f : ℕ}, Pt (M (vec x)) lo hi f → … → … → H x - ↑i✝ * 9223372036854775808 ≤ ↑lo0 + ↑(arc lo0 hi) ∧ 65536 * (H x - ↑i✝ * 9223372036854775808 - ↑lo0) ≤ ↑(f0 - 1) + ↑(span lo0 f0 lo hi f) ∧ ↑(f0 - 1) + ↑(span lo0 f0 lo hi f) ≤ 65536 * (H x - ↑i✝ * 9223372036854775808 - ↑lo0) + ↑(span lo f lo hi f)
    --> s0 : … → H ↑a - ↑i✝ * 9223372036854775808 ≤ ↑lo0 + ↑(arc lo0 hi0) ∧ 65536 * (H ↑a - ↑i✝ * 9223372036854775808 - ↑lo0) ≤ … ∧ … ≤ 65536 * (H ↑a - ↑i✝ * 9223372036854775808 - ↑lo0) + ↑(span lo0 f0 lo0 hi0 f0)
    --> s1 : tm < 9223372036854775808 → H (↑a + ↑h) - ↑i✝ * 9223372036854775808 ≤ ↑lo0 + ↑(arc lo0 hi1) ∧ 65536 * (H (↑a + ↑h) - ↑i✝ * 9223372036854775808 - ↑lo0) ≤ ↑(f0 - 1) + ↑tm ∧ ↑(f0 - 1) + ↑tm ≤ 65536 * (H (↑a + ↑h) - ↑i✝ * 9223372036854775808 - ↑lo0) + ↑(span lo1 f1 lo1 hi1 f1)
    --> s2 : H (↑a + 2 * ↑h) - ↑i✝ * 9223372036854775808 ≤ ↑lo0 + ↑(arc lo0 hi2) ∧ 65536 * (H (↑a + 2 * ↑h) - ↑i✝ * 9223372036854775808 - ↑lo0) ≤ ↑(f0 - 1) + ↑dl ∧ ↑(f0 - 1) + ↑dl ≤ 65536 * (H (↑a + 2 * ↑h) - ↑i✝ * 9223372036854775808 - ↑lo0) + ↑(span lo2 f2 lo2 hi2 f2)
    --> x : ℝ;  i : 0 ≤ x ∧ x ≤ 1  ⊢ (u x - u 0) * (1 - x) = Gn M (↑a + 2 * ↑h) / Gn M ↑a * (u 1 - u x) * x
    · simp only [u, mul_zero, mul_one, add_zero]; /-> ⊢ ((65536 * (H (↑a + 2 * ↑h * x) - ↑i✝ * 9223372036854775808 - ↑lo0) - ↑(f0 - 1)) / ↑dl - (65536 * (H ↑a - ↑i✝ * 9223372036854775808 - ↑lo0) - ↑(f0 - 1)) / ↑dl) * (1 - x) = Gn M (↑a + 2 * ↑h) / Gn M ↑a * ((65536 * (H (↑a + 2 * ↑h) - ↑i✝ * 9223372036854775808 - ↑lo0) - ↑(f0 - 1)) / ↑dl - (65536 * (H (↑a + 2 * ↑h * x) - ↑i✝ * 9223372036854775808 - ↑lo0) - ↑(f0 - 1)) / ↑dl) * x -/ linear_combination 65536 / dl * (Q x i).1
    --> ⊢ ↑n / ↑dl + |↑tm / ↑dl - (1 + (↑lam / 4611686018427387904 - 1)) * (1 - ↑tm / ↑dl)| + 1 / 140737488355328 ≤ ↑g / ↑dl ∧ ↑g / ↑dl ≤ 1 / 1024
    · rw [show (tm / dl - _ : ℝ) = (tm - (dl - tm : ℕ) * lam / 2~62) / dl by rw [Nat.cast_sub ω]; field_simp; ring, abs_div, Nat.abs_cast]
      --> ⊢ ↑n / ↑dl + |↑tm - ↑(dl - tm) * ↑lam / 4611686018427387904| / ↑dl + 1 / 140737488355328 ≤ ↑g / ↑dl ∧ ↑g / ↑dl ≤ 1 / 1024
      simp only [le_div_iff₀ p, div_le_iff₀ p, add_mul, div_mul_cancel₀ _ p.ne']; /-> ⊢ ↑n + |↑tm - ↑(dl - tm) * ↑lam / 4611686018427387904| + 1 / 140737488355328 * ↑dl ≤ ↑g ∧ ↑g ≤ 1 / 1024 * ↑dl -/ lin! [N.1, f.2.2.1]
    --> ⊢ 0 ≤ u 0 ∧ u 0 ≤ ↑n / ↑dl ∧ 1 - ↑n / ↑dl ≤ u 1 ∧ u 1 ≤ 1 ∧ ↑tm / ↑dl - ↑n / ↑dl ≤ u 0.5 ∧ u 0.5 ≤ ↑tm / ↑dl
    · simp only [u, mul_zero, mul_one, add_zero, show 2 * h * 0.5 = (h : ℝ) by ring, le_div_iff₀ p, div_le_one p, sub_mul _ _ (dl : ℝ), div_mul_cancel₀ _ p.ne']
      lin! [s0 λ[N, f, D], s1 λ[f, D], s2, N.2, bot, e0]
  --> c : ¬(loc = 1 ∧ fit = 1);  d : loc = 0 ∨ klo + 64 < khi
  --> E : s = 2 * min (smul dl 5629499534213120 1) 288230376151711744
  all_goals
    rw [if_neg ω[E]]
    generalize e : smul _ _ 1 = n at E
    have := (e ▸ smul_spec) (show n < _ from ω[E, b])
    rw [show s / 2 = n from ω[E, b]]
  --> n : ℕ;  e : smul dl 5629499534213120 1 = n;  E : s = 2 * min n 288230376151711744
  --> this : dl * 5629499534213120 ≤ n * 1 * 4294967296 ∧ dl < 288230376151711744
  --> ⊢ tv (fun x => G tb (H (↑a + 2 * ↑h * x))) 0 1 ≤ ↑n
  · lin! [this, crude]
  --> d : ¬(loc = 0 ∨ klo + 64 < khi);  n : ℕ;  e : smul dl (segmoms klo (khi - klo) 0 0 dl) 1 = n
  --> E : s = 2 * min n 288230376151711744
  --> this : dl * segmoms klo (khi - klo) 0 0 dl ≤ n * 1 * 4294967296 ∧ dl < 288230376151711744
  --> ⊢ tv (fun x => G tb (H (↑a + 2 * ↑h * x))) 0 1 ≤ ↑n
  obtain z | p := dl.eq_zero_or_pos
  --> z : dl = 0
  · lin! [crude, z]
  --> p : dl > 0
  grw [(A (guard loc_eq).2 p).mass, sum_le_sum (g := mom 0 0 dl) fun k _ => by simpa [mom, rel] using mul_le_of_le_one_right (nn _) (min_le_left ..), segmoms_spec ω]
  --> ⊢ ↑dl / 65536 * (↑(segmoms klo (khi - klo) 0 0 dl) / 65536) ≤ ↑n
  lin! [this]
end Ly

end
end

section -- Ly.Frame

/-! The polygon that a frame computes is close to the residual. -/
noncomputable section
namespace Ly
open Finset Numerics
variable {g g' : ℝ → ℝ} {E E' x y : ℝ} {K : ℕ → ℕ} {i j n f : ℕ} {F : Frame}

noncomputable def Var (g : ℝ → ℝ) (E : ℝ) : Prop := ∃ T : ℝ → ℝ, T 1 - T 0 ≤ E ∧ ∀ x y, 0 ≤ x → x ≤ y → y ≤ 1 → |g y - g x| ≤ T y - T x
lemma Var.of (e : tv g 0 1 ≤ E) (l : Lip g) : Var g E := ⟨_, e, fun _ _ _ h _ => l.le_tv h⟩
lemma Var.tv (h : Var g E) (l : Lip g := by fun_prop) : tv g 0 1 ≤ E := h.elim fun T h => (tv_le (fun x y => T y - T x) zero_le_one h.2).trans h.1
lemma Var.osc : Var g E → Osc g E
  | ⟨_, a, b⟩, x, i => λ[a, b 0 x le_rfl i.1 i.2, b x 1 i.1 i.2 le_rfl]
lemma Var.lip (h : ∀ x y, 0 ≤ x → x ≤ y → y ≤ 1 → |g y - g x| ≤ E * (y - x)) : Var g E := ⟨(E * ·), by simp, by simpa only [mul_sub] using h⟩
lemma Var.add : Var g E → Var g' E' → Var (fun x => g x + g' x) (E + E')
  | ⟨T, a, b⟩, ⟨U, c, d⟩ => ⟨fun x => T x + U x, by linarith, fun x y i l j => by lin! [b x y i l j, d x y i l j]⟩
lemma Var.smul (c : ℝ) : Var g E → Var (fun x => c * g x) (|c| * E)
  | ⟨T, a, b⟩ => ⟨fun x => |c| * T x, by grw [← mul_sub, a], fun x y i l j => by grw [← mul_sub, ← mul_sub, abs_mul, b x y i l j]⟩
lemma Var.sum {g : ℕ → ℝ → ℝ} {E : ℕ → ℝ} (h : ∀ i < n, Var (g i) (E i)) : Var (fun x => ∑ i ∈ range n, g i x) (∑ i ∈ range n, E i) := by
  induction n with
  --> h : ∀ i < 0, Var (g i) (E i)  ⊢ Var (fun x => ∑ i ∈ range 0, g i x) (∑ i ∈ range 0, E i)
  | zero => exact .lip (by simp)
  --> e : (∀ i < n, Var (g i) (E i)) → Var (fun x => ∑ i ∈ range n, g i x) (∑ i ∈ range n, E i)
  --> h : ∀ i < n + 1, Var (g i) (E i)
  --> ⊢ Var (fun x => ∑ i ∈ range (n + 1), g i x) (∑ i ∈ range (n + 1), E i)
  | succ n e => simpa only [sum_range_succ] using (e fun i _ => h i ω).add (h n ω)
lemma Var.congr (h : Var g E) (l : E ≤ E') (e : ∀ x y, U01 x → U01 y → g' y - g' x = g y - g x) : Var g' E' :=
  h.imp fun _ h => ⟨h.1.trans l, fun x y i l j => e x y λ' λ' ▸ h.2 x y i l j⟩
lemma var_log {k : ℝ} (h : |k * k * k| ≤ 0.01) (p : 0 < x) (e : ∀ t, U01 t → g t = x * (1 + k * (t - 1 / 2))) :
    Var (fun t => Real.log (g t) - (k + k * k / 2) * t + k * k / 2 * t ^ 2) (5 / 16 * |k * k * k|) := by
  have h : |k| ≤ 0.4 := le_of_pow_le_pow_left₀ three_ne_zero λ[] (by rw [← abs_pow, pow_three']; /-> ⊢ |k * k * k| ≤ 0.4 ^ 3 -/ linarith)
  have d (t : ℝ) (i : U01 t) : 4 / 5 ≤ 1 + k * (t - 1 / 2) := λ[amul h (show |t - 1 / 2| ≤ 1 / 2 from λ[i])]
  have z (t : ℝ) (i : U01 t) : 1 + k * (t - 1 / 2) ≠ 0 := by linarith [d t i]
  have D (t i) := ((((((hasDerivAt_id' t).sub_const (1 / 2)).const_mul k).const_add 1).log (z t i)).fun_sub (hasDerivAt_const_mul (k + k * k / 2))).fun_add ((hasDerivAt_pow 2 t).const_mul (k * k / 2))
  --> D : ∀ (t : ℝ), 0 ≤ t ∧ t ≤ 1 → HasDerivAt (fun i => Real.log (1 + k * (i - 1 / 2)) - (k + k * k / 2) * i + k * k / 2 * i ^ 2) (k * 1 / (1 + k * (t - 1 / 2)) - (k + k * k / 2) + k * k / 2 * (↑2 * t ^ (2 - 1))) t
  refine .lip fun s t i l j => le_of_eq_of_le ?_ (norm_image_sub_le_of_norm_deriv_le_segment' (fun t ⟨_, _⟩ => (D t λ').hasDerivWithinAt) (fun t ⟨_, _⟩ => ?_) t ⟨l, le_rfl⟩)
  --> s t : ℝ;  i : 0 ≤ s;  l : s ≤ t;  j : t ≤ 1
  --> ⊢ |… - (Real.log (g s) - (k + k * k / 2) * s + k * k / 2 * s ^ 2)| = ‖Real.log (1 + k * (t - 1 / 2)) - (k + k * k / 2) * t + k * k / 2 * t ^ 2 - (Real.log (1 + k * (s - 1 / 2)) - (k + k * k / 2) * s + k * k / 2 * s ^ 2)‖
  · rw [e s λ', e t λ', Real.log_mul p.ne' (z _ λ'), Real.log_mul p.ne' (z _ λ'), Real.norm_eq_abs]; /-> ⊢ |Real.log x + Real.log (1 + k * (t - 1 / 2)) - (k + k * k / 2) * t + k * k / 2 * t ^ 2 - (Real.log x + Real.log (1 + k * (s - 1 / 2)) - (k + k * k / 2) * s + k * k / 2 * s ^ 2)| = |…| -/ ring_nf
  --> s : ℝ;  i : 0 ≤ s;  l : s ≤ t✝;  j : t✝ ≤ 1;  t : ℝ;  x✝ : t ∈ Set.Ico s t✝;  left✝ : s ≤ t
  --> right✝ : t < t✝
  --> ⊢ ‖k * 1 / (1 + k * (t - 1 / 2)) - (k + k * k / 2) + k * k / 2 * (↑2 * t ^ (2 - 1))‖ ≤ 5 / 16 * |k * k * k|
  have : |t - 1 / 2| ≤ 1 / 2 := λ'
  refine (abs_cancel (le_of_eq_of_le ?_ (amul (le_refl |k * k * k|) (amul this this))) (d t λ')).trans λ[]
  --> ⊢ |(… + k * k / 2 * (↑2 * t ^ (2 - 1))) * (1 + k * (t - 1 / 2))| = |k * k * k * ((t - 1 / 2) * (t - 1 / 2))|
  rw [add_mul, sub_mul, div_mul_cancel₀ _ (z t λ')]; /-> ⊢ |k * 1 - (k + k * k / 2) * (1 + k * (t - 1 / 2)) + k * k / 2 * (↑2 * t ^ (2 - 1)) * (1 + k * (t - 1 / 2))| = … -/ ring_nf
lemma fl_lip (a : ℕ) (i : 0 ≤ x ∧ x ≤ 2~62) (j : 0 ≤ y ∧ y ≤ 2~62) : Real.log (Gn (fl a) y) - Real.log (Gn (fl a) x) ≤ |y - x| / 2~53 := by
  have s := (lift_fl a).sl
  --> s : SL (fl a)
  have u : nrm (vec y - vec x) ≤ 2 * |y - x| := by rw [vec_eq i.1 i.2, vec_eq j.1 j.2]; simp [nrm]; /-> ⊢ |x - y| + |min y (4611686018427387904 - y) - min x (4611686018427387904 - x)| ≤ 2 * |y - x| -/ grind
  have v := (nrm_letter a (fl a (vec x))).2.1
  --> v : nrm (il a (fl a (vec x))) ≤ 9 * nrm (fl a (vec x))
  rw [show il a (fl a (vec x)) = vec x by simp [il, fl], nrm_vec] at v
  --> v : 2305843009213693952 ≤ 9 * nrm (fl a (vec x))
  grw [← Real.log_div (s.gn_pos _).ne' (s.gn_pos _).ne', Real.log_le_sub_one_of_pos (div_pos (s.gn_pos _) (s.gn_pos _)), sub_le_iff_le_add, div_le_iff₀ (s.gn_pos _), Gn, Gn, ← sub_add_cancel (vec y) (vec x), s.add,
    show ∀ u v : V, nrm (u + v) ≤ nrm u + nrm v from fun u v => by simp only [nrm, Prod.fst_add, Prod.snd_add]; grw [abs_add_le, abs_add_le]; linarith]
  --> ⊢ (nrm (fl a (vec y - vec x)) + nrm (fl a (vec x))) / 2305843009213693952 ≤ (|y - x| / 9007199254740992 + 1) * (nrm (fl a (vec x)) / 2305843009213693952)
  linarith [(nrm_letter a (vec y - vec x)).1, mm v (abs_nonneg (y - x)), abs_nonneg (y - x)]

lemma abel (s c : ℕ → ℝ) (n : ℕ) : ∑ i ∈ range (n + 1), s i * (c (i + 1) - c i) = s n * c (n + 1) - s 0 * c 0 - ∑ i ∈ range n, c (i + 1) * (s (i + 1) - s i) := by
  induction n with
  --> ⊢ ∑ i ∈ range (0 + 1), s i * (c (i + 1) - c i) = s 0 * c (0 + 1) - s 0 * c 0 - ∑ i ∈ range 0, c (i + 1) * (s (i + 1) - s i)
  | zero => simp [mul_sub]
  --> e : ∑ i ∈ range (n + 1), s i * (c (i + 1) - c i) = s n * c (n + 1) - s 0 * c 0 - ∑ i ∈ range n, c (i + 1) * (s (i + 1) - s i)
  --> ⊢ ∑ i ∈ range (n + 1 + 1), s i * (c (i + 1) - c i) = s (n + 1) * c (n + 1 + 1) - s 0 * c 0 - ∑ i ∈ range (n + 1), c (i + 1) * (s (i + 1) - s i)
  | succ n e => rw [sum_range_succ, e, sum_range_succ]; /-> ⊢ s n * c (n + 1) - s 0 * c 0 - ∑ i ∈ range n, c (i + 1) * (s (i + 1) - s i) + s (n + 1) * (c (n + 1 + 1) - c (n + 1)) = … - (∑ x ∈ range n, c (x + 1) * (s (x + 1) - s x) + c (n + 1) * (s (n + 1) - s n)) -/ ring
lemma lerp_gain (D lam m : ℕ) (he : |EE| ≤ 1 / 8) (l : m ≤ 2~32) (a : |m / 2~31 - x| ≤ 1 / 2~30) (b : |D - y| ≤ 1) (p : 0 ≤ y) :
    |lerp (mulr D lam 2~30) (mulr D (2~63 - lam) 2~30) m - y * (1 + EE * (1 - x))| ≤ 6 + y * |EE| / 2~30 := by
  have (l : ℕ) : |(mulr D l 2~30 - D * l / 2~62 : ℝ)| ≤ 3 := λ[mulr_def D l 2~30]
  have u := this (2~63 - lam); rw [Nat.cast_sub λ[he]] at u
  --> u : |↑(mulr D (9223372036854775808 - lam) 1073741824) - ↑D * (↑9223372036854775808 - ↑lam) / 4611686018427387904| ≤ 3
  lin! [lerp_spec (mulr D lam 2~30) (mulr D (2~63 - lam) 2~30) l, amul u (ab (nn m)), amul (this lam) (ab (sub_nonneg.2 (cle l))), amul (amul a (ab p)) (le_refl |EE|), b,
    amul (amul b he) (show |(1 - m / 2~31 : ℝ)| ≤ 1 from λ[l, nn m])]
noncomputable def ps (k : ℕ) : ℝ := (k / 65536 : ℕ) / 2~47
lemma ps_mono (h : i ≤ j) : ps i ≤ ps j := by unfold ps; /-> ⊢ ↑(i / 65536) / 140737488355328 ≤ ↑(j / 65536) / 140737488355328 -/ gcongr
noncomputable def pl (s : ℕ → ℝ) (K : ℕ → ℕ) (n : ℕ) (t : ℝ) : ℝ := ∑ i ∈ range n, s i * ramp t (ps (K i)) (ps (K (i + 1)))
@[fun_prop] lemma lip_pl {s} : Lip (pl s K n) := by unfold pl; /-> ⊢ Lip fun t => ∑ i ∈ range n, s i * ramp t (ps (K i)) (ps (K (i + 1))) -/ fun_prop
lemma pl_seg (s : ℕ → ℝ) (m : Monotone K) (h : i < n) (a : ps (K i) ≤ x) (l : x ≤ y) (b : y ≤ ps (K (i + 1))) : pl s K n y = pl s K n x + s i * (y - x) := by
  rw [← sub_eq_iff_eq_add', pl, pl, ← sum_sub_distrib, sum_eq_single_of_mem i (mem_range.2 h) fun j _ e => ?_]
  --> ⊢ s i * ramp y (ps (K i)) (ps (K (i + 1))) - s i * ramp x (ps (K i)) (ps (K (i + 1))) = s i * (y - x)
  · simp [ramp, a, b, a.trans l, l.trans b, mul_sub]
  --> j : ℕ;  x✝ : j ∈ range n;  e : j ≠ i
  --> ⊢ s j * ramp y (ps (K j)) (ps (K (j + 1))) - s j * ramp x (ps (K j)) (ps (K (j + 1))) = 0
  rw [sub_eq_zero, ramp, ramp]; congr 1
  --> ⊢ min y (ps (K (j + 1))) - min y (ps (K j)) = min x (ps (K (j + 1))) - min x (ps (K j))
  rcases e.lt_or_gt with e | e <;> gr! [ps_mono (m e), ps_mono (m (j.le_add_right 1)), a, l, b]
noncomputable def bent (F : Frame) (i : ℕ) : ℕ := F.l2 * (F.KS (i + 1) / 2~40 + F.KS i / 2~40 + 1) / 2~24
noncomputable def slp (F : Frame) (i : ℕ) : ℝ := (F.SL i - 2~62 - bent F i) * F.co
noncomputable def phi (F : Frame) (t : ℝ) : ℝ := F.v0 - 2~50 + pl (slp F) F.KS (F.m + 1) t
@[fun_prop] lemma lip_phi : Lip (phi F) := by unfold phi; /-> ⊢ Lip fun t => ↑F.v0 - 1125899906842624 + pl (slp F) F.KS (F.m + 1) t -/ fun_prop
noncomputable def segs (F : Frame) (f : ℕ) : ℕ := F.ST f % 2 * (F.HF (3 * f + 1) - F.HF (3 * f))
noncomputable def model (F : Frame) (f : ℕ) : ℝ → ℝ := pl (fun i => F.T2 (F.FO f + (i + 1)) - 2~62) (fun i => F.T1 (F.FO f + i)) (segs F f)
lemma fo_succ (f : ℕ) : F.FO (f + 1) = F.FO f + (segs F f + 1) := by rw [F.FO_eq]; /-> ⊢ (if f + 1 = 0 then 0 else F.FO (f + 1 - 1) + F.ST (f + 1 - 1) % 2 * (F.HF (3 * (f + 1 - 1) + 1) - F.HF (3 * (f + 1 - 1))) + 1) = F.FO f + (segs F f + 1) -/ simp [segs, add_assoc]
lemma fam_eq (h : f < 5) (l : i ≤ segs F f ∨ f = 4) : family (F.FO f + i) F.o1 F.o2 F.o3 F.o4 = 10 * f := by
  interval_cases f <;> simp only [family, F.o1_eq, F.o2_eq, F.o3_eq, F.o4_eq, fo_succ] <;> split_ifs <;> omega
lemma ft_eq (f j : ℕ) (h : j < 10) : F.FT (10 * f + j) = params F.FC F.FF F.HF F.FO f j F.tb F.co := by rw [F.FT_eq]; /-> ⊢ params F.FC F.FF F.HF F.FO ((10 * f + j) / 10) ((10 * f + j) % 10) F.tb F.co = … -/ congr 1 <;> omega
lemma ft_zero (f : ℕ) : F.FT (10 * f) = F.FO f := by simp [F.FT_eq, params, param_eq]
lemma slopeof_def (FT : ℕ → ℕ) : slopeof FT K i j = if FT j < i ∧ i < FT (j + 2) then
    let r := rho (FT (j + 1) + (i - 1 - FT j)); sadd 2~62 (mulq (adiff r 2~62) (lerp (FT (j + 8)) (FT (j + 9)) ((K i + K (i - 1)) / 2~32)) 256) (sge r 2~62 + ge 0 j) else 2~62 := by
  split_ifs with h <;> simp only [slopeof, h, and_self, reduceIte, one_ne_zero]
lemma t2_end (h : f ≤ 5) : F.T2 (F.FO f) = 2~62 := by
  rw [F.T2_eq]
  --> ⊢ slopeof F.FT F.T1 (F.FO f) (family (F.FO f) F.o1 F.o2 F.o3 F.o4) = 4611686018427387904
  obtain rfl | h := h.eq_or_lt <;> [rw [fo_succ, fam_eq ω ω]; rw [← add_zero (F.FO f), fam_eq h ω]] <;> simp [slopeof_def, ft_zero, ft_eq 4 2, params, param_eq, fo_succ]
lemma ks_ends : F.KS 0 = 0 ∧ F.KS (F.m + 1) = 2~63 ∧ ps 0 = 0 ∧ ps 2~63 = 1 := by norm_num [F.KS_eq, sorted, ps]

structure Ok (F : Frame) : Prop where
  half : Half F.tb
  le : F.a + 2 * F.h ≤ 2~62
  ne : F.sup ≠ 2~63
variable (o : Ok F)
include o
lemma Ok.basic : F.live = F.co ∧ 0 < F.SL F.m ∧ F.m = F.FO 5 ∧ F.m < 16500 ∧ F.KS F.m ≤ 2~63 ∧ F.e1 < 2~51 ∧ F.err ≤ 2~50 ∧
    F.MX ((F.m + 1) / 8) + 2~40 ≤ 2~61 ∧ F.sup = F.MX ((F.m + 1) / 8) + F.err * 2048 + 2~40 := by gr! [o.ne, F.sup_eq, F.live_eq, F.m_eq]
lemma Ok.merge : Monotone F.KS ∧ (∀ j ∈ range F.m, 0 < F.T2 (j + 1)) ∧
    ∀ c : ℕ → ℝ, ∑ i ∈ range F.m, c (F.KS (i + 1)) * (F.SL (i + 1) - F.SL i) = ∑ j ∈ range F.m, c (F.T1 j) * (F.T2 (j + 1) - F.T2 j) := by
  have (i : ℕ) (h : i < F.m) : ∃ j < F.m, F.KS (i + 1) = F.T1 j := ⟨min (F.MG (hslot (i + 1) F.mid) % 65536 - 1) (F.m - 1), ω, by simp [F.KS_eq, sorted, h]⟩
  choose! p a b using this
  --> p : ℕ → ℕ;  a : ∀ i < F.m, p i < F.m;  b : ∀ i < F.m, F.KS (i + 1) = F.T1 (p i)
  have s (i : ℕ) (h : i < F.m) (z : 0 < F.SL (i + 1)) : 0 < F.SL i ∧ F.KS i < F.KS (i + 1) ∧ 0 < F.T2 (p i + 1) ∧ F.SL (i + 1) + F.T2 (p i) = F.SL i + F.T2 (p i + 1) := by
    have e := F.SL_eq (i + 1)
    --> e : F.SL (i + 1) = slopes (before F.SL (i + 1)) F.KS F.T2 (i + 1) F.m F.l1
    rw [slopes, if_neg ω, jumped, before_eq ω[], show F.KS (i + 1) % 65536 - 1 = p i by rw [b i h, F.T1_eq, keyof]; om [o.basic, a i h]] at e
    --> e : F.SL (i + 1) = if F.KS (i + 1 - 1) < F.KS (i + 1) ∧ 0 < F.T2 (p i + 1) ∧ 0 < F.SL (i + 1 - 1) then F.SL (i + 1 - 1) + F.T2 (p i + 1) - F.T2 (p i) else 0
    gr! [e, z]
  have s (i h) := s i h (Nat.decreasingInduction (motive := fun i _ => 0 < F.SL i) (fun i h z => (s i h z).1) o.basic.2.1 h)
  --> s : ∀ i < F.m, …
  have m : Monotone F.KS := monotone_nat_of_le_succ fun i => by
    --> i : ℕ  ⊢ F.KS i ≤ F.KS (i + 1)
    obtain h | rfl | h := lt_trichotomy i F.m
    --> h : i < F.m
    exacts [(s i h).2.1.le, ω[o.basic, @ks_ends F], by simp only [F.KS_eq, sorted]; /-> h : F.m < i  ⊢ (if i = 0 then 0 else if i ≤ F.m then F.T1 (min (F.MG (hslot i F.mid) % 65536 - 1) (F.m - 1)) else 9223372036854775808) ≤ if i + 1 = 0 then 0 else if i + 1 ≤ F.m then F.T1 (min (F.MG (hslot (i + 1) F.mid) % 65536 - 1) (F.m - 1)) else 9223372036854775808 -/ gr! [h]]
  have inj : Set.InjOn p (range F.m) := fun i u j v e => by
    --> i : ℕ;  u : i ∈ ↑(range F.m);  j : ℕ;  v : j ∈ ↑(range F.m);  e : p i = p j  ⊢ i = j
    simp only [coe_range, Set.mem_Iio] at u v; /-> u : i < F.m;  v : j < F.m -/ gr! [e, b i u, b j v, (s i u).2.1, (s j v).2.1, @m (i + 1) j, @m (j + 1) i]
  have : (range F.m).image p = range F.m := eq_of_subset_of_card_le (by simpa [subset_iff] using a) (card_image_of_injOn inj).ge
  refine ⟨m, by rw [← this]; simp +contextual [s], fun c => ?_⟩
  --> c : ℕ → ℝ
  conv_rhs => rw [← this, sum_image inj]
  --> ⊢ … = ∑ x ∈ range F.m, c (F.T1 (p x)) * (↑(F.T2 (p x + 1)) - ↑(F.T2 (p x)))
  exact sum_congr rfl fun i h => by rw [mem_range] at h; rw [b i h]; congr 1; /-> i : ℕ;  h : i < F.m  ⊢ ↑(F.SL (i + 1)) - ↑(F.SL i) = ↑(F.T2 (p i + 1)) - ↑(F.T2 (p i)) -/ lin! [s i h]
lemma Ok.unit (i : ℕ) : U01 (ps (F.KS i)) := ⟨by unfold ps; positivity, (ps_mono (o.merge.1 (i.le_add_right (F.m + 1)))).trans (by rw [F.KS_eq, sorted, if_neg ω, if_neg ω]; /-> ⊢ ps 9223372036854775808 ≤ 1 -/ simp [@ks_ends F])⟩
lemma Ok.next (i : ℕ) : ps (F.KS i) ≤ ps (F.KS (i + 1)) ∧ length F.KS i = 2~47 * (ps (F.KS (i + 1)) - ps (F.KS i)) :=
  have := o.merge.1 (i.le_add_right 1); ⟨ps_mono this, by unfold length ps; /-> ⊢ ↑(F.KS (i + 1) / 65536 - F.KS i / 65536) = 140737488355328 * (↑(F.KS (i + 1) / 65536) / 140737488355328 - ↑(F.KS i / 65536) / 140737488355328) -/ lin! []⟩
lemma Ok.phi_eq (i : U01 x) : phi F x = F.v0 - 2~50 + F.co * ((F.l1 - 2~62) * x + ∑ f ∈ range 5, model F f x - pl (bent F ·) F.KS (F.m + 1) x) := by
  let c (k : ℕ) := min x (ps k) - x
  have (n : ℕ) (h : n ≤ 5) : ∑ j ∈ range (F.FO n), c (F.T1 j) * (F.T2 (j + 1) - F.T2 j) = -∑ f ∈ range n, model F f x := by
    induction n with
    --> h : 0 ≤ 5
    --> ⊢ ∑ j ∈ range (F.FO 0), c (F.T1 j) * (↑(F.T2 (j + 1)) - ↑(F.T2 j)) = -∑ f ∈ range 0, model F f x
    | zero => rw [F.FO_eq]; /-> ⊢ ∑ j ∈ range (if 0 = 0 then 0 else F.FO (0 - 1) + F.ST (0 - 1) % 2 * (F.HF (3 * (0 - 1) + 1) - F.HF (3 * (0 - 1))) + 1), … = -∑ f ∈ range 0, model F f x -/ simp
    | succ n e =>
      --> e : n ≤ 5 → ∑ j ∈ range (F.FO n), c (F.T1 j) * (↑(F.T2 (j + 1)) - ↑(F.T2 j)) = -∑ f ∈ range n, model F f x
      --> h : n + 1 ≤ 5
      --> ⊢ ∑ j ∈ range (F.FO (n + 1)), c (F.T1 j) * (↑(F.T2 (j + 1)) - ↑(F.T2 j)) = -∑ f ∈ range (n + 1), model F f x
      have := abel (fun i => c (F.T1 (F.FO n + i))) (fun i => F.T2 (F.FO n + i) - 2~62) (segs F n)
      rw [fo_succ, sum_range_add, e ω, sum_range_succ _ n, neg_add]
      --> ⊢ -∑ f ∈ range n, model F f x + ∑ x ∈ range (segs F n + 1), c (F.T1 (F.FO n + x)) * (↑(F.T2 (F.FO n + x + 1)) - ↑(F.T2 (F.FO n + x))) = -∑ x_1 ∈ range n, model F x_1 x + -model F n x
      simpa [← fo_succ, t2_end h, t2_end (le_of_lt h), model, pl, ramp, c, add_assoc] using this
  have e := abel (F.SL · - 2~62) (fun i => c (F.KS i)) F.m
  --> e : ∑ i ∈ range (F.m + 1), (↑(F.SL i) - 4611686018427387904) * (c (F.KS (i + 1)) - c (F.KS i)) = (↑(F.SL F.m) - 4611686018427387904) * c (F.KS (F.m + 1)) - (↑(F.SL 0) - 4611686018427387904) * c (F.KS 0) - ∑ i ∈ range F.m, c (F.KS (i + 1)) * (↑(F.SL (i + 1)) - 4611686018427387904 - (↑(F.SL i) - 4611686018427387904))
  simp only [sub_sub_sub_cancel_right, o.merge.2.2, o.basic.2.2.1 ▸ this 5 le_rfl] at e
  --> e : … = … - -∑ f ∈ range 5, model F f x
  simp [c, ks_ends, @ks_ends F, i, F.SL_eq 0, slopes] at e
  --> e : ∑ x_1 ∈ range (F.m + 1), (↑(F.SL x_1) - 4611686018427387904) * (min x (ps (F.KS (x_1 + 1))) - min x (ps (F.KS x_1))) = (↑F.l1 - 4611686018427387904) * x + ∑ f ∈ range 5, model F f x
  rw [← e, phi, pl, pl, ← sum_sub_distrib, mul_sum]; congr! 2; rw [slp, ramp]; /-> x✝ : ℕ;  a✝ : x✝ ∈ range (F.m + 1)  ⊢ (↑(F.SL x✝) - 4611686018427387904 - ↑(bent F x✝)) * ↑F.co * (min x (ps (F.KS (x✝ + 1))) - min x (ps (F.KS x✝))) = ↑F.co * ((↑(F.SL x✝) - 4611686018427387904) * (min x (ps (F.KS (x✝ + 1))) - min x (ps (F.KS x✝))) - ↑(bent F x✝) * (min x (ps (F.KS (x✝ + 1))) - min x (ps (F.KS x✝)))) -/ ring
lemma Ok.quad : Var (fun t => pl (bent F ·) F.KS (F.m + 1) t - F.l2 * t * t / 2) (mulq F.l2 F.sq 2~32 + F.l2 / 2~24 + 5 : ℕ) := by
  refine .of (le_trans (b := (F.l2 / 2~64 : ℝ) * (∑ i ∈ range (F.m + 1), square (length F.KS i / 65536 + 1) : ℕ) + (F.l2 / 2~24 + 1) * (1 - 0)) ?_ ?_) (by fun_prop)
  --> ⊢ tv … 0 1 ≤ ↑F.l2 / 18446744073709551616 * ↑(∑ i ∈ range (F.m + 1), square (length F.KS i / 65536 + 1)) + (↑F.l2 / 16777216 + 1) * (1 - 0)
  · have (D) (h : Adds D) : D 0 1 = _ := .trans (by simp only [@ks_ends F]) (h.sum (fun i => ps (F.KS i)) (F.m + 1)).symm
    --> this : ∀ (D : ℝ → ℝ → ℝ), Adds D → D 0 1 = ∑ i ∈ range (F.m + 1), D (ps (F.KS i)) (ps (F.KS (i + 1)))
    rw [this _ (tv_adds _), this (fun x y => y - x) (by adds), Nat.cast_sum, mul_sum, mul_sum, ← sum_add_distrib]
    --> ⊢ ∑ i ∈ range (F.m + 1), tv … (ps (F.KS i)) (ps (F.KS (i + 1))) ≤ ∑ x ∈ range (F.m + 1), (↑F.l2 / 18446744073709551616 * ↑(square (length F.KS x / 65536 + 1)) + (↑F.l2 / 16777216 + 1) * (ps (F.KS (x + 1)) - ps (F.KS x)))
    refine sum_le_sum fun i h => ?_
    --> i : ℕ;  h : i ∈ range (F.m + 1)
    --> ⊢ … ≤ ↑F.l2 / 18446744073709551616 * ↑(square (length F.KS i / 65536 + 1)) + (↑F.l2 / 16777216 + 1) * (ps (F.KS (i + 1)) - ps (F.KS i))
    obtain ⟨l, e⟩ := o.next i
    --> l : ps (F.KS i) ≤ ps (F.KS (i + 1))
    --> e : ↑(length F.KS i) = 140737488355328 * (ps (F.KS (i + 1)) - ps (F.KS i))
    have s {x y} := @pl_seg x y _ _ _ (bent F ·) o.merge.1 (mem_range.1 h)
    --> s : ∀ {x y : ℝ}, ps (F.KS i) ≤ x → x ≤ y → y ≤ ps (F.KS (i + 1)) → pl (fun x => ↑(bent F x)) F.KS (F.m + 1) y = pl (fun x => ↑(bent F x)) F.KS (F.m + 1) x + ↑(bent F i) * (y - x)
    have b : |bent F i - F.l2 * (ps (F.KS i) + ps (F.KS (i + 1))) / 2| ≤ F.l2 / 2~24 + 1 := by
      have (k : ℕ) : |(k / 2~40 : ℕ) + 0.5 - 2~23 * ps k| ≤ 0.5 := by rw [show k / 2~40 = k / 2~16 / 2~24 from ω[], ps]; /-> ⊢ |↑(k / 65536 / 16777216) + 0.5 - 8388608 * (↑(k / 65536) / 140737488355328)| ≤ 0.5 -/ lin! []
      rw [bent]; /-> ⊢ |↑(F.l2 * (F.KS (i + 1) / 1099511627776 + F.KS i / 1099511627776 + 1) / 16777216) - …| ≤ ↑F.l2 / 16777216 + 1 -/ lin! [amul (ab (nn F.l2)) (this (F.KS i)), amul (ab (nn F.l2)) (this (F.KS (i + 1)))]
    generalize ps (F.KS i) = p, ps (F.KS (i + 1)) = q at l e s b ⊢
    --> p q : ℝ;  l : p ≤ q;  e : ↑(length F.KS i) = 140737488355328 * (q - p)
    --> s : ∀ {x y : ℝ}, p ≤ x → x ≤ y → y ≤ q → …
    --> b : |↑(bent F i) - ↑F.l2 * (p + q) / 2| ≤ ↑F.l2 / 16777216 + 1
    --> ⊢ tv … p q ≤ … + (↑F.l2 / 16777216 + 1) * (q - p)
    let T (x : ℝ) := F.l2 / 2 * ((x - (p + q) / 2) * |x - (p + q) / 2|) + (F.l2 / 2~24 + 1) * x
    refine (tv_le (fun x y => T y - T x) l fun x y u v w => ?_).trans ?_ <;> unfold T
    --> x y : ℝ;  u : p ≤ x;  v : x ≤ y;  w : y ≤ q
    --> ⊢ |pl (fun x => ↑(bent F x)) F.KS (F.m + 1) y - ↑F.l2 * y * y / 2 - (pl (fun x => ↑(bent F x)) F.KS (F.m + 1) x - ↑F.l2 * x * x / 2)| ≤ ↑F.l2 / 2 * ((y - (p + q) / 2) * |y - (p + q) / 2|) + (↑F.l2 / 16777216 + 1) * y - (↑F.l2 / 2 * ((x - (p + q) / 2) * |x - (p + q) / 2|) + (↑F.l2 / 16777216 + 1) * x)
    · rw [abs_le]; lin! [s u v w, amul b (ab (sub_nonneg.2 v)), amul (ab (nn F.l2)) (sq_major ((p + q) / 2) x y v)]
    --> ⊢ ↑F.l2 / 2 * ((q - (p + q) / 2) * |q - (p + q) / 2|) + (↑F.l2 / 16777216 + 1) * q - (↑F.l2 / 2 * ((p - (p + q) / 2) * |p - (p + q) / 2|) + (↑F.l2 / 16777216 + 1) * p) ≤ …
    have : |q - p| ≤ (length F.KS i / 65536 + 1 : ℕ) / 2~31 := λ[e, l]
    rw [abs_of_nonneg λ[l], abs_of_nonpos λ[l], square]; /-> ⊢ ↑F.l2 / 2 * ((q - (p + q) / 2) * (q - (p + q) / 2)) + (↑F.l2 / 16777216 + 1) * q - (↑F.l2 / 2 * ((p - (p + q) / 2) * -(p - (p + q) / 2)) + (↑F.l2 / 16777216 + 1) * p) ≤ ↑F.l2 / 18446744073709551616 * ↑((length F.KS i / 65536 + 1) * (length F.KS i / 65536 + 1)) + (↑F.l2 / 16777216 + 1) * (q - p) -/ lin! [amul (ab (nn F.l2)) (amul this this)]
  --> ⊢ ↑F.l2 / 18446744073709551616 * ↑(∑ i ∈ range (F.m + 1), square (length F.KS i / 65536 + 1)) + (↑F.l2 / 16777216 + 1) * (1 - 0) ≤ …
  · have := F.sq_eq; split_ifs at this with h
    --> h : F.l2 = 0;  this : F.sq = ∑ x ∈ range 0, square (length F.KS x / 65536 + 1)
    · simp [h, mulq]
    --> h : ¬F.l2 = 0;  this : F.sq = ∑ x ∈ range (F.m + 1), square (length F.KS x / 65536 + 1)
    · rw [← this]; /-> ⊢ ↑F.l2 / 18446744073709551616 * ↑F.sq + (↑F.l2 / 16777216 + 1) * (1 - 0) ≤ … -/ lin! []

variable [Fact Facts]
lemma Ok.pts (p : ℕ) (l : p < 3) (f : ℕ) (h : f < 5) : Pts (vec (F.a + p * F.h)) F.FC F.FF 0 p F.tb f := by
  have E := F.FC_eq; have FF := F.FF_eq; rw [show F.last = lst F.tb from F.last_eq] at E FF
  --> E : ∀ (i : ℕ), F.FC i = chain (before F.FC i) i 6 0 0 0 0 0 (lst F.tb) F.a F.h 0
  --> FF : ∀ (i : ℕ), F.FF i = fine (F.FC (2 * i)) (F.FC (2 * i + 1)) i F.prec 0 0 0 0 0 (lst F.tb) F.a F.h
  refine points_spec (nf := 5) E ω[o.le, l, h] (fun p h => ?_) (by simpa using FF)
  --> l : p✝ < 3;  h : p < 0 + 3 * 5  ⊢ arc (F.FC (2 * p)) (F.FC (2 * p + 1)) < 1152921504606846976
  have e (p u : ℕ) (h : p < 3 ∧ u < 2) : F.FC (2 * p + u) = (F.a + p * F.h) % 2~63 := by
    simp [E, chain, show (2 * p + u) / 6 = 0 from ω, show (2 * p + u) % 6 / 2 = p from ω]
  nth_rw 1 [← add_zero (2 * p)]
  --> ⊢ arc (F.FC (2 * p + 0)) (F.FC (2 * p + 1)) < 1152921504606846976
  by_cases c : p < 3
  --> c : p < 3
  · rw [e _ _ ω, e _ _ ω, arc]; /-> ⊢ (9223372036854775808 + (F.a + p * F.h) % 9223372036854775808 - (F.a + p * F.h) % 9223372036854775808) % 9223372036854775808 < 1152921504606846976 -/ omega
  --> c : ¬p < 3
  have (u : ℕ) (h : u < 2) : F.FC (2 * p + u) = step (lst F.tb + (p / 3 - 1)) ((F.a + p % 3 * F.h) % 2~63) u := by
    rw [← e _ u ω, E]; simp only [chain]; rw [if_neg ω, if_neg ω, before_eq ω]; /-> ⊢ step (lst F.tb + ((2 * p + u) / 6 - (0 + 4) / 5 - 1)) (F.FC (min ((2 * p + u) / 6 - 1) ((0 + 4) / 5) * 6 + (2 * p + u) % 6)) ((2 * p + u) % 6 % 2) = step (lst F.tb + (p / 3 - 1)) (F.FC (2 * (p % 3) + u)) u -/ congr 2 <;> omega
  have k : Code (lst F.tb + (p / 3 - 1)) := by unfold Code lst; /-> ⊢ (if F.tb = 0 then 28672 else 4096) + (p / 3 - 1) < 32768 ∧ ((if F.tb = 0 then 28672 else 4096) + (p / 3 - 1)) / 4096 ≠ 6 -/ split_ifs <;> omega
  obtain ⟨y, s, r, d, a, b, u⟩ := step_spec k ((F.a + p % 3 * F.h).mod_lt ω) 0
  --> y : ℝ;  s r : ℕ
  --> d : Dir (Mc (lst F.tb + (p / 3 - 1)) (vec ↑((F.a + p % 3 * F.h) % 9223372036854775808))) y
  --> a : |y - ↑s| ≤ ↑r;  b : r ≤ 1125899906842624
  --> u : step (lst F.tb + (p / 3 - 1)) ((F.a + p % 3 * F.h) % 9223372036854775808) 0 = (s + if 0 = 0 then 9223372036854775808 - r else r) % 9223372036854775808
  obtain ⟨y', s', r', d', a', b', v⟩ := step_spec k ((F.a + p % 3 * F.h).mod_lt ω) 1
  --> y' : ℝ;  s' r' : ℕ
  --> d' : Dir (Mc (lst F.tb + (p / 3 - 1)) (vec ↑((F.a + p % 3 * F.h) % 9223372036854775808))) y'
  --> a' : |y' - ↑s'| ≤ ↑r';  b' : r' ≤ 1125899906842624
  --> v : step (lst F.tb + (p / 3 - 1)) ((F.a + p % 3 * F.h) % 9223372036854775808) 1 = (s' + if 1 = 0 then 9223372036854775808 - r' else r') % 9223372036854775808
  obtain ⟨k, rfl⟩ := d.unique d'
  --> k : ℤ;  d : Dir … (y' + ↑k * 9223372036854775808);  a : |y' + ↑k * 9223372036854775808 - ↑s| ≤ ↑r
  have t : s ≤ s' + k * 2~63 + r + r' ∧ s' + k * 2~63 ≤ s + r + r' := by rify; /-> ⊢ ↑s ≤ ↑s' + ↑k * 9223372036854775808 + ↑r + ↑r' ∧ ↑s' + ↑k * 9223372036854775808 ≤ ↑s + ↑r + ↑r' -/ lin! [a, a']
  rw [this 0 ω, this 1 ω, u, v, if_pos rfl, if_neg ω[], arc]; /-> ⊢ (9223372036854775808 + (s' + r') % 9223372036854775808 - (s + (9223372036854775808 - r)) % 9223372036854775808) % 9223372036854775808 < 1152921504606846976 -/ om [t, b, b']
lemma Ok.status (h : f < 5) : if F.ST f % 2 = 1 then Fit (fun x => G F.tb (Hm F.tb f (F.a + 2 * F.h * x))) (F.FT (10 * f + 1)) (F.HF (3 * f + 1)) (F.FT (10 * f + 3)) (F.FT (10 * f + 4)) (F.FT (10 * f + 5)) (F.FT (10 * f + 7)) 2 0 0 F.co (F.ST f / 2 : ℕ) ∧
      let N := Gn (Mc (fam (lst F.tb) f)); ∀ t, U01 t → N (F.a + 2 * F.h * t) = N F.a + (N (F.a + 2 * F.h) - N F.a) * t
    else tv (fun x => G F.tb (Hm F.tb f (F.a + 2 * F.h * x))) 0 1 ≤ (F.ST f / 2 : ℕ) := by
  have := status_spec (lift_Hm F.tb h) (by simpa [Pts] using o.pts 0 ω f h) (by simpa [Pts] using o.pts 1 ω f h) (o.pts 2 ω f h) o.half (F.ST_eq f) (by interval_cases f <;> om [o.le, o.basic, F.e1_eq])
  simpa only [ft_eq, params, param_eq, Nat.reduceLT, Nat.reduceEqDiff, reduceIte, zero_add, add_zero, mul_add, ← mul_assoc, Nat.reduceMul, plain] using this
noncomputable def miss (F : Frame) (f : ℕ) (x : ℝ) : ℝ := wt f * G F.tb (Hm F.tb f (F.a + 2 * F.h * x)) - F.co * model F f x
lemma Ok.family (f : ℕ) (h : f < 5) : Var (miss F f) (|wt f| * (F.ST f / 2 : ℕ)) ∧ (F.spare f ≠ 0 → Osc (miss F f) (|wt f| * ((F.ST f / 2 : ℕ) - F.spare f))) := by
  have S := o.status h
  split_ifs at S with c
  swap; unfold miss; /-> c : ¬F.ST f % 2 = 1;  S : tv (fun x => G F.tb (Hm F.tb f (↑F.a + 2 * ↑F.h * x))) 0 1 ≤ ↑(F.ST f / 2)  ⊢ Var (fun x => wt f * G F.tb (Hm F.tb f (↑F.a + 2 * ↑F.h * x)) - ↑F.co * model F f x) (|wt f| * ↑(F.ST f / 2)) ∧ (F.spare f ≠ 0 → Osc (fun x => wt f * G F.tb (Hm F.tb f (↑F.a + 2 * ↑F.h * x)) - ↑F.co * model F f x) …) -/ simpa [F.spare_eq, model, segs, pl, Nat.mod_two_ne_one.1 c] using (Var.of S (by fun_prop)).smul (wt f)
  --> c : F.ST f % 2 = 1
  --> S : Fit (fun x => G F.tb (Hm F.tb f (↑F.a + 2 * ↑F.h * x))) (F.FT (10 * f + 1)) (F.HF (3 * f + 1)) (F.FT (10 * f + 3)) (F.FT (10 * f + 4)) (F.FT (10 * f + 5)) (F.FT (10 * f + 7)) 2 0 0 F.co ↑(F.ST f / 2) ∧ have N := Gn (Mc (fam (lst F.tb) f)); ∀ (t : ℝ), 0 ≤ t ∧ t ≤ 1 → N (↑F.a + 2 * ↑F.h * t) = N ↑F.a + (N (↑F.a + 2 * ↑F.h) - N ↑F.a) * t
  have Z := F.spare_eq f
  --> Z : F.spare f = if F.ST f % 2 = 1 ∧ F.tb = 0 then F.ST f / 2 - drift (F.FT (10 * f + 1)) (F.HF (3 * f + 1)) (F.FT (10 * f + 5)) (F.FT (10 * f + 7)) (F.ST f / 2) else 0
  replace S := S.1
  --> S : Fit (fun x => G F.tb (Hm F.tb f (↑F.a + 2 * ↑F.h * x))) (F.FT (10 * f + 1)) (F.HF (3 * f + 1)) (F.FT (10 * f + 3)) (F.FT (10 * f + 4)) (F.FT (10 * f + 5)) (F.FT (10 * f + 7)) 2 0 0 F.co ↑(F.ST f / 2)
  have N : F.HF (3 * f + 1) = F.FT (10 * f + 1) + segs F f := by have := S.ok.1; simp [segs, c, ft_eq, params, param_eq] at this ⊢; /-> this : F.HF (3 * f) < F.HF (3 * f + 1)  ⊢ F.HF (3 * f + 1) = F.HF (3 * f) + (F.HF (3 * f + 1) - F.HF (3 * f)) -/ omega
  have n0 : segs F f ≠ 0 := ω[N, S.ok]
  obtain ⟨w, hw⟩ : ∃ w, w = if f = 0 then 4 else 1 := ⟨_, rfl⟩
  have W : wt f = sn (ge 0 (10 * f)) * w ∧ wt f ≠ 0 ∧ (1 : ℝ) ≤ w := by by_cases z : f = 0 <;> simp [wt, hw, ge, z]
  have P : F.FT (10 * f + 2) = F.FO (f + 1) ∧ F.FT (10 * f + 6) = recip (F.FT (10 * f + 5)) (F.FT (10 * f + 7)) ∧ F.FT (10 * f + 8) = mulr (F.FT (10 * f + 5) * w / F.co) (F.FT (10 * f + 7)) 2~30 ∧
    F.FT (10 * f + 9) = mulr (F.FT (10 * f + 5) * w / F.co) (2~63 - F.FT (10 * f + 7)) 2~30 := by simp -implicitDefEqProofs [ft_eq, params, param_eq, fo_succ, n0, ← hw]
  have A (i : ℕ) (l : i ≤ segs F f) := fam_eq h (.inl l) ▸ F.T1_eq (F.FO f + i)
  --> A : ∀ i ≤ segs F f, F.T1 (F.FO f + i) = keyof F.FT (F.FO f + i) (10 * f)
  have B (i : ℕ) (l : i < segs F f) := fam_eq (i := i + 1) h (.inl l) ▸ F.T2_eq (F.FO f + (i + 1))
  --> B : ∀ i < segs F f, F.T2 (F.FO f + (i + 1)) = slopeof F.FT F.T1 (F.FO f + (i + 1)) (10 * f)
  simp +contextual only [keyof, slopeof_def, ft_zero, P, sge_def, fo_succ, add_assoc, Nat.add_lt_add_iff_left, Nat.add_lt_add_iff_right, Nat.add_succ_sub_one, Nat.add_sub_cancel_left] at A B
  --> A : ∀ i ≤ segs F f, F.T1 (F.FO f + i) = (if i < segs F f then back (F.FT (10 * f + 1) + i) (F.FT (10 * f + 3)) (F.FT (10 * f + 4)) (F.FT (10 * f + 5)) (recip (F.FT (10 * f + 5)) (F.FT (10 * f + 7))) (F.FT (10 * f + 7)) else 140737488355327) * 65536 + (F.FO f + (i + 1))
  clear P; rw [N] at S Z; clear N
  --> Z : F.spare f = if F.ST f % 2 = 1 ∧ F.tb = 0 then F.ST f / 2 - drift (F.FT (10 * f + 1)) (F.FT (10 * f + 1) + segs F f) (F.FT (10 * f + 5)) (F.FT (10 * f + 7)) (F.ST f / 2) else 0
  --> S : Fit … (F.FT (10 * f + 1)) (F.FT (10 * f + 1) + segs F f) (F.FT (10 * f + 3)) (F.FT (10 * f + 4)) (F.FT (10 * f + 5)) (F.FT (10 * f + 7)) 2 0 0 F.co ↑(F.ST f / 2)
  generalize F.FT (_ + 1) = klo, F.FT (_ + 3) = yb, F.FT (_ + 4) = t0, F.FT (_ + 5) = dl, F.FT (_ + 7) = lam at S A B Z
  --> klo yb t0 dl lam : ℕ;  S : Fit … klo (klo + segs F f) yb t0 dl lam 2 0 0 F.co ↑(F.ST f / 2)
  --> A : ∀ i ≤ segs F f, F.T1 (F.FO f + i) = (if i < segs F f then back (klo + i) yb t0 dl (recip dl lam) lam else 140737488355327) * 65536 + (F.FO f + (i + 1))
  --> B : ∀ i < segs F f, F.T2 (F.FO f + (i + 1)) = if F.FO f < F.FO f + (i + 1) ∧ True then sadd 4611686018427387904 (mulq (adiff (rho (klo + i)) 4611686018427387904) (lerp (mulr (dl * w / F.co) lam 1073741824) (mulr (dl * w / F.co) (9223372036854775808 - lam) 1073741824) ((F.T1 (F.FO f + (i + 1)) + F.T1 (F.FO f + i)) / 4294967296)) 256) (ge (rho (klo + i)) 4611686018427387904 + ge 0 (10 * f)) else 4611686018427387904
  --> Z : F.spare f = if F.ST f % 2 = 1 ∧ F.tb = 0 then F.ST f / 2 - drift klo (klo + segs F f) dl lam (F.ST f / 2) else 0
  have M : F.FO f + segs F f < F.m := by rw [o.basic.2.2.1]; clear * - h; /-> ⊢ F.FO f + segs F f < F.FO 5 -/ interval_cases f <;> simp only [fo_succ] <;> omega
  replace A (i : ℕ) (l : i ≤ segs F f) : F.T1 (F.FO f + i) / 65536 = BACK (klo + i) := by
    rw [A i l, ← S.top, ite_eq_left_iff.2 fun _ => by rw [show i = segs F f from ω]]; /-> ⊢ (… * 65536 + (F.FO f + (i + 1))) / 65536 = back (klo + i) yb t0 dl (recip dl lam) lam -/ om [M, l, o.basic]
  obtain ⟨dx, d0, -, E⟩ := S.err
  --> dx : ℕ → ℝ;  d0 : ∀ (c : ℕ), 0 ≤ dx c
  have H : ∀ k ∈ Ico klo (klo + segs F f), Slope klo (klo + segs F f) yb t0 dl lam 2 F.co k ((F.T2 (F.FO f + (k - klo + 1)) - 2~62) * F.co / wt f) := fun k m => by
    --> k : ℕ;  m : k ∈ Ico klo (klo + segs F f)
    --> ⊢ Slope klo (klo + segs F f) yb t0 dl lam 2 F.co k ((↑(F.T2 (F.FO f + (k - klo + 1))) - 4611686018427387904) * ↑F.co / wt f)
    obtain ⟨i, rfl⟩ := Nat.exists_eq_add_of_le (mem_Ico.1 m).1
    --> i : ℕ;  m : klo + i ∈ Ico klo (klo + segs F f)
    --> ⊢ Slope klo (klo + segs F f) yb t0 dl lam 2 F.co (klo + i) ((↑(F.T2 (F.FO f + (klo + i - klo + 1))) - 4611686018427387904) * ↑F.co / wt f)
    have l : i < segs F f := by simpa using m
    have c0 : 0 < F.co := by gr! [o.ne, F.sup_eq, o.basic.1]
    have u := A i l.le; have v := A (i + 1) l; have B := B i l; have z := o.merge.2.1 (F.FO f + i) (mem_range.2 ω[M, l])
    --> u : F.T1 (F.FO f + i) / 65536 = back (klo + i) yb t0 dl (recip dl lam) lam
    --> v : F.T1 (F.FO f + (i + 1)) / 65536 = back (klo + (i + 1)) yb t0 dl (recip dl lam) lam
    --> B : F.T2 (F.FO f + (i + 1)) = if F.FO f < F.FO f + (i + 1) ∧ True then sadd 4611686018427387904 (mulq (adiff (rho (klo + i)) 4611686018427387904) (lerp (mulr (dl * w / F.co) lam 1073741824) (mulr (dl * w / F.co) (9223372036854775808 - lam) 1073741824) ((F.T1 (F.FO f + (i + 1)) + F.T1 (F.FO f + i)) / 4294967296)) 256) (ge (rho (klo + i)) 4611686018427387904 + ge 0 (10 * f)) else 4611686018427387904
    --> z : 0 < F.T2 (F.FO f + i + 1)
    have L := lerp_gain (x := XX (klo + i) + XX (klo + (i + 1))) (y := dl * w / F.co) (dl * w / F.co) lam ((F.T1 (F.FO f + (i + 1)) + F.T1 (F.FO f + i)) / 2~32) S.small
      ω[u, v, S.lt (klo + i), S.lt (klo + (i + 1))] λ[u, v] (by rw [abs_le]; field_simp; lin! []) (by positivity)
    rw [if_pos (by simp)] at B
    --> B : F.T2 (F.FO f + (i + 1)) = …
    generalize lerp .. = g at B L
    --> g : ℕ;  B : F.T2 (F.FO f + (i + 1)) = sadd 4611686018427387904 (mulq … g 256) …
    --> L : |↑g - ↑dl * ↑w / ↑F.co * (1 + (↑lam / 4611686018427387904 - 1) * (1 - (↑(back (klo + i) yb t0 dl (recip dl lam) lam) / 140737488355328 + ↑(back (klo + (i + 1)) yb t0 dl (recip dl lam) lam) / 140737488355328)))| ≤ 6 + ↑dl * ↑w / ↑F.co * |↑lam / 4611686018427387904 - 1| / 1073741824
    obtain ⟨e, a, b⟩ := B ▸ signed _ _ _ 256 _
    --> e : ℝ;  a : |e| ≤ 3
    --> b : ↑(F.T2 (F.FO f + (i + 1))) = max (↑4611686018427387904 - sn (ge (rho (klo + i)) 4611686018427387904 + ge 0 (10 * f)) * ↑(adiff (rho (klo + i)) 4611686018427387904) * ↑g / (↑256 * 4294967296) + e) 0
    rw [max_eq_left (not_lt.1 fun h => by rw [max_eq_right h.le, ← add_assoc] at b; lin! [b, z]), sn_add, mul_right_comm (sn _), sn_ge] at b
    --> b : ↑(F.T2 (F.FO f + (i + 1))) = ↑4611686018427387904 - (↑4611686018427387904 - ↑(rho (klo + i))) * sn (ge 0 (10 * f)) * ↑g / (↑256 * 4294967296) + e
    have w0 : 0 < (w : ℝ) := λ[W]
    have k : |(F.co / w : ℝ)| ≤ F.co := (ab (by positivity)).trans (div_le_self (nn _) W.2.2)
    refine ⟨klo + i, klo + (i + 1), g * (F.co / w), by simp [add_assoc], ?_, le_of_eq_of_le ?_ ((amul a (amul (sn_le (ge 0 (10 * f))) k)).trans (by simp))⟩
    --> ⊢ |↑g * (↑F.co / ↑w) - ↑dl * (1 + (↑lam / 4611686018427387904 - 1) * (1 - ↑(back (klo + i) yb t0 dl (recip dl lam) lam) / 140737488355328 - ↑(back (klo + (i + 1)) yb t0 dl (recip dl lam) lam) / 140737488355328))| ≤ 6 * ↑F.co + ↑dl * |↑lam / 4611686018427387904 - 1| / 1073741824
    · have : dl * w / F.co * (F.co / w) = (dl : ℝ) := by field_simp
      have L := amul L (ab (a := F.co / w) (by positivity))
      --> L : |(↑g - …) * (↑F.co / ↑w)| ≤ (6 + …) * (↑F.co / ↑w)
      rw [sub_mul, mul_right_comm, this] at L; rw [abs_le]; /-> L : |↑g * (↑F.co / ↑w) - ↑dl * …| ≤ …  ⊢ (long) -/ lin! [L, k, congr($this * |EE|)]
    --> ⊢ |… / wt f - (↑(rho (klo + i)) - 4611686018427387904) * (↑g * (↑F.co / ↑w)) / 1099511627776| = |e * (sn (ge 0 (10 * f)) * (↑F.co / ↑w))|
    · rw [Nat.add_sub_cancel_left, b, W.1, sn]; congr 1
      --> ⊢ (↑4611686018427387904 - (↑4611686018427387904 - ↑(rho (klo + i))) * (-1) ^ ge 0 (10 * f) * ↑g / (↑256 * 4294967296) + e - 4611686018427387904) * ↑F.co / ((-1) ^ ge 0 (10 * f) * ↑w) - … = e * ((-1) ^ ge 0 (10 * f) * (↑F.co / ↑w))
      rcases neg_one_pow_eq_or ℝ (ge 0 (10 * f)) with h | h <;> rw [h] <;> push_cast <;> ring
  have V := (Var.of (le_of_add_le_of_nonneg_left (le_of_add_le_of_nonneg_left (E _ H) (by simp)) (sum_nonneg fun k _ => by have := d0 (k / 32); positivity)) (by fun_prop)).smul (wt f)
  --> V : Var (fun x => wt f * (G F.tb (Hm F.tb f (↑F.a + 2 * ↑F.h * x)) - ∑ k ∈ Ico klo (klo + segs F f), (↑(F.T2 (F.FO f + (k - klo + 1))) - 4611686018427387904) * ↑F.co / wt f * ramp x (↑(back k yb t0 dl (recip dl lam) lam) / 140737488355328) (↑(back (k + 1) yb t0 dl (recip dl lam) lam) / 140737488355328))) (|wt f| * ↑(F.ST f / 2))
  apply (fun (g) (P : (ℝ → ℝ) → Prop) (p : P g) (e : ∀ x, miss F f x = g x) => (funext e ▸ p : P (miss F f))) _ fun g => Var g _ ∧ (_ → Osc g _)
  --> ⊢ Var ?m.2266 (|wt f| * ↑(F.ST f / 2)) ∧ (F.spare f ≠ 0 → Osc ?m.2266 (|wt f| * (↑(F.ST f / 2) - ↑(F.spare f))))
  refine ⟨V, fun z x i => ?_⟩
  --> z : F.spare f ≠ 0;  x : ℝ;  i : 0 ≤ x ∧ x ≤ 1  ⊢ (long)
  · have Z := (guard Z z).2
    --> Z : F.spare f = F.ST f / 2 - drift klo (klo + segs F f) dl lam (F.ST f / 2)  ⊢ (long)
    rw [← mul_sub]; exact amul le_rfl ((S.osc rfl _ _ rfl ω[Z, z] H x i).trans (by rw [le_sub_iff_add_le]; norm_cast; /-> ⊢ drift klo (klo + segs F f) dl lam (F.ST f / 2) + F.spare f ≤ F.ST f / 2 -/ om [Z, z]))
  --> ⊢ ∀ (x : ℝ), miss F f x = wt f * (G F.tb (Hm F.tb f (↑F.a + 2 * ↑F.h * x)) - ∑ k ∈ Ico klo (klo + segs F f), (↑(F.T2 (F.FO f + (k - klo + 1))) - 4611686018427387904) * ↑F.co / wt f * ramp x (↑(back k yb t0 dl (recip dl lam) lam) / 140737488355328) (↑(back (k + 1) yb t0 dl (recip dl lam) lam) / 140737488355328))
  simp only [miss, mul_sub, model, pl, sum_Ico_eq_sum_range, Nat.add_sub_cancel_left, mul_sum, ← mul_assoc, mul_div_cancel₀ _ W.2.1]
  congr! 2 with x i l; rw [mem_range] at l; rw [ps, ps, A i l.le, A (i + 1) l, add_assoc]; /-> x : ℝ;  i : ℕ;  l : i < segs F f  ⊢ (long) -/ ring
lemma Ok.logs : Var (fun t => logs F.tb (F.a + 2 * F.h * t) - F.co * ((F.l1 - 2~62) * t - F.l2 * t * t / 2)) (F.e1 - ∑ f ∈ range 5, |wt f| * (F.ST f / 2 : ℕ)) := by
  have E := F.e1_eq; have b := o.basic.2.2.2.2.2.1
  --> E : F.e1 = F.ST 1 / 2 + F.ST 2 / 2 + F.ST 3 / 2 + F.ST 4 / 2 + 4 * (F.ST 0 / 2) + if 0 < F.tb then 0 else logerr F.k0 F.k1 F.k2 F.k3 F.l1 F.l2 F.co + (1 - F.smooth) * min F.h 2147483648 * 134217728
  --> b : F.e1 < 2251799813685248
  simp only [sum_range_succ, sum_range_zero, wt, Nat.reduceEqDiff, reduceIte, abs_one, abs_neg, Nat.abs_ofNat]
  --> ⊢ Var … (↑F.e1 - (0 + 4 * ↑(F.ST 0 / 2) + 1 * ↑(F.ST 1 / 2) + 1 * ↑(F.ST 2 / 2) + 1 * ↑(F.ST 3 / 2) + 1 * ↑(F.ST 4 / 2)))
  obtain z | z := o.half
  swap; /-> z : F.tb = 4611686018427387904 -/ exact .lip fun x y _ l _ => by simp [Ly.logs, z, F.l1_eq, F.l2_eq] at E ⊢; /-> x y : ℝ;  x✝¹ : 0 ≤ x;  l : x ≤ y;  x✝ : y ≤ 1;  E : F.e1 = F.ST 1 / 2 + F.ST 2 / 2 + F.ST 3 / 2 + F.ST 4 / 2 + 4 * (F.ST 0 / 2)  ⊢ 0 ≤ (↑F.e1 - (4 * ↑(F.ST 0 / 2) + ↑(F.ST 1 / 2) + ↑(F.ST 2 / 2) + ↑(F.ST 3 / 2) + ↑(F.ST 4 / 2))) * (y - x) -/ exact mul_nonneg λ[E] λ[l]
  --> z : F.tb = 0
  rw [if_neg ω[z]] at E
  --> E : F.e1 = … + (… + …)
  obtain ⟨L, q⟩ := guard ((logerr_eq F.k0 F.k1 F.k2 F.k3 F.l1 F.l2 F.co).trans (above_eq _)) ω[E, b]
  --> q : logerr F.k0 F.k1 F.k2 F.k3 F.l1 F.l2 F.co = habove (|rise F.k0 F.k1 F.k2 F.k3 - (↑F.l1 - 4611686018427387904) * ↑F.co| + |bend F.k0 F.k1 F.k2 F.k3 - ↑(F.l2 * F.co)| + (|F.k0 * F.k0 * F.k0| + |F.k1 * F.k1 * F.k1| + |F.k2 * F.k2 * F.k2| + |F.k3 * F.k3 * F.k3|) * 47223664828696452136960)
  rw [← q] at L
  --> L : |rise F.k0 F.k1 F.k2 F.k3 - (↑F.l1 - 4611686018427387904) * ↑F.co| + |bend F.k0 F.k1 F.k2 F.k3 - ↑(F.l2 * F.co)| + (|F.k0 * F.k0 * F.k0| + |F.k1 * F.k1 * F.k1| + |F.k2 * F.k2 * F.k2| + |F.k3 * F.k3 * F.k3|) * 47223664828696452136960 ≤ ↑(logerr F.k0 F.k1 F.k2 F.k3 F.l1 F.l2 F.co)
  let k (j : ℕ) : ℝ := if F.smooth = 1 then tilt j F.a (F.a + 2 * F.h) else 0
  have K : F.k0 = k 0 ∧ F.k1 = k 1 ∧ F.k2 = k 2 ∧ F.k3 = k 3 := by simp [F.k0_eq, F.k1_eq, F.k2_eq, F.k3_eq, z, k]
  have V (j : ℕ) (h : j < 4) : Var (fun t => Real.log (Gn (fl j) (F.a + 2 * F.h * t)) - (k j + k j * k j / 2) * t + k j * k j / 2 * t ^ 2) (5 / 16 * |k j * k j * k j| + (1 - F.smooth : ℕ) * (min F.h 2~31 : ℕ) / 2~52) := by
    obtain s | s : F.smooth = 0 ∨ F.smooth = 1 ∧ ∀ j < 4, F.ST (j + 1) % 2 = 1 := by
      have (j : ℕ) := (F.ST j).mod_two_eq_zero_or_one
      --> this : ∀ (j : ℕ), F.ST j % 2 = 0 ∨ F.ST j % 2 = 1
      rw [F.smooth_eq]; clear * - this; /-> ⊢ F.ST 1 % 2 * (F.ST 2 % 2) * (F.ST 3 % 2) * (F.ST 4 % 2) = 0 ∨ F.ST 1 % 2 * (F.ST 2 % 2) * (F.ST 3 % 2) * (F.ST 4 % 2) = 1 ∧ ∀ j < 4, F.ST (j + 1) % 2 = 1 -/ cases this 1 <;> cases this 2 <;> cases this 3 <;> cases this 4 <;> simp [*, Nat.forall_lt_succ_right, -Order.lt_two_iff]
    · have : F.h ≤ 2~31 := by rw [s] at E; /-> E : F.e1 = … + (… + (1 - 0) * min F.h 2147483648 * 134217728) -/ om [E, b]
      refine .lip fun x y i l j' => ?_
      --> x y : ℝ;  i : 0 ≤ x;  l : x ≤ y;  j' : y ≤ 1
      --> ⊢ |Real.log (Gn (fl j) (↑F.a + 2 * ↑F.h * y)) - (k j + k j * k j / 2) * y + k j * k j / 2 * y ^ 2 - (Real.log (Gn (fl j) (↑F.a + 2 * ↑F.h * x)) - (k j + k j * k j / 2) * x + k j * k j / 2 * x ^ 2)| ≤ … * (y - x)
      have u (x : ℝ) (i : U01 x) : 0 ≤ F.a + 2 * F.h * x ∧ F.a + 2 * F.h * x ≤ 2~62 := λ[o.le, nn F.a, mm i.1 (nn F.h), mm i.2 (nn F.h)]
      have v := u x λ[i, l, j']; have u := u y λ[i, l, j']
      --> v : 0 ≤ ↑F.a + 2 * ↑F.h * x ∧ ↑F.a + 2 * ↑F.h * x ≤ 4611686018427387904
      --> u : 0 ≤ ↑F.a + 2 * ↑F.h * y ∧ ↑F.a + 2 * ↑F.h * y ≤ 4611686018427387904
      have a := fl_lip j u v; have b := fl_lip j v u
      --> a : Real.log (Gn (fl j) (↑F.a + 2 * ↑F.h * x)) - Real.log (Gn (fl j) (↑F.a + 2 * ↑F.h * y)) ≤ |↑F.a + 2 * ↑F.h * x - (↑F.a + 2 * ↑F.h * y)| / 9007199254740992
      --> b : Real.log (Gn (fl j) (↑F.a + 2 * ↑F.h * y)) - Real.log (Gn (fl j) (↑F.a + 2 * ↑F.h * x)) ≤ |↑F.a + 2 * ↑F.h * y - (↑F.a + 2 * ↑F.h * x)| / 9007199254740992
      rw [abs_sub_comm] at a; rw [abs_of_nonneg λ[mm l (nn F.h)]] at a b
      --> a : … ≤ (↑F.a + 2 * ↑F.h * y - (↑F.a + 2 * ↑F.h * x)) / 9007199254740992
      --> b : … ≤ (↑F.a + 2 * ↑F.h * y - (↑F.a + 2 * ↑F.h * x)) / 9007199254740992
      simp [k, s, this]; /-> ⊢ |… - …| ≤ ↑F.h / 4503599627370496 * (y - x) -/ lin! [a, b]
    have S := o.status (f := j + 1) ω[h]; rw [if_pos (s.2 j h)] at S
    --> S : Fit (fun x => G F.tb (Hm F.tb (j + 1) (↑F.a + 2 * ↑F.h * x))) (F.FT (10 * (j + 1) + 1)) (F.HF (3 * (j + 1) + 1)) (F.FT (10 * (j + 1) + 3)) (F.FT (10 * (j + 1) + 4)) (F.FT (10 * (j + 1) + 5)) (F.FT (10 * (j + 1) + 7)) 2 0 0 F.co ↑(F.ST (j + 1) / 2) ∧ have N := Gn (Mc (fam (lst F.tb) (j + 1))); ∀ (t : ℝ), 0 ≤ t ∧ t ≤ 1 → N (↑F.a + 2 * ↑F.h * t) = N ↑F.a + (N (↑F.a + 2 * ↑F.h) - N ↑F.a) * t
    have S := S.2; simp only [fam, lst, z, if_true, Nat.succ_ne_zero, if_false, Nat.add_sub_cancel, Mc_letter h] at S
    --> S : ∀ (t : ℝ), 0 ≤ t ∧ t ≤ 1 → Gn (fl j) (↑F.a + 2 * ↑F.h * t) = Gn (fl j) ↑F.a + (Gn (fl j) (↑F.a + 2 * ↑F.h) - Gn (fl j) ↑F.a) * t
    have := add_pos ((lift_fl j).sl.gn_pos (F.a + 2 * F.h)) ((lift_fl j).sl.gn_pos F.a)
    --> this : 0 < Gn (fl j) (↑F.a + 2 * ↑F.h) + Gn (fl j) ↑F.a
    refine (var_log ?_ (half_pos this) fun t i => ?_).congr (le_add_of_nonneg_right (by positivity)) fun _ _ _ _ => rfl
    --> ⊢ |k j * k j * k j| ≤ 1e-2
    · simp only [K] at L E; clear * - L E b h; /-> L : |rise (k 0) (k 1) (k 2) (k 3) - …| + |bend (k 0) (k 1) (k 2) (k 3) - ↑(F.l2 * F.co)| + (|k 0 * k 0 * k 0| + |k 1 * k 1 * k 1| + |k 2 * k 2 * k 2| + |k 3 * k 3 * k 3|) * 47223664828696452136960 ≤ ↑(logerr (k 0) (k 1) (k 2) (k 3) F.l1 F.l2 F.co);  E : F.e1 = … + (logerr (k 0) (k 1) (k 2) (k 3) F.l1 F.l2 F.co + …) -/ interval_cases j <;> lin! [L, E, b]
    --> t : ℝ;  i : 0 ≤ t ∧ t ≤ 1
    --> ⊢ Gn (fl j) (↑F.a + 2 * ↑F.h * t) = (Gn (fl j) (↑F.a + 2 * ↑F.h) + Gn (fl j) ↑F.a) / 2 * (1 + k j * (t - 1 / 2))
    · simp [S t i, k, s, tilt_eq, gauge1_eq, gauge_spec o.le, gauge_spec (le_of_add_le_left o.le), Mc_letter h]; field_simp; /-> ⊢ 2 * (Gn (fl j) ↑F.a + (Gn (fl j) (↑F.a + 2 * ↑F.h) - Gn (fl j) ↑F.a) * t) = Gn (fl j) (↑F.a + 2 * ↑F.h) + Gn (fl j) ↑F.a + (Gn (fl j) (↑F.a + 2 * ↑F.h) - Gn (fl j) ↑F.a) * (2 * t - 1) -/ ring
  have V1 : Var (fun t => t) 1 := .lip fun _ _ _ l _ => λ[l]
  have V2 : Var (fun t => -t * t / 2) 1 := .lip fun _ _ i l j => λ[mm i l, mm l l, mm l j, l]
  refine ((((Var.sum V).smul 2~77).add (V1.smul (rise F.k0 F.k1 F.k2 F.k3 - (F.l1 - 2~62) * F.co))).add (V2.smul (bend F.k0 F.k1 F.k2 F.k3 - F.l2 * F.co))).congr ?_ fun x y _ _ => ?_
  --> ⊢ |151115727451828646838272| * ∑ i ∈ range 4, (5 / 16 * |k i * k i * k i| + ↑(1 - F.smooth) * ↑(min F.h 2147483648) / 4503599627370496) + |rise F.k0 F.k1 F.k2 F.k3 - (↑F.l1 - 4611686018427387904) * ↑F.co| * 1 + |bend F.k0 F.k1 F.k2 F.k3 - ↑F.l2 * ↑F.co| * 1 ≤ ↑F.e1 - …
  · simp only [sum_range_succ, sum_range_zero, K, Nat.abs_ofNat] at L E ⊢; /-> L : |rise (k 0) (k 1) (k 2) (k 3) - …| + |bend (k 0) (k 1) (k 2) (k 3) - ↑(F.l2 * F.co)| + (|k 0 * k 0 * k 0| + |k 1 * k 1 * k 1| + |k 2 * k 2 * k 2| + |k 3 * k 3 * k 3|) * 47223664828696452136960 ≤ ↑(logerr (k 0) (k 1) (k 2) (k 3) F.l1 F.l2 F.co);  E : F.e1 = … + (logerr (k 0) (k 1) (k 2) (k 3) F.l1 F.l2 F.co + …)  ⊢ (long) -/ lin! [L, E]
  --> x y : ℝ;  x✝¹ : 0 ≤ x ∧ x ≤ 1;  x✝ : 0 ≤ y ∧ y ≤ 1  ⊢ (long)
  · simp only [Ly.logs, z, if_true, sum_range_succ, sum_range_zero, K, rise_eq, bend_eq]; ring
lemma Ok.close : ∃ k : ℤ, ∀ d, (∀ t, d t = res F.tb (F.a + 2 * F.h * t) - k * (2~17 * F.tb) - phi F t) → |d 0| + tv d 0 1 ≤ F.err ∧ Osc d (F.err - |d 0| - ∑ f ∈ range 5, |wt f| * F.spare f) := by
  have E : F.err = F.e0 + F.e1 + F.co * (mulq F.l2 F.sq 2~32 + F.l2 / 2~24 + 5) := ω[F.err_eq, o.basic]
  obtain ⟨k, a⟩ := rsum_spec (x := F.a) (o.pts 0 ω) (by simpa using dir_vec _) o.half ω[E, F.e0_eq, o.basic]
  --> k : ℤ
  --> a : |res F.tb ↑F.a - Ly.logs F.tb ↑F.a - ↑k * (131072 * ↑F.tb) - rsum F.FC F.FF 0 0 F.tb| ≤ ↑(rerr F.FC F.FF 0 0 F.tb)
  obtain ⟨b, c⟩ := guard (within_eq F.x0 F.v0 F.tol) ω[E, F.e0_eq, o.basic]
  --> b : |F.x0 - ↑F.v0| ≤ ↑F.tol;  c : within F.x0 F.v0 F.tol = F.tol
  obtain ⟨j, e⟩ : ∃ j : ℤ, F.x0 = rsum F.FC F.FF 0 0 F.tb + Ly.logs F.tb F.a + 2~50 - j * (2~17 * F.tb) := by
    rw [F.x0_eq, centre_eq, Ly.logs]
    obtain z | z := o.half
    --> z : F.tb = 0  ⊢ (long)
    · have (j : ℕ) := ((lift_fl j).sl.gn_pos F.a).ne'
      --> this : ∀ (j : ℕ), Gn (fl j) ↑F.a ≠ 0  ⊢ (long)
      use 0; rw [← Real.log_prod fun _ _ => this _]
      simp -implicitDefEqProofs only [gauge1_eq, gauge_spec (le_of_add_le_left o.le), ↓Mc_letter, Nat.reduceLT, z, reduceIte, prod_range_succ, prod_range_zero, -Nat.reduceAdd]; ring_nf
    --> z : F.tb = 4611686018427387904  ⊢ (long)
    · body if_pos ω[z], if_neg ω[z], unwind_eq; use hconv (y / 2~79) 0 16 1 - 8; rw [y_eq, z]; push_cast; /-> y : ℝ;  y_eq : y = rsum F.FC F.FF 0 0 F.tb - 2774368288604728832 * 131072 + 4835703278458516698824704  ⊢ (long) -/ ring
  refine ⟨k + j, fun d h => ?_⟩
  --> d : ℝ → ℝ
  --> h : ∀ (t : ℝ), d t = res F.tb (↑F.a + 2 * ↑F.h * t) - ↑(k + j) * (131072 * ↑F.tb) - phi F t
  have V : Var d (F.err - F.e0) := (((Var.sum fun f h => (o.family f h).1).add o.logs).add (o.quad.smul F.co)).congr (by rw [Nat.abs_cast]; lin! [E]) fun x y i j => by
    --> e : F.x0 = rsum F.FC F.FF 0 0 F.tb + Ly.logs F.tb ↑F.a + 1125899906842624 - ↑j✝ * (131072 * ↑F.tb)
    --> h : ∀ (t : ℝ), d t = res F.tb (↑F.a + 2 * ↑F.h * t) - ↑(k + j✝) * (131072 * ↑F.tb) - phi F t;  x y : ℝ
    --> i : 0 ≤ x ∧ x ≤ 1;  j : 0 ≤ y ∧ y ≤ 1  ⊢ (long)
    simp only [h, miss, res, o.phi_eq i, o.phi_eq j, sum_sub_distrib, ← mul_sum]; ring
  have : phi F 0 = F.v0 - 2~50 := by simp [phi, pl, ramp, o.unit]
  have Z : |d 0| ≤ F.e0 := by rw [h, mul_zero, add_zero, Int.cast_add]; /-> ⊢ |res F.tb ↑F.a - (↑k + ↑j) * (131072 * ↑F.tb) - phi F 0| ≤ ↑F.e0 -/ lin! [a, b, c, e, this, F.e0_eq]
  refine ⟨λ[Z, V.tv (by rw [funext h]; fun_prop)], fun x i => ?_⟩
  --> x : ℝ;  i : 0 ≤ x ∧ x ≤ 1  ⊢ |d x - d 0| ≤ ↑F.err - |d 0| - ∑ f ∈ range 5, |wt f| * ↑(F.spare f)
  have S : |∑ f ∈ range 5, (miss F f x - miss F f 0)| ≤ ∑ f ∈ range 5, |wt f| * ((F.ST f / 2 : ℕ) - F.spare f) := (abs_sum_le_sum_abs ..).trans <| sum_le_sum fun f l => by
    --> f : ℕ;  l : f ∈ range 5  ⊢ |miss F f x - miss F f 0| ≤ |wt f| * (↑(F.ST f / 2) - ↑(F.spare f))
    obtain ⟨a, b⟩ := o.family f (mem_range.1 l)
    --> a : Var (miss F f) (|wt f| * ↑(F.ST f / 2))
    --> b : F.spare f ≠ 0 → Osc (miss F f) (|wt f| * (↑(F.ST f / 2) - ↑(F.spare f)))
    by_cases z : F.spare f = 0; /-> z : F.spare f = 0 -/ exacts [by simpa [z] using a.osc x i, b z x i]
  have V := (o.logs.add (o.quad.smul F.co)).osc x i
  grw [Z]; simp only [h, miss, res, o.phi_eq i, o.phi_eq (x := 0) λ[], mul_sub |_|, sum_sub_distrib, ← mul_sum, Nat.abs_cast] at S V ⊢; /-> S : |∑ x_1 ∈ range 5, wt x_1 * G F.tb (Hm F.tb x_1 (↑F.a + 2 * ↑F.h * x)) - ↑F.co * ∑ i ∈ range 5, model F i x - (∑ x ∈ range 5, wt x * G F.tb (Hm F.tb x (↑F.a + 2 * ↑F.h * 0)) - ↑F.co * ∑ i ∈ range 5, model F i 0)| ≤ ∑ x ∈ range 5, |wt x| * ↑(F.ST x / 2) - ∑ x ∈ range 5, |wt x| * ↑(F.spare x)  ⊢ (long) -/ lin! [S, V, E]
end Ly

end
end

section -- Ly.Poly

/-! Values, variation and areas of a frame's polygon. -/
noncomputable section
namespace Ly
open Finset Numerics
variable {E x y ε : ℝ} {i j k n v d X : ℕ} {F : Frame} (o : Ok F)
set_option hygiene false in macro "PS " i:term:max : term => `(ps (F.KS $i))
noncomputable def mx (F : Frame) : ℝ := F.MX ((F.m + 1) / 8) / 2048 + 32
noncomputable def ar (F : Frame) : ℝ → ℝ := S (phi F) (fun x => x) 0
noncomputable def Ev (F : Frame) (ε : ℝ) (v : ℕ) (t : ℝ) : Prop := v ≤ 2~43 ∧ (U01 t) ∧ |256 * (v - 2~42) - ar F t| ≤ ε
noncomputable def Part (F : Frame) (ε : ℝ) (PART : ℕ → ℕ → ℕ → ℕ → ℕ) : Prop := ∀ k n x w : ℕ, x + w < 2~47 → (∀ i < n, ups (k + 1) ≤ ups (k + i + 1) ∧ ups (k + i + 1) ≤ ups (k + n)) → ∃ E : ℕ → ℕ,
  (∀ i < n, ∃ m t, (U01 m) ∧ Ev F ε (E i) t ∧ ups (k + i + 1) = ups (k + 1) + m * (ups (k + n) - ups (k + 1)) ∧ |t - (x + m * w) / 2~47| ≤ 1 / 2~47) ∧ PART k n x w = ∑ i ∈ range n, kink (sig (k + i)) (sig (k + i + 1)) (E i)
lemma peak_spec {MX VL : ℕ → ℕ} (E : ∀ i, MX i = peak (before MX i) VL i d) (h : i ≤ n) : VL i ≤ d + MX (n / 8) ∧ d ≤ VL i + MX (n / 8) := by
  have l := Nat.div_le_div_right (c := 8) h
  --> l : i / 8 ≤ n / 8
  clear h; generalize n / 8 = n at *
  --> l : i / 8 ≤ n  ⊢ VL i ≤ d + MX n ∧ d ≤ VL i + MX n
  induction n, l using Nat.le_induction with body E, peak_eq
  | base =>
    --> hi lo : ℕ
    --> hi_eq : hi = max (max (max (max (max (max (max (VL (8 * (i / 8) + 7)) (VL (8 * (i / 8) + 6))) (VL (8 * (i / 8) + 5))) (VL (8 * (i / 8) + 4))) (VL (8 * (i / 8) + 3))) (VL (8 * (i / 8) + 2))) (VL (8 * (i / 8) + 1))) (VL (8 * (i / 8) + 0))
    --> lo_eq : lo = min (min (min (min (min (min (min (VL (8 * (i / 8) + 7)) (VL (8 * (i / 8) + 6))) (VL (8 * (i / 8) + 5))) (VL (8 * (i / 8) + 4))) (VL (8 * (i / 8) + 3))) (VL (8 * (i / 8) + 2))) (VL (8 * (i / 8) + 1))) (VL (8 * (i / 8) + 0))
    --> ⊢ VL i ≤ d + max (max (hi - d) (d - lo)) (if i / 8 = 0 then 0 else before MX (i / 8) (i / 8 - 1)) ∧ d ≤ VL i + max (max (hi - d) (d - lo)) (if i / 8 = 0 then 0 else before MX (i / 8) (i / 8 - 1))
    have := congrArg VL (i.div_add_mod 8); have l : i % 8 < 8 := ω[]
    --> this : VL (8 * (i / 8) + i % 8) = VL i
    have a := hi_eq.ge; have b := lo_eq.le; simp only [max_le_iff, le_min_iff] at a b
    --> a : ((((((VL (8 * (i / 8) + 7) ≤ hi ∧ VL (8 * (i / 8) + 6) ≤ hi) ∧ VL (8 * (i / 8) + 5) ≤ hi) ∧ VL (8 * (i / 8) + 4) ≤ hi) ∧ VL (8 * (i / 8) + 3) ≤ hi) ∧ VL (8 * (i / 8) + 2) ≤ hi) ∧ VL (8 * (i / 8) + 1) ≤ hi) ∧ VL (8 * (i / 8) + 0) ≤ hi
    --> b : ((((((lo ≤ VL (8 * (i / 8) + 7) ∧ lo ≤ VL (8 * (i / 8) + 6)) ∧ lo ≤ VL (8 * (i / 8) + 5)) ∧ lo ≤ VL (8 * (i / 8) + 4)) ∧ lo ≤ VL (8 * (i / 8) + 3)) ∧ lo ≤ VL (8 * (i / 8) + 2)) ∧ lo ≤ VL (8 * (i / 8) + 1)) ∧ lo ≤ VL (8 * (i / 8) + 0)
    om [show lo ≤ VL i ∧ VL i ≤ hi by rw [← this]; /-> ⊢ lo ≤ VL (8 * (i / 8) + i % 8) ∧ VL (8 * (i / 8) + i % 8) ≤ hi -/ interval_cases i % 8 <;> om [a, b]]
  --> e : VL i ≤ d + MX n ∧ d ≤ VL i + MX n;  hi lo : ℕ
  --> hi_eq : hi = max (max (max (max (max (max (max (VL (8 * (n + 1) + 7)) (VL (8 * (n + 1) + 6))) (VL (8 * (n + 1) + 5))) (VL (8 * (n + 1) + 4))) (VL (8 * (n + 1) + 3))) (VL (8 * (n + 1) + 2))) (VL (8 * (n + 1) + 1))) (VL (8 * (n + 1) + 0))
  --> lo_eq : lo = min (min (min (min (min (min (min (VL (8 * (n + 1) + 7)) (VL (8 * (n + 1) + 6))) (VL (8 * (n + 1) + 5))) (VL (8 * (n + 1) + 4))) (VL (8 * (n + 1) + 3))) (VL (8 * (n + 1) + 2))) (VL (8 * (n + 1) + 1))) (VL (8 * (n + 1) + 0))
  --> ⊢ VL i ≤ d + max (max (hi - d) (d - lo)) (if n + 1 = 0 then 0 else before MX (n + 1) (n + 1 - 1)) ∧ d ≤ VL i + max (max (hi - d) (d - lo)) (if n + 1 = 0 then 0 else before MX (n + 1) (n + 1 - 1))
  | succ n _ e => rw [if_neg ω[], before_eq ω[], Nat.add_sub_cancel]; /-> ⊢ VL i ≤ d + max (max (hi - d) (d - lo)) (MX n) ∧ d ≤ VL i + max (max (hi - d) (d - lo)) (MX n) -/ om [e]
include o
lemma Ok.seg (h : i ≤ F.m) (a : PS i ≤ x) (b : x ≤ PS (i + 1)) : phi F x = phi F (PS i) + slp F i * (x - PS i) := by
  rw [phi, pl_seg _ o.merge.1 (i := i) ω le_rfl a b, phi, add_assoc]
lemma Ok.peak (h : i ≤ F.m + 1) : F.VL i ≤ 2~61 + F.MX ((F.m + 1) / 8) ∧ 2~61 ≤ F.VL i + F.MX ((F.m + 1) / 8) := peak_spec F.MX_eq h
lemma Ok.steep (b : ∀ i ≤ F.m, |slp F i| ≤ E) : LipC E (phi F) := fun x y l => by
  --> ⊢ |phi F y - phi F x| ≤ E * (y - x)
  simp only [phi, pl, add_sub_add_left_eq_sub, ← sum_sub_distrib, ← mul_sub]
  --> ⊢ |∑ x_1 ∈ range (F.m + 1), slp F x_1 * (ramp y (ps (F.KS x_1)) (ps (F.KS (x_1 + 1))) - ramp x (ps (F.KS x_1)) (ps (F.KS (x_1 + 1))))| ≤ E * (y - x)
  refine (abs_sum_le_sum_abs ..).trans ((sum_le_sum fun k h => ?_).trans ((sum_range_sub (fun k => E * (min y (PS k) - min x (PS k))) _).trans_le ?_)) <;> rw [← mul_sub]
  --> k : ℕ;  h : k ∈ range (F.m + 1)
  --> ⊢ |slp F k * (ramp y (ps (F.KS k)) (ps (F.KS (k + 1))) - ramp x (ps (F.KS k)) (ps (F.KS (k + 1))))| ≤ E * (min y (ps (F.KS (k + 1))) - min x (ps (F.KS (k + 1))) - (min y (ps (F.KS k)) - min x (ps (F.KS k))))
  · exact amul (b k ω[mem_range.1 h]) (by unfold ramp; /-> ⊢ |min y (ps (F.KS (k + 1))) - min y (ps (F.KS k)) - (min x (ps (F.KS (k + 1))) - min x (ps (F.KS k)))| ≤ … - … -/ gr! [(o.next k).1, l])
  --> ⊢ E * (min y (ps (F.KS (F.m + 1))) - min x (ps (F.KS (F.m + 1))) - (min y (ps (F.KS 0)) - min x (ps (F.KS 0)))) ≤ E * (y - x)
  · exact mul_le_mul_of_nonneg_left (by gr! [l]) λ[b 0 ω[]]
lemma Ok.vstep (i v d : ℕ) : ∃ e : ℝ, |e| ≤ 3 ∧ vstep F.KS F.SL i v d F.l2 F.live = max (v + slp F i * d / 2~36 + e) 0 := by
  rw [Numerics.vstep, sge_def, ← bent, o.basic.1]
  --> ⊢ ∃ e, |e| ≤ 3 ∧ ↑(sadd v (mulq (adiff (F.SL i) (4611686018427387904 + bent F i)) (d * F.co) 16) (ge (F.SL i) (4611686018427387904 + bent F i))) = …
  refine (signed ..).imp fun e h => ⟨h.1, h.2.trans (congrArg (max · 0) ?_)⟩
  --> e : ℝ
  --> h : |e| ≤ 3 ∧ ↑(sadd v (mulq (adiff (F.SL i) (4611686018427387904 + bent F i)) (d * F.co) 16) (ge (F.SL i) (4611686018427387904 + bent F i))) = max (↑v - sn (ge (F.SL i) (4611686018427387904 + bent F i)) * ↑(adiff (F.SL i) (4611686018427387904 + bent F i)) * ↑(d * F.co) / (↑16 * 4294967296) + e) 0
  --> ⊢ ↑v - sn … * ↑(adiff (F.SL i) (4611686018427387904 + bent F i)) * ↑(d * F.co) / (↑16 * 4294967296) + e = ↑v + slp F i * ↑d / 68719476736 + e
  rw [slp]; /-> ⊢ … = ↑v + (↑(F.SL i) - 4611686018427387904 - ↑(bent F i)) * ↑F.co * ↑d / 68719476736 + e -/ lin! [congr($(sn_ge (F.SL i) (2~62 + bent F i)) * d * F.co)]
lemma Ok.vl (h : i ≤ F.m + 1) : |2048 * phi F (PS i) + 2~61 - F.VL i| ≤ 50000 := by
  refine le_trans (b := 3 * (i : ℝ)) ?_ λ[h, o.basic]
  --> ⊢ |2048 * phi F (ps (F.KS i)) + 2305843009213693952 - ↑(F.VL i)| ≤ 3 * ↑i
  induction i with rw [F.VL_eq, values]
  --> h : 0 ≤ F.m + 1
  --> ⊢ |2048 * phi F (ps (F.KS 0)) + 2305843009213693952 - ↑(if 0 = 0 then F.v0 * 2048 else Numerics.vstep F.KS F.SL (0 - 1) (before F.VL 0 (0 - 1)) (length F.KS (0 - 1)) F.l2 F.live)| ≤ 3 * ↑0
  | zero => simp [phi, pl, ramp, o.unit, @ks_ends F]; /-> ⊢ 2048 * (↑F.v0 - 1125899906842624) + 2305843009213693952 - ↑F.v0 * 2048 = 0 -/ ring
  | succ i e =>
    --> e : i ≤ F.m + 1 → |2048 * phi F (ps (F.KS i)) + 2305843009213693952 - ↑(F.VL i)| ≤ 3 * ↑i
    --> h : i + 1 ≤ F.m + 1
    --> ⊢ |2048 * phi F (ps (F.KS (i + 1))) + 2305843009213693952 - ↑(if i + 1 = 0 then F.v0 * 2048 else Numerics.vstep F.KS F.SL (i + 1 - 1) (before F.VL (i + 1) (i + 1 - 1)) (length F.KS (i + 1 - 1)) F.l2 F.live)| ≤ 3 * ↑(i + 1)
    obtain ⟨_, a, b⟩ := o.vstep i (F.VL i) (length F.KS i)
    --> w✝ : ℝ;  a : |w✝| ≤ 3
    --> b : ↑(Numerics.vstep F.KS F.SL i (F.VL i) (length F.KS i) F.l2 F.live) = max (↑(F.VL i) + slp F i * ↑(length F.KS i) / 68719476736 + w✝) 0
    have p := o.peak h; rw [F.VL_eq, values] at p
    --> p : (if i + 1 = 0 then F.v0 * 2048 else Numerics.vstep F.KS F.SL (i + 1 - 1) (before F.VL (i + 1) (i + 1 - 1)) (length F.KS (i + 1 - 1)) F.l2 F.live) ≤ 2305843009213693952 + F.MX ((F.m + 1) / 8) ∧ 2305843009213693952 ≤ (if i + 1 = 0 then F.v0 * 2048 else Numerics.vstep F.KS F.SL (i + 1 - 1) (before F.VL (i + 1) (i + 1 - 1)) (length F.KS (i + 1 - 1)) F.l2 F.live) + F.MX ((F.m + 1) / 8)
    rw [if_neg ω[], before_eq ω[], Nat.add_sub_cancel] at p ⊢
    --> p : Numerics.vstep F.KS F.SL i (F.VL i) (length F.KS i) F.l2 F.live ≤ … ∧ 2305843009213693952 ≤ Numerics.vstep F.KS F.SL i (F.VL i) (length F.KS i) F.l2 F.live + F.MX ((F.m + 1) / 8)
    --> ⊢ |… - ↑(Numerics.vstep F.KS F.SL i (F.VL i) (length F.KS i) F.l2 F.live)| ≤ 3 * ↑(i + 1)
    cases max_eq_iff.1 b.symm <;> lin! [‹_ ∧ _›, a, p, o.basic.2.2.2.2.2.2, e ω[h], o.seg ω[h] (o.next i).1 le_rfl, congr(slp F i * $((o.next i).2))]
lemma Ok.bound (i : U01 x) : |phi F x| ≤ mx F := by
  have b (i : ℕ) (h : i ≤ F.m + 1) : |phi F (PS i)| ≤ mx F := by rw [mx]; /-> ⊢ |phi F (ps (F.KS i))| ≤ ↑(F.MX ((F.m + 1) / 8)) / 2048 + 32 -/ lin! [o.vl h, o.peak h]
  suffices ∀ n ≤ F.m + 1, x ≤ PS n → _ from this _ le_rfl (by simp [@ks_ends F, i])
  --> ⊢ ∀ n ≤ F.m + 1, x ≤ ps (F.KS n) → |phi F x| ≤ mx F
  intro n h l
  --> n : ℕ;  h : n ≤ F.m + 1;  l : x ≤ ps (F.KS n)
  induction n with
  --> h : 0 ≤ F.m + 1;  l : x ≤ ps (F.KS 0)
  | zero => exact l.antisymm (by simp [@ks_ends F, i]) ▸ b 0 h
  | succ n e =>
    --> e : n ≤ F.m + 1 → x ≤ ps (F.KS n) → |phi F x| ≤ mx F;  h : n + 1 ≤ F.m + 1;  l : x ≤ ps (F.KS (n + 1))
    refine (le_total ..).elim (e ω) fun r => ?_
    --> r : ps (F.KS n) ≤ x
    rcases le_total (slp F n) 0 with s | s <;> lin! [o.seg ω r l, o.seg ω (r.trans l) le_rfl, b n ω, b _ h, mm s r, mm s l]
lemma Ok.mx_le : 0 ≤ mx F ∧ mx F ≤ 2~50 - 2~28 ∧ mx F + F.err ≤ F.sup / 2048 ∧ 2~40 ≤ F.sup ∧ F.sup < 2~63 := by rw [mx]; /-> ⊢ 0 ≤ ↑(F.MX ((F.m + 1) / 8)) / 2048 + 32 ∧ ↑(F.MX ((F.m + 1) / 8)) / 2048 + 32 ≤ 1125899906842624 - 268435456 ∧ ↑(F.MX ((F.m + 1) / 8)) / 2048 + 32 + ↑F.err ≤ ↑F.sup / 2048 ∧ … -/ lin! [o.basic]
lemma Ok.size (h : i ≤ F.m + 1) : |phi F (PS i)| ≤ size F.VL i := by rw [Numerics.size]; /-> ⊢ |phi F (ps (F.KS i))| ≤ ↑(adiff (F.VL i) 2305843009213693952 / 2048 + 128) -/ lin! [o.vl h]
lemma Ok.var (i : ℕ) (h : j ≤ F.m + 1) : tv (phi F) (PS i) (PS j) ≤ F.var i j := by
  obtain l | l := le_total j i
  --> l : j ≤ i
  · grw [lip_phi.tv_mono le_rfl (ps_mono (o.merge.1 l))]; /-> ⊢ tv (phi F) (ps (F.KS i)) (ps (F.KS i)) ≤ ↑(F.var i j) -/ simp [tv]
  --> l : i ≤ j
  obtain ⟨n, rfl⟩ := Nat.exists_eq_add_of_le l
  --> n : ℕ;  h : i + n ≤ F.m + 1;  l : i ≤ i + n
  --> ⊢ tv (phi F) (ps (F.KS i)) (ps (F.KS (i + n))) ≤ ↑(F.var i (i + n))
  rw [F.var_eq, vary, Nat.add_sub_cancel_left, Nat.cast_sum]
  --> ⊢ … ≤ ∑ x ∈ range n, ↑(adiff (F.VL (i + x + 1)) (F.VL (i + x)) / 2048 + 2)
  refine ((tv_adds _).sum (fun k => PS (i + k)) n).ge.trans (sum_le_sum fun k m => ?_)
  --> k : ℕ;  m : k ∈ range n
  --> ⊢ tv (phi F) (ps (F.KS (i + k))) (ps (F.KS (i + (k + 1)))) ≤ ↑(adiff (F.VL (i + k + 1)) (F.VL (i + k)) / 2048 + 2)
  have m : i + k ≤ F.m := ω[h, mem_range.1 m]
  rw [← add_assoc]; generalize i + k = j at m
  --> m : j ≤ F.m
  --> ⊢ tv (phi F) (ps (F.KS j)) (ps (F.KS (j + 1))) ≤ ↑(adiff (F.VL (j + 1)) (F.VL j) / 2048 + 2)
  refine (tv_le (fun x y => |slp F j| * (y - x)) (o.next j).1 fun x y a l b => ?_).trans ?_
  --> x y : ℝ;  a : ps (F.KS j) ≤ x;  l : x ≤ y;  b : y ≤ ps (F.KS (j + 1))
  --> ⊢ |phi F y - phi F x| ≤ |slp F j| * (y - x)
  · rw [o.seg m a (l.trans b), o.seg m (a.trans l) b, abs_le]; /-> ⊢ -(|slp F j| * (y - x)) ≤ phi F (ps (F.KS j)) + slp F j * (y - ps (F.KS j)) - (phi F (ps (F.KS j)) + slp F j * (x - ps (F.KS j))) ∧ phi F (ps (F.KS j)) + slp F j * (y - ps (F.KS j)) - (phi F (ps (F.KS j)) + slp F j * (x - ps (F.KS j))) ≤ |slp F j| * (y - x) -/ lin! [amul (le_refl |slp F j|) (ab (sub_nonneg.2 l))]
  --> ⊢ |slp F j| * (ps (F.KS (j + 1)) - ps (F.KS j)) ≤ ↑(adiff (F.VL (j + 1)) (F.VL j) / 2048 + 2)
  obtain ⟨_, a, b⟩ := o.vstep j (F.VL j) (length F.KS j)
  --> w✝ : ℝ;  a : |w✝| ≤ 3
  --> b : ↑(Numerics.vstep F.KS F.SL j (F.VL j) (length F.KS j) F.l2 F.live) = max (↑(F.VL j) + slp F j * ↑(length F.KS j) / 68719476736 + w✝) 0
  have e := F.VL_eq (j + 1); rw [values, if_neg ω[], before_eq ω[], Nat.add_sub_cancel] at e
  --> e : F.VL (j + 1) = Numerics.vstep F.KS F.SL j (F.VL j) (length F.KS j) F.l2 F.live
  cases max_eq_iff.1 b.symm <;> lin! [‹_ ∧ _›, a, e, o.peak (i := j + 1) ω[m], o.basic.2.2.2.2.2.2, congr(slp F j * $((o.next j).2))]
lemma Ok.locate (h : X ≤ 2~47) : F.locate X ≤ F.m ∧ F.KS (F.locate X) / 65536 ≤ X ∧ X ≤ F.KS (F.locate X + 1) / 65536 := by
  rw [F.locate_eq, index]; split_ifs; omega
  --> h✝ : ¬(hscan F.KS F.hfull (F.BK (X * (17592186044416 / F.bw) / 17592186044416)) (X * 65536) ≤ F.m ∧ X ≤ F.KS (hscan F.KS F.hfull (F.BK (X * (17592186044416 / F.bw) / 17592186044416)) (X * 65536) + 1) / 65536 ∧ F.KS (hscan F.KS F.hfull (F.BK (X * (17592186044416 / F.bw) / 17592186044416)) (X * 65536)) / 65536 ≤ X)
  --> ⊢ F.slow X ≤ F.m ∧ F.KS (F.slow X) / 65536 ≤ X ∧ X ≤ F.KS (F.slow X + 1) / 65536
  have (n s : ℕ) (e : s = ∑ j ∈ range n, (1 - ge (F.KS (j + 1) / 65536) X)) : s ≤ n ∧ F.KS s / 65536 ≤ X ∧ (s = n ∨ X ≤ F.KS (s + 1) / 65536) := by
    induction n generalizing s with
    --> e : s = ∑ j ∈ range 0, (1 - ge (F.KS (j + 1) / 65536) X)
    --> ⊢ s ≤ 0 ∧ F.KS s / 65536 ≤ X ∧ (s = 0 ∨ X ≤ F.KS (s + 1) / 65536)
    | zero => simp [e, @ks_ends F]
    --> i : ∀ (s : ℕ), s = ∑ j ∈ range n, (1 - ge (F.KS (j + 1) / 65536) X) → s ≤ n ∧ F.KS s / 65536 ≤ X ∧ (s = n ∨ X ≤ F.KS (s + 1) / 65536)
    --> e : s = ∑ j ∈ range (n + 1), (1 - ge (F.KS (j + 1) / 65536) X)
    --> ⊢ s ≤ n + 1 ∧ F.KS s / 65536 ≤ X ∧ (s = n + 1 ∨ X ≤ F.KS (s + 1) / 65536)
    | succ n i => rw [sum_range_succ, ge] at e; generalize (Finset.sum .. : ℕ) = t at e i; /-> t : ℕ;  e : s = t + (1 - if X ≤ F.KS (n + 1) / 65536 then 1 else 0);  i : ∀ (s : ℕ), s = t → s ≤ n ∧ F.KS s / 65536 ≤ X ∧ (s = n ∨ X ≤ F.KS (s + 1) / 65536) -/ gr! [i t rfl, e, fun h : t + 1 ≤ n + 1 => o.merge.1 h]
  gr! [this _ _ (F.slow_eq X), h, (@ks_ends F).2.1]
lemma Ok.cell (l : X ≤ n) (h : n ≤ 2~47) : tv (phi F) (X / 2~47) (n / 2~47) ≤ F.var (F.locate X) (F.locate n + 1) ∧ |phi F (X / 2~47)| + |phi F (n / 2~47)| + tv (phi F) (X / 2~47) (n / 2~47) ≤
    F.var (F.locate X) (F.locate n + 1) + Numerics.size F.VL (F.locate X) + Numerics.size F.VL (F.locate n + 1) := by
  have a := o.locate (l.trans h); have b := o.locate h
  --> a : F.locate X ≤ F.m ∧ F.KS (F.locate X) / 65536 ≤ X ∧ X ≤ F.KS (F.locate X + 1) / 65536
  --> b : F.locate n ≤ F.m ∧ F.KS (F.locate n) / 65536 ≤ n ∧ n ≤ F.KS (F.locate n + 1) / 65536
  generalize F.locate X = i, F.locate n = j at *
  --> i j : ℕ;  a : i ≤ F.m ∧ F.KS i / 65536 ≤ X ∧ X ≤ F.KS (i + 1) / 65536
  --> b : j ≤ F.m ∧ F.KS j / 65536 ≤ n ∧ n ≤ F.KS (j + 1) / 65536
  --> ⊢ … ≤ ↑(F.var i (j + 1)) ∧ … ≤ ↑(F.var i (j + 1)) + ↑(Numerics.size F.VL i) + ↑(Numerics.size F.VL (j + 1))
  have v := o.var i (j := j + 1) ω
  --> v : tv (phi F) (ps (F.KS i)) (ps (F.KS (j + 1))) ≤ ↑(F.var i (j + 1))
  have p := (@lip_phi F).le_tv (show PS i ≤ X / 2~47 by rw [ps]; lin); have q := (@lip_phi F).le_tv (show n / 2~47 ≤ PS (j + 1) by rw [ps]; /-> p : |phi F (↑X / 140737488355328) - phi F (ps (F.KS i))| ≤ tv (phi F) (ps (F.KS i)) (↑X / 140737488355328)  ⊢ ↑n / 140737488355328 ≤ ↑(F.KS (j + 1) / 65536) / 140737488355328 -/ lin)
  --> p : |phi F (↑X / 140737488355328) - phi F (ps (F.KS i))| ≤ tv (phi F) (ps (F.KS i)) (↑X / 140737488355328)
  --> q : |phi F (ps (F.KS (j + 1))) - phi F (↑n / 140737488355328)| ≤ tv (phi F) (↑n / 140737488355328) (ps (F.KS (j + 1)))
  unfold tv at *; lin! [v, p, q, o.size (i := i) ω, o.size (i := j + 1) ω]

lemma Ok.ar_seg (h : i ≤ F.m) (a : PS i ≤ x) (b : x ≤ PS (i + 1)) : ar F x = ar F (PS i) + (phi F (PS i) + slp F i * (x - PS i) / 2) * (x - PS i) := by
  have := (apS (phi F) fun x => x).eqOn ((Ap.self fun x y => (phi F (PS i) + slp F i * ((x + y) / 2 - PS i)) * (y - x)).near (E' := fun x y => (phi F (PS i) + slp F i * (x - PS i)) * (y - x))
    ((O.mul lip_id lip_id).smul (slp F i / 2)).congr) a fun x y p q r => by rw [o.seg h p (by linarith)]
  --> this : S (phi F) (fun x => x) (ps (F.KS i)) x = (phi F (ps (F.KS i)) + slp F i * ((ps (F.KS i) + x) / 2 - ps (F.KS i))) * (x - ps (F.KS i))
  rw [ar, ← S_adds _ _ _ (PS i), this]; /-> ⊢ S (phi F) (fun x => x) 0 (ps (F.KS i)) + (phi F (ps (F.KS i)) + slp F i * ((ps (F.KS i) + x) / 2 - ps (F.KS i))) * (x - ps (F.KS i)) = S (phi F) (fun x => x) 0 (ps (F.KS i)) + … -/ ring
lemma Ok.ar_lip (i : U01 x) (j : U01 y) (h : |y - x| ≤ E) : |ar F y - ar F x| ≤ mx F * E := by
  have := o.mx_le.1
  --> this : 0 ≤ mx F
  wlog l : x ≤ y generalizing x y with H
  --> H : ∀ {x y : ℝ}, 0 ≤ x ∧ x ≤ 1 → 0 ≤ y ∧ y ≤ 1 → |y - x| ≤ E → x ≤ y → |ar F y - ar F x| ≤ mx F * E
  --> l : ¬x ≤ y
  · lin [H j i λ' λ']
  --> l : x ≤ y
  grw [ar, ← S_adds _ _ _ x, add_sub_cancel_left, S_le l (fun _ _ _ => o.bound λ') _, tv_le (fun x y => y - x) l fun _ _ _ l _ => λ[l], le_of_abs_le h]
lemma Ok.ar_le (i : U01 x) : |ar F x| ≤ 2~50 - 2~28 := λ[o.ar_lip (x := 0) (E := 1) λ' i λ', o.mx_le, show ar F 0 = 0 from sub_self _]
lemma Ok.astep (h : i ≤ F.m) (e : d = 2~47 * (x - PS i)) (b : x ≤ PS (i + 1)) (p : |2048 * phi F x + 2~61 - v| ≤ 60000) (q : |2048 * ar F (PS i) + 2~61 - n| ≤ 3 * i + 2~16 * PS i) :
    |2048 * ar F x + 2~61 - astep n v (F.VL i) d| ≤ 3 * (i + 1 : ℕ) + 2~16 * x := by
  have a : PS i ≤ x := λ[e]
  have u := amul p (ab (sub_nonneg.2 a)); have w := amul (o.vl (i := i) ω) (ab (sub_nonneg.2 a))
  --> u : |(2048 * phi F x + 2305843009213693952 - ↑v) * (x - ps (F.KS i))| ≤ 60000 * (x - ps (F.KS i))
  --> w : |(2048 * phi F (ps (F.KS i)) + 2305843009213693952 - ↑(F.VL i)) * (x - ps (F.KS i))| ≤ 50000 * (x - ps (F.KS i))
  obtain c | c : Numerics.astep n v (F.VL i) d = 0 ∨ Numerics.astep n v (F.VL i) d + d * 16384 = n + mulq (v + F.VL i) d 65536 := ω[astep_eq n v (F.VL i) d]
  all_goals lin! [c, astep_eq n v (F.VL i) d, u, w, q, e, congr($e * (v + F.VL i)), o.ar_seg h a b, congr($(o.seg h a b) * (x - PS i)), o.unit i, o.ar_le ⟨(o.unit i).1.trans a, b.trans (o.unit _).2⟩]
lemma Ok.areas (h : i ≤ F.m) : |2048 * ar F (PS i) + 2~61 - F.AR i| ≤ 3 * i + 2~16 * PS i := by
  induction i with rw [F.AR_eq, Numerics.areas]
  --> h : 0 ≤ F.m
  --> ⊢ |2048 * ar F (ps (F.KS 0)) + 2305843009213693952 - ↑(if 0 = 0 then 2305843009213693952 else Numerics.astep (before F.AR 0 (0 - 1)) (F.VL 0) (F.VL (0 - 1)) (length F.KS (0 - 1)))| ≤ 3 * ↑0 + 65536 * ps (F.KS 0)
  | zero => simp [@ks_ends F, ar, S]
  --> e : i ≤ F.m → |2048 * ar F (ps (F.KS i)) + 2305843009213693952 - ↑(F.AR i)| ≤ 3 * ↑i + 65536 * ps (F.KS i)
  --> h : i + 1 ≤ F.m
  --> ⊢ |2048 * ar F (ps (F.KS (i + 1))) + 2305843009213693952 - ↑(if i + 1 = 0 then 2305843009213693952 else Numerics.astep (before F.AR (i + 1) (i + 1 - 1)) (F.VL (i + 1)) (F.VL (i + 1 - 1)) (length F.KS (i + 1 - 1)))| ≤ 3 * ↑(i + 1) + 65536 * ps (F.KS (i + 1))
  | succ i e => rw [if_neg ω, before_eq ω, Nat.add_sub_cancel]; /-> ⊢ |… - ↑(Numerics.astep (F.AR i) (F.VL (i + 1)) (F.VL i) (length F.KS i))| ≤ … -/ exact o.astep ω (o.next i).2 le_rfl ((o.vl ω).trans λ[]) (e ω)
lemma Ok.ev (X : ℕ) (h : X < 2~47) : Ev F 512 (F.ev X) (X / 2~47) := by
  obtain ⟨m, l⟩ := o.locate h.le
  --> m : F.locate X ≤ F.m;  l : F.KS (F.locate X) / 65536 ≤ X ∧ X ≤ F.KS (F.locate X + 1) / 65536
  rw [F.ev_eq]; generalize F.locate X = i at *; body areaat_eq
  --> i : ℕ;  m : i ≤ F.m;  l : F.KS i / 65536 ≤ X ∧ X ≤ F.KS (i + 1) / 65536;  d : ℕ
  --> d_eq : d = X - F.KS i / 65536
  --> ⊢ Ev F 512 (Numerics.astep (F.AR i) (Numerics.vstep F.KS F.SL i (F.VL i) d F.l2 F.live) (F.VL i) d / 524288) (↑X / 140737488355328)
  obtain ⟨e, a, b⟩ : d = 2~47 * (X / 2~47 - PS i) ∧ PS i ≤ X / 2~47 ∧ X / 2~47 ≤ PS (i + 1) := by unfold ps; /-> ⊢ ↑d = 140737488355328 * (↑X / 140737488355328 - ↑(F.KS i / 65536) / 140737488355328) ∧ ↑(F.KS i / 65536) / 140737488355328 ≤ ↑X / 140737488355328 ∧ ↑X / 140737488355328 ≤ ↑(F.KS (i + 1) / 65536) / 140737488355328 -/ lin
  have u : U01 (X / 2~47 : ℝ) := λ[h]
  obtain ⟨_, p, q⟩ := o.vstep i (F.VL i) d
  --> w✝ : ℝ;  p : |w✝| ≤ 3
  --> q : ↑(Numerics.vstep F.KS F.SL i (F.VL i) d F.l2 F.live) = max (↑(F.VL i) + slp F i * ↑d / 68719476736 + w✝) 0
  generalize Numerics.vstep .. = v at *
  --> v : ℕ;  q : ↑v = max (↑(F.VL i) + slp F i * ↑d / 68719476736 + w✝) 0
  --> ⊢ Ev F 512 (Numerics.astep (F.AR i) v (F.VL i) d / 524288) (↑X / 140737488355328)
  have := o.astep (v := v) m e b (by cases max_eq_iff.1 q.symm <;> lin! [‹_ ∧ _›, p, o.bound u, o.mx_le, o.seg m a b, o.vl (i := i) ω, congr(slp F i * $e)]) (o.areas m)
  --> this : |2048 * ar F (↑X / 140737488355328) + 2305843009213693952 - ↑(Numerics.astep (F.AR i) v (F.VL i) d)| ≤ 3 * ↑(i + 1) + 65536 * (↑X / 140737488355328)
  unfold Ev; /-> ⊢ … / 524288 ≤ 8796093022208 ∧ (0 ≤ ↑X / 140737488355328 ∧ ↑X / 140737488355328 ≤ 1) ∧ |256 * (↑(Numerics.astep (F.AR i) v (F.VL i) d / 524288) - 4398046511104) - ar F (↑X / 140737488355328)| ≤ 512 -/ lin! [this, h, o.ar_le u, m, o.basic.2.2.2.1]
lemma Ok.move (e : Ev F ε v x) (i : U01 y) (h : |y - x| ≤ E) : Ev F (ε + F.sup / 2048 * E) v y :=
  ⟨e.1, i, λ[e.2.2, o.ar_lip e.2.1 i h, mm (show mx F ≤ F.sup / 2048 from λ[o.mx_le]) ((abs_nonneg _).trans h)]⟩

variable {RC : ℕ → ℕ} (R : ∀ i, RC i = record F.KS F.SL F.VL F.AR (i / 3) (i % 3) F.m F.l2) (C : F.co = 65536)
include R C in
lemma Ok.evq {EV : ℕ → ℕ} (h : Ev F (7488 + F.sup / 2~49) (EV k) (k / 2~63)) : Ev F (7488 + F.sup / 2~49) (evq RC EV (3 * i) k) (k / 2~63) := by
  body evq_eq; split_ifs with z; swap; /-> a low r : ℕ;  a_eq : a = RC (3 * i + 2);  low_eq : low = RC (3 * i);  r_eq : r = poly (k - low) (RC (3 * i + 1)) a;  z : ¬valid k low a = 1  ⊢ Ev F (7488 + ↑F.sup / 562949953421312) (EV k) (↑k / 9223372036854775808) -/ exact h
  --> a low r : ℕ;  a_eq : a = RC (3 * i + 2);  low_eq : low = RC (3 * i)
  --> r_eq : r = poly (k - low) (RC (3 * i + 1)) a;  z : valid k low a = 1
  --> ⊢ Ev F (7488 + ↑F.sup / 562949953421312) r (↑k / 9223372036854775808)
  replace z := (guard (valid_eq k low a) ω[z]).1
  --> z : low ≤ k ∧ (k - low) / 17179869184 < a % 2097152
  simp -implicitDefEqProofs only [R, record, Nat.mul_mod_right, Nat.mul_add_mod, Nat.mul_add_div three_pos, Nat.mul_div_right _ three_pos, Nat.reduceDiv, Nat.reduceMod, add_zero, reduceIte, Nat.reduceEqDiff] at a_eq low_eq r_eq
  --> low_eq : low = if F.m < i then 9223372036854775808 else F.KS i
  --> r_eq : r = poly (k - low) (if F.m < i then 9223372036854775808 else (F.VL i + 536870912) / 1073741824 * 4294967296 + (if i ≤ F.m ∧ 0 < 1 then (F.SL i - F.l2 * (F.KS (i + 1) / 1099511627776 + F.KS i / 1099511627776 + 1) / 16777216 - 4611615649683193856) / 32768 else 0) % 4294967296) a
  have m : i ≤ F.m := by by_contra; rw [if_pos ω[this]] at a_eq; /-> a_eq : a = 9223372036854775808;  this : ¬i ≤ F.m  ⊢ False -/ om [a_eq, z]
  obtain ⟨s, s_eq⟩ : ∃ s, (F.SL i - bent F i - 4611615649683193856) / 2~15 = s := ⟨_, rfl⟩
  have q := s_eq; rw [bent] at q
  --> q : (F.SL i - F.l2 * (F.KS (i + 1) / 1099511627776 + F.KS i / 1099511627776 + 1) / 16777216 - 4611615649683193856) / 32768 = s
  simp -implicitDefEqProofs only [m, m.not_gt, Nat.reduceLT, and_self, q, reduceIte] at a_eq low_eq r_eq
  --> a_eq : a = F.AR i / 524288 * 2097152 + if 0 < s ∧ s < 4294967296 then min ((F.KS (i + 1) - F.KS i) / 17179869184) 1572863 else 0
  --> low_eq : low = F.KS i
  --> r_eq : r = poly (k - low) ((F.VL i + 536870912) / 1073741824 * 4294967296 + s % 4294967296) a
  split_ifs at a_eq with g; swap; /-> g : ¬(0 < s ∧ s < 4294967296);  a_eq : a = F.AR i / 524288 * 2097152 + 0 -/ om [a_eq, z]
  --> g : 0 < s ∧ s < 4294967296
  --> a_eq : a = F.AR i / 524288 * 2097152 + min ((F.KS (i + 1) - F.KS i) / 17179869184) 1572863
  generalize W : _ + s % 2~32 = w at r_eq
  --> w : ℕ;  W : (F.VL i + 536870912) / 1073741824 * 4294967296 + s % 4294967296 = w
  --> r_eq : r = poly (k - low) w a
  obtain ⟨W, V⟩ : w % 2~32 = s ∧ w / 2~32 = (F.VL i + 2~29) / 2~30 := ω[W, g]
  obtain ⟨A, K⟩ : a / 2~21 = F.AR i / 2~19 ∧ k < F.KS (i + 1) ∧ k - low < 3 * 2~53 := ω[a_eq, z, low_eq]
  body r_eq, poly_eq; rw [W, V] at t_eq; rw [A]; rw [Nat.mod_eq_of_lt ω[K]] at d_eq
  --> d e t : ℕ;  d_eq : d = (k - low) / 16777216;  e_eq : e = 8796093022208 - 8 * d
  --> t_eq : t = ((F.VL i + 536870912) / 1073741824 + d * s / 268435456 + e) % 4294967296
  --> ⊢ Ev F (7488 + ↑F.sup / 562949953421312) ((F.AR i / 524288 + e + t * d / 268435456) % 8796093022208) (↑k / 9223372036854775808)
  have D : d ≤ 1610612736 ∧ e + 8 * d = 2~43 ∧ k ≤ F.KS i / 65536 * 65536 + d * 2~24 + 2~25 ∧ F.KS i / 65536 * 65536 + d * 2~24 ≤ k ∧ F.KS i / 65536 + d * 256 ≤ F.KS (i + 1) / 65536 := ω[d_eq, e_eq, K, z.1, low_eq]
  obtain ⟨x, E⟩ : ∃ x, d = 2~39 * (x - PS i) := ⟨PS i + d / 2~39, by ring⟩
  have X : PS i ≤ x ∧ x ≤ PS (i + 1) ∧ |k / 2~63 - x| ≤ 1 / 2~38 := by unfold ps at E ⊢; /-> E : ↑d = 549755813888 * (x - ↑(F.KS i / 65536) / 140737488355328)  ⊢ ↑(F.KS i / 65536) / 140737488355328 ≤ x ∧ x ≤ ↑(F.KS (i + 1) / 65536) / 140737488355328 ∧ … -/ lin! [D, E]
  clear * - X E D t_eq s_eq g m o h C
  have S : |slp F i - 2~31 * (s - 2~31)| ≤ 2~30 := by
    rw [slp, C]; /-> ⊢ |(↑(F.SL i) - 4611686018427387904 - ↑(bent F i)) * ↑65536 - 2147483648 * (↑s - 2147483648)| ≤ 1073741824 -/ lin! [show 2~15 * s + 2~62 + bent F i ≤ F.SL i + 2~46 + 2~14 from ω[s_eq, g], s_eq]
  have d1 := (ab (nn d)).trans (cle D.1)
  --> d1 : |↑d| ≤ ↑1610612736
  have M := o.seg (x := (PS i + x) / 2) m λ[X] λ[X]
  --> M : phi F ((ps (F.KS i) + x) / 2) = phi F (ps (F.KS i)) + slp F i * ((ps (F.KS i) + x) / 2 - ps (F.KS i))
  have B := o.bound (x := (PS i + x) / 2) λ[X, o.unit i, o.unit (i + 1)]
  --> B : |phi F ((ps (F.KS i) + x) / 2)| ≤ mx F
  generalize T : _ + e = n at t_eq
  --> n : ℕ;  T : (F.VL i + 536870912) / 1073741824 + d * s / 268435456 + e = n;  t_eq : t = n % 4294967296
  replace T : |(n - 2~43 - 2~31) * 2~19 - phi F ((PS i + x) / 2)| ≤ 4.501 * 2~19 := λ[T, M, D.2.1, amul S d1, o.vl (i := i) ω[m], congr(slp F i * $E)]
  have N : t + 2~43 = n := ω[t_eq, show 2~43 ≤ n ∧ n < 2~43 + 2~32 from λ[T, B, o.mx_le]]
  generalize V : _ + t * d / 2~28 = v
  --> v : ℕ;  V : F.AR i / 524288 + e + t * d / 268435456 = v
  --> ⊢ Ev F (7488 + ↑F.sup / 562949953421312) (v % 8796093022208) (↑k / 9223372036854775808)
  replace V : |256 * (v - 2~43 - 2~42) - ar F (k / 2~63)| ≤ 7488 + mx F / 2~38 := λ[V, D.2.1, amul T d1, congr($N * d), congr($M * $E), congr(phi F (PS i) * $E), o.ar_seg m X.1 X.2.1, o.areas m, m, o.basic.2.2.2.1, o.unit i,
    o.ar_lip λ[X, o.unit i, o.unit (i + 1)] h.2.1 X.2.2]
  have : v % 2~43 + 2~43 = v := ω[show 2~43 ≤ v ∧ v < 2~44 from λ[V, o.ar_le h.2.1, o.mx_le]]
  exact ⟨ω[], h.2.1, λ[V, this, o.mx_le]⟩
omit o
lemma four_def {BK E EV SLOW} (e : ∀ y, E y = evq RC EV (hrecord RC (hbucket BK y) y) y) (h : SLOW i j k n v = slowfour E i j k n v) : four RC BK SLOW i j k n v = slowfour E i j k n v := by
  simp -implicitDefEqProofs only [four_eq, h, ite_eq_right_iff]
  have V {a b c : ℕ} : valid a b c ≤ 1 := by unfold valid; /-> ⊢ (if b ≤ a ∧ (a - b) / 17179869184 < c % 2097152 then 1 else 0) ≤ 1 -/ split <;> decide
  have {a b c d : ℕ} (_ : 0 + a + b + c + d = 4) (_ : a ≤ 1 ∧ b ≤ 1 ∧ c ≤ 1 ∧ d ≤ 1) : a = 1 ∧ b = 1 ∧ c = 1 ∧ d = 1 := ω
  intro c; simp -implicitDefEqProofs only [slowfour_eq, e, evq_eq, this c ⟨V, V, V, V⟩, reduceIte, add_assoc, Nat.add_sub_cancel_left]
lemma whole_spec {FOUR E} (q : ∀ k < 2~63, Ev F ε (E k) ((k : ℕ) / 2~63)) (e : ∀ s f0 f1 x w, FOUR s f0 f1 x w = slowfour E s f0 f1 x w) (c x w : ℕ) (h : x + w < 2~47) : ∃ E : ℕ → ℕ,
    (∀ k, Ev F ε (E k) ((x * 65536 + w * ups k : ℕ) / 2~63)) ∧ whole FOUR c x w = ∑ i ∈ range 31, kink (sig (32 * c + i)) (sig (32 * c + i + 1)) (E (32 * c + i + 1)) := by
  refine ⟨fun k => E (x * 65536 + w * ups k), fun k => q _ λ[h, Nat.mul_le_mul_left w (show ups k ≤ 65536 from ω[ups_eq k])], ?_⟩
  --> ⊢ whole FOUR c x w = ∑ i ∈ range 31, kink (sig (32 * c + i)) (sig (32 * c + i + 1)) ((fun k => E (x * 65536 + w * ups k)) (32 * c + i + 1))
  have (i : ℕ) : field (32 * c + i) = if i % 2 = 0 then KW (16 * c + i / 2) % 2~32 else KW (16 * c + i / 2) / 2~32 := by
    rw [field, show (32 * c + i) / 2 = 16 * c + i / 2 from ω[], show (32 * c + i) % 2 = i % 2 from ω[]]
  have k (s a : ℕ) : kink s s a = 2~59 := ω[kink_eq s s a]
  simp -implicitDefEqProofs only [Numerics.whole, e, slowfour, k, sum_range_succ, sum_range_zero, sig, ups, add_assoc, this, Nat.reduceAdd, Nat.reduceDiv, Nat.reduceMod, Nat.reduceEqDiff, reduceIte, Nat.add_sub_cancel_left, zero_add]
lemma portion_spec {FOUR E} (q : ∀ k < 2~63, Ev F ε (E k) ((k : ℕ) / 2~63)) (e : ∀ s f0 f1 x w, FOUR s f0 f1 x w = slowfour E s f0 f1 x w) : Part F ε (portion FOUR) := fun k n x v h M => by
  --> ⊢ ∃ E, (∀ i < n, ∃ m t, (0 ≤ m ∧ m ≤ 1) ∧ Ev F ε (E i) t ∧ ↑(ups (k + i + 1)) = ↑(ups (k + 1)) + m * (↑(ups (k + n)) - ↑(ups (k + 1))) ∧ |t - (↑x + m * ↑v) / 140737488355328| ≤ 1 / 140737488355328) ∧ portion FOUR k n x v = ∑ i ∈ range n, kink (sig (k + i)) (sig (k + i + 1)) (E i)
  body portion_eq
  --> u d m w : ℕ;  u_eq : u = ups (k + 1);  d_eq : d = ups (k + n) - u;  m_eq : m = 65535 / d
  --> w_eq : w = v * 65536 / (d * m)
  --> ⊢ ∃ E, … ∧ ∑ i ∈ range ((n + 3) / 4), quartet FOUR (k + 4 * i) (k + n) u m x w = …
  let E' (i : ℕ) := E (x * 65536 + w * ((ups (k + i + 1) - u) * m % 65536))
  refine ⟨E', fun i l => ?_, ?_⟩
  --> i : ℕ;  l : i < n  ⊢ ∃ m t, (0 ≤ m ∧ m ≤ 1) ∧ Ev F ε (E' i) t ∧ …
  · obtain ⟨a, A⟩ := Nat.exists_eq_add_of_le (M i l).1
    --> a : ℕ;  A : ups (k + i + 1) = ups (k + 1) + a
    have D : a ≤ d ∧ d ≤ 65535 ∧ ups (k + n) = u + d := ω[A, M i l, u_eq, d_eq, ups_eq (k + n)]
    have b : d * m ≤ 65535 := m_eq ▸ Nat.mul_div_le ..
    have c := Nat.mul_le_mul_right m D.1
    --> c : a * m ≤ d * m
    have W := w_eq ▸ (v * 65536).div_add_mod (d * m)
    --> W : d * m * w + v * 65536 % (d * m) = v * 65536
    unfold E'; rw [A, D.2.2, ← u_eq, Nat.add_sub_cancel_left, Nat.mod_eq_of_lt ω[b, c]]
    --> ⊢ ∃ m_1 t, (0 ≤ m_1 ∧ m_1 ≤ 1) ∧ Ev F ε (E (x * 65536 + w * (a * m))) t ∧ ↑(u + a) = ↑u + m_1 * (↑(u + d) - ↑u) ∧ |t - (↑x + m_1 * ↑v) / 140737488355328| ≤ 1 / 140737488355328
    have I : U01 (a / d : ℝ) := ⟨by positivity, div_le_one_of_le₀ (cle D.1) (nn _)⟩
    refine ⟨_, _, I, q _ λ[h, W, Nat.mul_le_mul_left w c], ?_⟩
    --> ⊢ ↑(u + a) = ↑u + ↑a / ↑d * (↑(u + d) - ↑u) ∧ |↑(x * 65536 + w * (a * m)) / 9223372036854775808 - (↑x + ↑a / ↑d * ↑v) / 140737488355328| ≤ 1 / 140737488355328
    obtain z | z := d.eq_zero_or_pos; simp [show a = 0 from ω[z, D]]; /-> z : d = 0  ⊢ |↑x * 65536 / 9223372036854775808 - ↑x / 140737488355328| ≤ 140737488355328⁻¹ -/ lin! []
    --> z : d > 0
    have T := div_mul_cancel₀ (a : ℝ) (b := (d : ℝ)) (by positivity)
    --> T : ↑a / ↑d * ↑d = ↑a
    have r := (Nat.mod_lt (v * 65536) (Nat.mul_pos z (m_eq ▸ Nat.div_pos D.2.1 z))).le.trans b
    --> r : v * 65536 % (d * m) ≤ 65535
    generalize (a / d : ℝ) = t, v * 65536 % (d * m) = s at *
    --> t : ℝ;  s : ℕ;  W : d * m * w + s = v * 65536;  I : 0 ≤ t ∧ t ≤ 1;  T : t * ↑d = ↑a;  r : s ≤ 65535
    --> ⊢ ↑(u + a) = ↑u + t * (↑(u + d) - ↑u) ∧ |… - (↑x + t * ↑v) / 140737488355328| ≤ 1 / 140737488355328
    lin! [T, congr($T * m * w), congr(t * ($W : ℕ)), mm I.1 (cle r), mm I.1 (nn s), I]
  --> ⊢ … = ∑ i ∈ range n, kink (sig (k + i)) (sig (k + i + 1)) (E' i)
  rw [sum_range_induction _ (fun j => ∑ i ∈ range (min (4 * j) n), kink (sig (k + i)) (sig (k + i + 1)) (E' i)) (by simp) _ fun j l => ?_, min_eq_right ω[]]
  --> j : ℕ;  l : j < (n + 3) / 4
  --> ⊢ ∑ i ∈ range (min (4 * (j + 1)) n), … = ∑ i ∈ range (min (4 * j) n), kink (sig (k + i)) (sig (k + i + 1)) (E' i) + quartet FOUR (k + 4 * j) (k + n) u m x w
  have S (k : ℕ) : stretch k u m < 2~32 ∧ stretch k u m / 65536 % 65536 = sig k ∧ stretch k u m % 65536 = (ups k - u) * m % 65536 := by simp only [stretch, sig, ups]; /-> ⊢ field k / 65536 % 65536 * 65536 + (field k % 65536 - u) * m % 65536 < 4294967296 ∧ (field k / 65536 % 65536 * 65536 + (field k % 65536 - u) * m % 65536) / 65536 % 65536 = field k / 65536 % 65536 ∧ (field k / 65536 % 65536 * 65536 + (field k % 65536 - u) * m % 65536) % 65536 = (field k % 65536 - u) * m % 65536 -/ om []
  have P (k b : ℕ) : (stretch k u m + b * 2~32) % 2~32 = stretch k u m ∧ (stretch k u m + b * 2~32) / 2~32 = b := ω[(S k).1]
  have K (s a : ℕ) : kink s s a = 2~59 := ω[kink_eq s s a]
  obtain ⟨r, rfl⟩ := Nat.exists_eq_add_of_lt (show 4 * j < n from ω[l])
  --> r : ℕ
  --> M : ∀ i < 4 * j + r + 1, ups (k + 1) ≤ ups (k + i + 1) ∧ ups (k + i + 1) ≤ ups (k + (4 * j + r + 1))
  --> d_eq : d = ups (k + (4 * j + r + 1)) - u;  l : j < (4 * j + r + 1 + 3) / 4
  --> ⊢ ∑ i ∈ range (min (4 * (j + 1)) (4 * j + r + 1)), … = ∑ i ∈ range (min (4 * j) (4 * j + r + 1)), … + quartet FOUR (k + 4 * j) (k + (4 * j + r + 1)) u m x w
  simp -implicitDefEqProofs only [quartet_eq, e, slowfour_eq, P, S, ← sig_eq, mul_add_one 4, add_assoc, Nat.add_min_add_left, Nat.add_sub_add_left, Nat.min_add_right_self]
  obtain _ | _ | _ | r := r <;> simp -implicitDefEqProofs [sum_range_succ, E', K, add_assoc] <;> om []
end Ly

end
end

section -- Ly.Resid

/-! Bounds on the residual of the distribution function. -/
noncomputable section
namespace Ly
open Finset Numerics
variable {x p q : ℝ} {w tb lip : ℕ} {F : Frame} [Fact Facts]

lemma Ok.near (o : Ok F) : ∃ (k : ℤ) (d : ℝ → ℝ), Lip d ∧ (∀ t, res F.tb (F.a + 2 * F.h * t) = phi F t + d t + k * (2~17 * F.tb)) ∧
    (∀ p, U01 p → |d p| ≤ F.err ∧ |d p| ≤ F.sup * F.rel1 / 2~70) ∧ ∀ p q, 0 ≤ p → p ≤ q → q ≤ 1 → |d p| + tv d p q ≤ F.err ∧ tv (res F.tb) (F.a + 2 * F.h * p) (F.a + 2 * F.h * q) ≤ tv (phi F) p q + tv d p q := by
  obtain ⟨k, h⟩ := o.close
  --> k : ℤ
  --> h : ∀ (d : ℝ → ℝ), (∀ (t : ℝ), d t = res F.tb (↑F.a + 2 * ↑F.h * t) - ↑k * (131072 * ↑F.tb) - phi F t) → |d 0| + tv d 0 1 ≤ ↑F.err ∧ Osc d (↑F.err - |d 0| - ∑ f ∈ range 5, |wt f| * ↑(F.spare f))
  obtain ⟨d, l, e⟩ : ∃ d, Lip d ∧ ∀ t, d t = res F.tb (F.a + 2 * F.h * t) - k * (2~17 * F.tb) - phi F t := ⟨_, by fun_prop, fun _ => rfl⟩
  have (p q : ℝ) (a : 0 ≤ p) (b : q ≤ 1) : |d p| + tv d p q ≤ F.err := λ[h d e, l.le_tv a, l.tv_mono (le_refl 0) b, tv_adds d 0 p q]
  refine ⟨k, d, l, fun t => λ[e t], fun p i => ⟨by simpa [tv] using this p p i.1 i.2, ?_⟩, fun p q a r b => ⟨this p q a b, ?_⟩⟩
  --> p : ℝ;  i : 0 ≤ p ∧ p ≤ 1  ⊢ |d p| ≤ ↑F.sup * ↑F.rel1 / 1180591620717411303424
  · have h := (h d e).2 p i
    --> h : |d p - d 0| ≤ ↑F.err - |d 0| - ∑ f ∈ range 5, |wt f| * ↑(F.spare f)
    simp only [sum_range_succ, sum_range_zero, wt, Nat.reduceEqDiff, reduceIte, abs_one, abs_neg, Nat.abs_ofNat] at h
    --> h : |d p - d 0| ≤ ↑F.err - |d 0| - (0 + 4 * ↑(F.spare 0) + 1 * ↑(F.spare 1) + 1 * ↑(F.spare 2) + 1 * ↑(F.spare 3) + 1 * ↑(F.spare 4))
    rw [F.rel1_eq, if_neg o.ne, muldiv_def]; generalize q : F.err - _ = t
    --> t : ℕ;  q : F.err - (F.spare 1 + F.spare 2 + F.spare 3 + F.spare 4 + 4 * F.spare 0) = t
    --> ⊢ |d p| ≤ ↑F.sup * ↑(t * 1073741824 / (F.sup / 1099511627776) + 1) / 1180591620717411303424
    lin! [h, q, div_div_ge (t * 2~30) (show 0 < F.sup / 2~40 from λ[o.mx_le])]
  --> p q : ℝ;  a : 0 ≤ p;  r : p ≤ q;  b : q ≤ 1
  --> ⊢ tv (res F.tb) (↑F.a + 2 * ↑F.h * p) (↑F.a + 2 * ↑F.h * q) ≤ tv (phi F) p q + tv d p q
  obtain z | z := F.h.eq_zero_or_pos
  --> z : F.h = 0
  · simp [z, tv.eq_1 (res _)]; /-> ⊢ 0 ≤ tv (phi F) p q + tv d p q -/ lin! [l.le_tv r, (@lip_phi F).le_tv r]
  --> z : F.h > 0
  let t (x : ℝ) := (x - F.a) / (2 * F.h)
  refine (tv_le (fun x y => tv (phi F) (t x) (t y) + tv d (t x) (t y)) (by gcongr) fun x y _ r _ => ?_).trans (by simp [t, z.ne'])
  --> x y : ℝ;  x✝¹ : ↑F.a + 2 * ↑F.h * p ≤ x;  r : x ≤ y;  x✝ : y ≤ ↑F.a + 2 * ↑F.h * q
  --> ⊢ |res F.tb y - res F.tb x| ≤ tv (phi F) (t x) (t y) + tv d (t x) (t y)
  have r : t x ≤ t y := by unfold t; /-> ⊢ (x - ↑F.a) / (2 * ↑F.h) ≤ (y - ↑F.a) / (2 * ↑F.h) -/ gcongr
  have (x : ℝ) := (show F.a + 2 * F.h * t x = x by unfold t; field_simp; ring) ▸ e (t x)
  --> this : ∀ (x : ℝ), d (t x) = res F.tb x - ↑k * (131072 * ↑F.tb) - phi F (t x)
  lin! [this x, this y, l.le_tv r, (@lip_phi F).le_tv r]
lemma Ok.res_le (o : Ok F) (a : F.a ≤ x) (b : x ≤ F.a + 2 * F.h) : ∃ k : ℤ, |res F.tb x - k * (2~17 * F.tb)| ≤ F.sup / 2048 := by
  obtain ⟨t, i, rfl⟩ := intermediate_value_Icc (f := fun t : ℝ => F.a + 2 * F.h * t) zero_le_one (by fun_prop) (a := 0) (show x ∈ _ by simp [a, b])
  --> t : ℝ;  i : t ∈ Set.Icc 0 1;  a : ↑F.a ≤ (fun t => ↑F.a + 2 * ↑F.h * t) t
  --> b : (fun t => ↑F.a + 2 * ↑F.h * t) t ≤ ↑F.a + 2 * ↑F.h
  --> ⊢ ∃ k, |res F.tb ((fun t => ↑F.a + 2 * ↑F.h * t) t) - ↑k * (131072 * ↑F.tb)| ≤ ↑F.sup / 2048
  obtain ⟨k, d, -, e, h, -⟩ := o.near
  --> k : ℤ;  d : ℝ → ℝ
  --> e : ∀ (t : ℝ), res F.tb (↑F.a + 2 * ↑F.h * t) = phi F t + d t + ↑k * (131072 * ↑F.tb)
  --> h : ∀ (p : ℝ), 0 ≤ p ∧ p ≤ 1 → |d p| ≤ ↑F.err ∧ |d p| ≤ ↑F.sup * ↑F.rel1 / 1180591620717411303424
  exact ⟨k, λ[e t, h t i, o.bound i, o.mx_le]⟩
lemma pack8_spec (t : ℕ → ℕ) (e : w = pack8 (t 0) (t 1) (t 2) (t 3) (t 4) (t 5) (t 6) (t 7) lip) (p : 0 < w) (i : ℕ) (h : i < 8) : t i ≤ byte w i ∧ min lip 2~58 ≤ rad w := by
  obtain ⟨a, b⟩ := guard (e.trans (pack8_eq ..))
  rw [← b] at a; /-> a : min lip 288230376151711744 ≤ rad w ∧ t 0 ≤ byte w 0 ∧ t 1 ≤ byte w 1 ∧ t 2 ≤ byte w 2 ∧ t 3 ≤ byte w 3 ∧ t 4 ≤ byte w 4 ∧ t 5 ≤ byte w 5 ∧ t 6 ≤ byte w 6 ∧ t 7 ≤ byte w 7 -/ interval_cases i <;> om [a]
noncomputable def Stp (a b : ℝ) (r : ℕ) : Prop := r < 2~58 → ∀ x y, a ≤ x → x ≤ y → y ≤ b → tv (res 2~62) x y ≤ r * (y - x + 2~18) / 2~15
lemma Stp.join {a b c d : ℝ} {u v : ℕ} (A : Stp a b u) (B : Stp c d v) (L : min (u + v) 2~58 ≤ w) (e : b = c ∧ d = p) : Stp a p w := fun r x y i l j => by
  --> ⊢ tv (res 4611686018427387904) x y ≤ ↑w * (y - x + 262144) / 32768
  obtain ⟨rfl, rfl⟩ := e
  --> B : Stp b d v;  j : y ≤ d
  have L := (min_le_iff.1 L).resolve_right ω[r]
  --> L : u + v ≤ w
  have A := A ω[L, r]; have B := B ω[L, r]; have := sub_nonneg.2 l
  --> A : ∀ (x y : ℝ), a ≤ x → x ≤ y → y ≤ b → tv (res 4611686018427387904) x y ≤ ↑u * (y - x + 262144) / 32768
  --> B : ∀ (x y : ℝ), b ≤ x → x ≤ y → y ≤ d → tv (res 4611686018427387904) x y ≤ ↑v * (y - x + 262144) / 32768
  --> this : 0 ≤ y - x
  grw [← L]
  --> ⊢ tv (res 4611686018427387904) x y ≤ ↑(u + v) * (y - x + 262144) / 32768
  obtain s | s := le_total y b; /-> s : y ≤ b -/ lin! [A x y i l s, mm l (nn v)]
  --> s : b ≤ y
  obtain t | t := le_total b x; /-> t : b ≤ x -/ lin! [B x y t l j, mm l (nn u)]
  --> t : x ≤ b
  lin! [A x _ i t le_rfl, B _ y le_rfl s j, tv_adds (res 2~62) x b y, mm s (nn u), mm t (nn v)]
noncomputable def Res (a h : ℝ) (w : ℕ) : Prop := (∀ x, a ≤ x → x ≤ a + 2 * h → ∃ k : ℤ, |res 2~62 x - k * 2~79| ≤ SUPR / 2048) ∧
  (∀ i : ℕ, i < 8 → tv (res 2~62) (a + h * i / 4) (a + h * (i + 1) / 4) ≤ 2~17 * byte w i) ∧
  Stp a (a + 2 * h) (rad w)
lemma probe_res {a h prec : ℕ} (e : w = probe 0 0 0 0 0 4 a h 0 0 1 prec) (l : a + 2 * h ≤ 2~62) (p : 0 < w) : Res a h w := by
  obtain ⟨c, -, -, -, -, -, k, rfl, rfl, -, -, -, -, q⟩ := e ▸ probe_eq ..
  --> c : probeC;  k : c.kind = 4;  e : w = probe 0 0 0 0 0 4 c.a c.h 0 0 1 prec
  --> l : c.a + 2 * c.h ≤ 4611686018427387904;  q : w = c.out  ⊢ Res (↑c.a) (↑c.h) w
  obtain ⟨s, e⟩ := guard (q.trans (c.out_eq.trans (if_pos k)))
  --> s : c.sup ≤ 575642118115033088
  --> e : w = pack8 (c.eighth 0) (c.eighth 1) (c.eighth 2) (c.eighth 3) (c.eighth 4) (c.eighth 5) (c.eighth 6) (c.eighth 7) (if 0 < c.h / c.co / 16384 then c.MY (c.m / 8) / (c.h / c.co / 16384) + c.err / 8 + 1 else 288230376151711744)
  have z := c.tb_eq.trans (if_pos k)
  --> z : c.tb = 4611686018427387904
  have o : Ok c.toFrame := ⟨.inr z, l, ω⟩
  refine ⟨fun x a b => (o.res_le a b).imp fun k h => by rw [z] at h; lin! [h, s], fun i h => ?_, fun r x y a l b => ?_⟩ <;> obtain ⟨-, d, -, -, -, n⟩ := o.near
  on_goal 2 =>
    --> r : rad w < 288230376151711744;  x y : ℝ;  a : ↑c.a ≤ x;  l : x ≤ y;  b : y ≤ ↑c.a + 2 * ↑c.h
    --> d : ℝ → ℝ
    --> n : ∀ (p q : ℝ), 0 ≤ p → p ≤ q → q ≤ 1 → |d p| + tv d p q ≤ ↑c.err ∧ tv (res c.tb) (↑c.a + 2 * ↑c.h * p) (↑c.a + 2 * ↑c.h * q) ≤ tv (phi c.toFrame) p q + tv d p q
    --> ⊢ tv (res 4611686018427387904) x y ≤ ↑(rad w) * (y - x + 262144) / 32768
    have L := (pack8_spec _ e p 0 ω[]).2
    --> L : min (if 0 < c.h / c.co / 16384 then c.MY (c.m / 8) / (c.h / c.co / 16384) + c.err / 8 + 1 else 288230376151711744) 288230376151711744 ≤ rad w
    generalize q : c.h / c.co / 16384 = t at L
    --> t : ℕ;  q : c.h / c.co / 16384 = t
    --> L : min (if 0 < t then c.MY (c.m / 8) / t + c.err / 8 + 1 else 288230376151711744) 288230376151711744 ≤ rad w
    split_ifs at L with t0; swap; /-> t0 : ¬0 < t;  L : min 288230376151711744 288230376151711744 ≤ rad w -/ om [L, r]
    --> t0 : 0 < t;  L : min (c.MY (c.m / 8) / t + c.err / 8 + 1) 288230376151711744 ≤ rad w
    replace q : t * 16384 * c.co ≤ c.h := Nat.mul_le_of_le_div _ _ _ ω[q]
    have h0 : (0 : ℝ) < c.h := λ[q, Nat.mul_pos t0 (show 0 < c.co from ω[c.co_eq])]
    have (x : ℝ) : ∃ p, x = c.a + 2 * c.h * p := ⟨(x - c.a) / (2 * c.h), by field_simp; /-> a : ↑c.a ≤ x✝;  l : x✝ ≤ y  ⊢ x = ↑c.a + (x - ↑c.a) -/ ring⟩
    obtain ⟨x, rfl⟩ := this x; obtain ⟨y, rfl⟩ := this y
    --> a : ↑c.a ≤ ↑c.a + 2 * ↑c.h * x;  b : ↑c.a + 2 * ↑c.h * y ≤ ↑c.a + 2 * ↑c.h
    --> l : ↑c.a + 2 * ↑c.h * x ≤ ↑c.a + 2 * ↑c.h * y
    --> ⊢ tv (res 4611686018427387904) (↑c.a + 2 * ↑c.h * x) (↑c.a + 2 * ↑c.h * y) ≤ ↑(rad w) * (↑c.a + 2 * ↑c.h * y - (↑c.a + 2 * ↑c.h * x) + 262144) / 32768
    replace l : x ≤ y := by simpa [h0] using l
    have S := (o.steep (E := c.MY (c.m / 8) * c.co) fun i h => amul (by simp [bent, c.l2_eq, z]; lin! [peak_spec c.MY_eq h]) (ab (nn _))).tv l
    --> S : tv (phi c.toFrame) x y ≤ ↑(c.MY (c.m / 8)) * ↑c.co * (y - x)
    have M : c.MY (c.m / 8) ≤ rad w * t := ((Nat.div_lt_iff_lt_mul t0).1 ω[L, r]).le
    have n := z ▸ n x y (by simpa [h0] using a) l (by simpa [h0] using b)
    --> n : |d x| + tv d x y ≤ ↑c.err ∧ tv (res 4611686018427387904) (↑c.a + 2 * ↑c.h * x) (↑c.a + 2 * ↑c.h * y) ≤ tv (phi c.toFrame) x y + tv d x y
    lin! [n, S, mm l (cle (Nat.mul_le_mul_right c.co M)), mm l (cle (Nat.mul_le_mul_right (rad w) q)), (min_le_iff.1 L).resolve_right ω[r]]
  --> i : ℕ;  h : i < 8;  d : ℝ → ℝ
  --> n : ∀ (p q : ℝ), 0 ≤ p → p ≤ q → q ≤ 1 → |d p| + tv d p q ≤ ↑c.err ∧ tv (res c.tb) (↑c.a + 2 * ↑c.h * p) (↑c.a + 2 * ↑c.h * q) ≤ tv (phi c.toFrame) p q + tv d p q
  --> ⊢ tv (res 4611686018427387904) (↑c.a + ↑c.h * ↑i / 4) (↑c.a + ↑c.h * (↑i + 1) / 4) ≤ 131072 * ↑(byte w i)
  obtain ⟨u, v⟩ := n ((i * 2~44 : ℕ) / 2~47) (((i + 1) * 2~44 : ℕ) / 2~47) λ[] λ[] λ[h]
  --> u : |d (↑(i * 17592186044416) / 140737488355328)| + tv d (↑(i * 17592186044416) / 140737488355328) (↑((i + 1) * 17592186044416) / 140737488355328) ≤ ↑c.err
  --> v : tv (res c.tb) (↑c.a + 2 * ↑c.h * (↑(i * 17592186044416) / 140737488355328)) (↑c.a + 2 * ↑c.h * (↑((i + 1) * 17592186044416) / 140737488355328)) ≤ tv (phi c.toFrame) (↑(i * 17592186044416) / 140737488355328) (↑((i + 1) * 17592186044416) / 140737488355328) + tv d (↑(i * 17592186044416) / 140737488355328) (↑((i + 1) * 17592186044416) / 140737488355328)
  refine le_of_eq_of_le (by rw [z]; push_cast; ring_nf) (v.trans ?_)
  --> ⊢ tv (phi c.toFrame) (↑(i * 17592186044416) / 140737488355328) (↑((i + 1) * 17592186044416) / 140737488355328) + tv d (↑(i * 17592186044416) / 140737488355328) (↑((i + 1) * 17592186044416) / 140737488355328) ≤ 131072 * ↑(byte w i)
  lin! [u, (pack8_spec _ e p i h).1, c.eighth_eq i, (o.cell (X := i * 2~44) (n := (i + 1) * 2~44) ω ω).1]
lemma resid_spec (n a : ℕ) (l : a + 2 * 2 ^ n ≤ 2~62) (p : 0 < resid n a) : Res a (2 ^ n) (resid n a) := by
  induction n using Nat.strong_induction_on generalizing a with | _ n I =>
  --> I : ∀ m < n, ∀ (a : ℕ), a + 2 * 2 ^ m ≤ 4611686018427387904 → 0 < resid m a → Res (↑a) (2 ^ m) (resid m a)
  expand resid_eq n a
  --> w : ℕ;  w_eq : w = probe 0 0 0 0 0 4 a (2 ^ n) 0 0 1 (ge 39 n)
  --> E : resid n a = if n = 0 ∨ 0 < w then w else join (resid (n - 1) a) (resid (n - 1) (a + 2 ^ n))
  split_ifs at E with c
  --> c : n = 0 ∨ 0 < w;  E : resid n a = w
  · simpa using probe_res (E.trans w_eq) l p
  --> c : ¬(n = 0 ∨ 0 < w);  E : resid n a = join (resid (n - 1) a) (resid (n - 1) (a + 2 ^ n))
  obtain _ | n := n; /-> I : ∀ m < 0, ∀ (a : ℕ), a + 2 * 2 ^ m ≤ 4611686018427387904 → 0 < resid m a → Res (↑a) (2 ^ m) (resid m a);  l : a + 2 * 2 ^ 0 ≤ 4611686018427387904;  p : 0 < resid 0 a;  w_eq : w = probe 0 0 0 0 0 4 a (2 ^ 0) 0 0 1 (ge 39 0);  c : ¬(0 = 0 ∨ 0 < w);  E : resid 0 a = join (resid (0 - 1) a) (resid (0 - 1) (a + 2 ^ 0))  ⊢ Res (↑a) (2 ^ 0) (resid 0 a) -/ omega
  --> I : ∀ m < n + 1, ∀ (a : ℕ), a + 2 * 2 ^ m ≤ 4611686018427387904 → 0 < resid m a → Res (↑a) (2 ^ m) (resid m a)
  --> l : a + 2 * 2 ^ (n + 1) ≤ 4611686018427387904;  p : 0 < resid (n + 1) a
  --> w_eq : w = probe 0 0 0 0 0 4 a (2 ^ (n + 1)) 0 0 1 (ge 39 (n + 1));  c : ¬(n + 1 = 0 ∨ 0 < w)
  --> E : resid (n + 1) a = join (resid (n + 1 - 1) a) (resid (n + 1 - 1) (a + 2 ^ (n + 1)))
  --> ⊢ Res (↑a) (2 ^ (n + 1)) (resid (n + 1) a)
  rw [join_eq, ← ite_not, Nat.add_sub_cancel] at E
  obtain ⟨g, e⟩ := guard E
  --> g : ¬(resid n a = 0 ∨ resid n (a + 2 ^ (n + 1)) = 0)
  have A := I n ω a ω ω; have B := I n ω (a + 2 ^ (n + 1)) ω ω
  --> A : Res (↑a) (2 ^ n) (resid n a);  B : Res (↑(a + 2 ^ (n + 1))) (2 ^ n) (resid n (a + 2 ^ (n + 1)))
  clear I E w_eq; generalize resid n a = u, resid n (a + _) = v at *
  --> u v : ℕ;  g : ¬(u = 0 ∨ v = 0)
  --> e : resid (n + 1) a = pack8 (byte u 0 + byte u 1 + 68719476736) (byte u 2 + byte u 3 + 68719476736) (byte u 4 + byte u 5 + 68719476736) (byte u 6 + byte u 7 + 68719476736) (byte v 0 + byte v 1 + 68719476736) (byte v 2 + byte v 3 + 68719476736) (byte v 4 + byte v 5 + 68719476736) (byte v 6 + byte v 7 + 68719476736) (rad u + rad v)
  --> A : Res (↑a) (2 ^ n) u;  B : Res (↑(a + 2 ^ (n + 1))) (2 ^ n) v
  push_cast at B; rw [pow_succ] at B ⊢; generalize (2 : ℝ) ^ n = h at *
  --> h : ℝ;  A : Res (↑a) h u;  B : Res (↑a + h * 2) h v  ⊢ Res (↑a) (h * 2) (resid (n + 1) a)
  refine ⟨fun x p q => (le_total ..).elim (A.1 x p) fun _ => B.1 x λ' λ', fun i r => ?_, ?_⟩
  --> i : ℕ;  r : i < 8
  --> ⊢ tv (res 4611686018427387904) (↑a + h * 2 * ↑i / 4) (↑a + h * 2 * (↑i + 1) / 4) ≤ 131072 * ↑(byte (resid (n + 1) a) i)
  all_goals have L := pack8_spec (lip := rad u + rad v) (fun i => (if i < 4 then byte u (2 * i) + byte u (2 * i + 1) else byte v (2 * (i - 4)) + byte v (2 * (i - 4) + 1)) + 2~36) (by simpa using e) p
  on_goal 2 => exact A.2.2.join B.2.2 (L 0 ω[]).2 λ[]
  --> L : ∀ i < 8, (if i < 4 then byte u (2 * i) + byte u (2 * i + 1) else byte v (2 * (i - 4)) + byte v (2 * (i - 4) + 1)) + 68719476736 ≤ byte (resid (n + 1) a) i ∧ min (rad u + rad v) 288230376151711744 ≤ rad (resid (n + 1) a)
  grw [← (L i r).1]
  --> ⊢ … ≤ 131072 * ↑((if i < 4 then byte u (2 * i) + byte u (2 * i + 1) else byte v (2 * (i - 4)) + byte v (2 * (i - 4) + 1)) + 68719476736)
  have {a w} (R : Res a h w) (j : ℕ) (l : j < 4) : tv (res 2~62) (a + h * (2 * j) / 4) (a + h * (2 * j + 1 + 1) / 4) ≤ 2~17 * (byte w (2 * j) + byte w (2 * j + 1) + 2~36 : ℕ) := by
    unfold Res tv at *; lin! [R.2.1 (2 * j) ω[l], R.2.1 (2 * j + 1) ω[l]]
  split_ifs
  --> h✝ : i < 4  ⊢ … ≤ 131072 * ↑(byte u (2 * i) + byte u (2 * i + 1) + 68719476736)
  exacts [le_of_eq_of_le (by ring_nf) (this A i ω), le_of_eq_of_le (by rw [Nat.cast_sub ω]; ring_nf) (this B (i - 4) ω)]

lemma res_per (o : Half tb) : (res tb).Periodic 2~62 := fun x => by
  --> ⊢ res tb (x + 4611686018427387904) = res tb x
  have (x : ℝ) := G_add o x 1
  --> this : ∀ (x : ℝ), G tb (x + ↑1 * 4611686018427387904) = G tb x + ↑1 * (131072 * ↑tb)
  simp only [Int.cast_one, one_mul] at this
  --> this : ∀ (x : ℝ), G tb (x + 4611686018427387904) = G tb x + 131072 * ↑tb
  simp [res, logs, (lift_fl _).sl.per _, sum_range_succ, fun f h => (@lift_Hm f _ tb h).per, this, wt]; /-> ⊢ -(4 * (G tb (Hm tb 0 x) + 131072 * ↑tb)) + (G tb (Hm tb 1 x) + 131072 * ↑tb) + (G tb (Hm tb 2 x) + 131072 * ↑tb) + (G tb (Hm tb 3 x) + 131072 * ↑tb) + (G tb (Hm tb 4 x) + 131072 * ↑tb) = -(4 * G tb (Hm tb 0 x)) + G tb (Hm tb 1 x) + G tb (Hm tb 2 x) + G tb (Hm tb 3 x) + G tb (Hm tb 4 x) -/ ring
lemma res_sup : ∃ k : ℤ, ∀ x, |res 2~62 x - k * 2~79| ≤ SUPR / 2048 := by
  refine one_branch lip_res.cont (by norm_num) (by_period 2~62 (by simp) (fun x => by rw [res_per (.inr rfl)]) fun x a b => ?_)
  --> x : ℝ;  a : 0 ≤ x;  b : x < 4611686018427387904
  --> ⊢ ∃ k, |res 4611686018427387904 x - ↑k * 604462909807314587353088| ≤ 575642118115033088 / 2048
  have u := Nat.floor_le (a := x / 2~42) λ'; have v := Nat.lt_floor_add_one (x / 2~42)
  --> u : ↑⌊x / 4398046511104⌋₊ ≤ x / 4398046511104;  v : x / 4398046511104 < ↑⌊x / 4398046511104⌋₊ + 1
  generalize ⌊x / 2~42⌋₊ = i at u v
  --> i : ℕ;  u : ↑i ≤ x / 4398046511104;  v : x / 4398046511104 < ↑i + 1
  have l : i < 2~20 := λ'
  exact (resid_spec 41 (i * 2~42) ω (RB_eq i ▸ fact6 i l)).1 x λ' λ'
noncomputable def RR (x : ℝ) : ℝ := res 2~62 x - res_sup.choose * 2~79
@[fun_prop] lemma lip_RR : Lip RR := by unfold RR; /-> ⊢ Lip fun x => res 4611686018427387904 x - ↑⋯.choose * 604462909807314587353088 -/ fun_prop
lemma RR_le (x : ℝ) : |RR x| ≤ SUPR / 2048 := res_sup.choose_spec x
lemma setup : Setup (G 0) (res 0) (G 2~62) RR (G0 * 2~17) := by
  refine ⟨lip_G, fun x => ?_, lip_res, res_per (.inl rfl), lip_G, fun x => ?_, lip_RR, fun x => by rw [RR, res_per (.inr rfl), RR], fun x => ?_, C0 * 2~17 + res_sup.choose * 2~79, fun x => ?_⟩
  --> x : ℝ  ⊢ G 0 (x + 4611686018427387904) = G 0 x
  · simpa using G_add (.inl rfl) x 1
  --> x : ℝ
  --> ⊢ G 4611686018427387904 (x + 4611686018427387904) = G 4611686018427387904 x + 604462909807314587353088
  · convert G_add (.inr rfl) x 1 using 2 <;> norm_num
  --> x : ℝ
  --> ⊢ res 0 x = ∑ a ∈ range 4, G 0 (Hf a x) - 4 * G 0 x + 151115727451828646838272 * ∑ a ∈ range 4, Real.log (Gn (fl a) x) - 2163216933073925888 * 131072
  all_goals simp -failIfUnchanged only [RR]; generalize res_sup.choose = k; simp [res, logs, sum_range_succ, wt, Hm]; ring
lemma RR_tv (b n : ℕ) : tv RR (b * 2~39) ((b + n : ℕ) * 2~39) ≤ 2~17 * (∑ i ∈ range n, block (b + i) : ℕ) := by
  grw [tv_le (tv (res 2~62)) λ[] fun _ _ _ l _ => by simpa [RR] using lip_res.le_tv l, Nat.cast_sum, mul_sum]
  --> ⊢ tv (res 4611686018427387904) (↑b * 549755813888) (↑(b + n) * 549755813888) ≤ ∑ i ∈ range n, 131072 * ↑(block (b + i))
  refine ((tv_adds _).sum (fun i => (b + i : ℕ) * 2~39) n).ge.trans (sum_le_sum fun i _ => ?_)
  --> i : ℕ;  x✝ : i ∈ range n
  --> ⊢ tv (res 4611686018427387904) (↑(b + i) * 549755813888) (↑(b + (i + 1)) * 549755813888) ≤ 131072 * ↑(block (b + i))
  rw [← add_assoc, block_eq, RB_eq]; generalize b + i = b
  --> ⊢ tv (res 4611686018427387904) (↑b * 549755813888) (↑(b + 1) * 549755813888) ≤ 131072 * ↑(byte (resid 41 (b / 8 % 1048576 * 4398046511104)) (b % 8))
  refine le_of_eq_of_le (.trans ?_ (tv_shift lip_res ((res_per (.inr rfl)).nat_mul (b / 8 / 2~20)) ..)) ((resid_spec 41 _ ω (RB_eq _ ▸ fact6 _ ω)).2.1 _ ω)
  --> ⊢ … = tv (res 4611686018427387904) (↑(b / 8 % 1048576 * 4398046511104) + 2 ^ 41 * ↑(b % 8) / 4 + ↑(b / 8 / 1048576) * 4611686018427387904) (↑(b / 8 % 1048576 * 4398046511104) + 2 ^ 41 * (↑(b % 8) + 1) / 4 + ↑(b / 8 / 1048576) * 4611686018427387904)
  congr 1 <;> lin! []
lemma steeps_spec (n f : ℕ) : Stp (f * 2~42) ((f + n + 1) * 2~42) (steeps f n) := by
  have (f : ℕ) : Stp (f * 2~42) ((f + 1) * 2~42) (steep f) := fun r x y a l b => by
    --> r : steep f < 288230376151711744;  x y : ℝ;  a : ↑f * 4398046511104 ≤ x;  l : x ≤ y
    --> b : y ≤ (↑f + 1) * 4398046511104
    --> ⊢ tv (res 4611686018427387904) x y ≤ ↑(steep f) * (y - x + 262144) / 32768
    rw [steep_eq, ← rad_eq, RB_eq] at r ⊢
    --> r : rad (resid 41 (f % 1048576 * 4398046511104)) < 288230376151711744
    --> ⊢ tv (res 4611686018427387904) x y ≤ ↑(rad (resid 41 (f % 1048576 * 4398046511104))) * (y - x + 262144) / 32768
    rw [← tv_shift lip_res ((res_per (.inr rfl)).nat_mul (f / 2~20)).neg]
    --> ⊢ tv (res 4611686018427387904) (x + -(↑(f / 1048576) * 4611686018427387904)) (y + -(↑(f / 1048576) * 4611686018427387904)) ≤ …
    exact ((resid_spec 41 _ ω[] (RB_eq _ ▸ fact6 _ ω[])).2.2 r _ _ λ[a] λ[l] λ[b]).trans λ[]
  induction n generalizing f with rw [steeps_eq]
  --> ⊢ Stp (↑f * 4398046511104) ((↑f + ↑0 + 1) * 4398046511104) (if 0 = 0 then steep f else min (steep f + steeps (f + 1) (0 - 1)) 288230376151711744)
  | zero => simpa using this f
  --> i : ∀ (f : ℕ), Stp (↑f * 4398046511104) ((↑f + ↑n + 1) * 4398046511104) (steeps f n)
  --> ⊢ Stp (↑f * 4398046511104) ((↑f + ↑(n + 1) + 1) * 4398046511104) (if n + 1 = 0 then steep f else min (steep f + steeps (f + 1) (n + 1 - 1)) 288230376151711744)
  | succ n i => exact (this f).join (i (f + 1)) (by simp) ⟨by simp, λ[]⟩
lemma RR_res (l : p ≤ q) : tv RR p q ≤ tv (res 2~62) p q := tv_le _ l fun _ _ _ l _ => by simpa [RR] using lip_res.le_tv l
lemma RR_wt (n : ℕ) : Wt (fw n) RR n 0 2~62 ≤ 2~17 * TVR * 0.8 ^ n := by
  obtain ⟨U, L, C⟩ := lya_both.2
  --> U : ℝ → ℝ;  L : Lya fl U;  C : Cells 1 U
  grw [← fact7]; refine Wt_sum (fun j => (32 * j : ℕ) * 2~39) (fun j _ => ?_) (by norm_num)
  --> j : ℕ;  x✝ : j < 262144
  --> ⊢ Wt (fw n) RR n (↑(32 * j) * 549755813888) (↑(32 * (j + 1)) * 549755813888) ≤ 131072 * (cellmax 1 j 1 * ↑(∑ i ∈ range 32, block (32 * j + i))) * 0.8 ^ n
  refine mean_weight (sl_fw n) (L.fwd n) lip_RR λ[] (fun x a b => (C x).2 j 1 λ[a, b]) ?_
  --> ⊢ cellmax 1 j 1 * tv RR (↑(32 * j) * 549755813888) (↑(32 * (j + 1)) * 549755813888) ≤ …
  rw [mul_add_one]; /-> ⊢ cellmax 1 j 1 * tv RR (↑(32 * j) * 549755813888) (↑(32 * j + 32) * 549755813888) ≤ … -/ linarith only [mm (RR_tv (32 * j) 32) ((zero_le_one.trans (C _).1.1).trans ((C (j * 2~44)).2 j 1 λ[]))]
end Ly

end
end

section -- Ly.Kernel

/-! Integrals of a frame's polygon against the distribution function composed with a word. -/
noncomputable section
namespace Ly
open Finset Numerics
variable {x y p q ε δ : ℝ} {a b c h j k n v w nc sg gain tier klo khi yb t0 dl lam rel0 rel1 lo0 hi0 f0 lo1 hi1 f1 lo2 hi2 f2 : ℕ} {F : Frame} {g ψ H : ℝ → ℝ}
  {CHUNK : ℕ → ℕ → ℕ → ℕ → ℕ → ℕ → ℕ → ℕ → ℕ → ℕ → ℕ → ℕ → ℕ → ℕ}

lemma gain_ok (G : gain ∣ 2~24) (k : ℕ) (h : 2~24 ∣ k ∧ k ∣ 2~32 := by norm_num) : k / gain ∣ 2~32 ∧ ∀ x : ℝ, x / ((k / gain : ℕ) * 2~32) = x * gain / (k * 2~32) :=
  ⟨(Nat.div_dvd_of_dvd (G.trans h.1)).trans h.2, fun x => by rw [Nat.cast_div_charZero (G.trans h.1), div_mul_eq_mul_div, div_div_eq_mul_div]⟩
lemma smul_gain (G : gain ∣ 2~24) (e : smul a b (k / gain) < 2~58) (h : 2~24 ∣ k ∧ k ∣ 2~32 := by norm_num) : a * b * gain / (k * 2~32 : ℝ) ≤ smul a b (k / gain) ∧ a < 2~58 := by
  obtain ⟨d, q⟩ := gain_ok G k h
  --> d : k / gain ∣ 4294967296
  --> q : ∀ (x : ℝ), x / (↑(k / gain) * 4294967296) = x * ↑gain / (↑k * 4294967296)
  have := Nat.pos_of_dvd_of_pos d ω
  --> this : 0 < k / gain
  rw [← q, div_le_iff₀ (by positivity)]; /-> ⊢ ↑a * ↑b ≤ ↑(smul a b (k / gain)) * (↑(k / gain) * 4294967296) ∧ a < 288230376151711744 -/ lin! [smul_spec e d]
noncomputable def Near (δ : ℝ) (v : ℕ) (x : ℝ) : Prop := v ≤ 2~43 ∧ |256 * (v - 2~42) - x| ≤ δ
lemma finish0_def : finish0 c v w a b k sg gain = finish c v w a b k sg gain := by rw [finish0, finish1_eq, finish2_eq]; /-> ⊢ (if gain = 1 then finish c v w a b k sg 1 else finish c v w a b k sg gain) = finish c v w a b k sg gain -/ gr! []
lemma finish_spec (G : gain ∣ 2~24) (B : ℕ → ℝ) {E : ℕ → ℕ} {g : ℕ} (A0 : Near δ a (B k)) (A1 : Near δ b (B (k + n + 1))) (e : ∀ i < n, Near δ (E i) (B (k + i + 1))) (l : 32 * c ≤ k ∧ k + n < 32 * c + 32)
    (A : ℕ → ℝ) (hA : ∀ i ≤ n, |(rho (k + i) - 2~62 : ℝ) * g| ≤ 2~40 * 1.2 * A (k + i)) :
    2~51 + gain / 2~62 * ∑ i ∈ range (n + 1), (sn sg * ((rho (k + i) - 2~62) * g / 2~40) * (B (k + i + 1) - B (k + i)) - 2.4 * A (k + i) * δ) ≤
      finish c (∑ i ∈ range n, kink (sig (k + i)) (sig (k + i + 1)) (E i) + sig (k + n) * b) (n * 2~59 + sig k * a) a b g sg gain := by
  generalize hp : _ + sig (k + n) * b = pos, hn : _ + sig k * a = neg, ht : (Finset.sum .. : ℝ) = T
  --> pos neg : ℕ;  T : ℝ
  --> hp : ∑ i ∈ range n, kink (sig (k + i)) (sig (k + i + 1)) (E i) + sig (k + n) * b = pos
  --> hn : n * 576460752303423488 + sig k * a = neg
  --> ht : ∑ i ∈ range (n + 1), (sn sg * ((↑(rho (k + i)) - 4611686018427387904) * ↑g / 1099511627776) * (B (k + i + 1) - B (k + i)) - 2.4 * A (k + i) * δ) = T
  --> ⊢ 2251799813685248 + ↑gain / 4611686018427387904 * T ≤ ↑(finish c pos neg a b g sg gain)
  have : T ≤ sn sg * g / 2~32 * (cstep c * (pos - neg) + (cmin c - 2~62) * (b - a)) := by
    have s {a b : ℕ} (i : ℕ) (h : i ≤ n) (p : Near δ a (B (k + i))) (q : Near δ b (B (k + i + 1))) : sn sg * ((rho (k + i) - 2~62) * g / 2~40) * (B (k + i + 1) - B (k + i)) - 2.4 * A (k + i) * δ ≤
        sn sg * g / 2~32 * (cstep c * sig (k + i) + cmin c - 2~62) * (b - a) := by
      have := amul (sn_le sg) (hA i h)
      --> this : |sn sg * ((↑(rho (k + i)) - 4611686018427387904) * ↑g)| ≤ 1 * (1099511627776 * 1.2 * A (k + i))
      rw [rho, show (k + i) / 32 = c from ω] at this ⊢; /-> this : |sn sg * ((↑(cstep c * sig (k + i) + cmin c) - 4611686018427387904) * ↑g)| ≤ …  ⊢ sn sg * ((↑(cstep c * sig (k + i) + cmin c) - 4611686018427387904) * ↑g / 1099511627776) * (B (k + i + 1) - B (k + i)) - 2.4 * A (k + i) * δ ≤ … -/ lin! [amul this p.2, amul this q.2]
    subst hp hn ht; clear hA l
    --> ⊢ ∑ i ∈ range (n + 1), (sn sg * ((↑(rho (k + i)) - 4611686018427387904) * ↑g / 1099511627776) * (B (k + i + 1) - B (k + i)) - 2.4 * A (k + i) * δ) ≤ sn sg * ↑g / 4294967296 * (↑(cstep c) * (↑(∑ i ∈ range n, kink (sig (k + i)) (sig (k + i + 1)) (E i) + sig (k + n) * b) - ↑(n * 576460752303423488 + sig k * a)) + …)
    induction n generalizing b with
    --> A1 : Near δ b (B (k + 0 + 1));  e : ∀ i < 0, Near δ (E i) (B (k + i + 1))
    --> s : ∀ {a b : ℕ}, ∀ i ≤ 0, …
    --> ⊢ ∑ i ∈ range (0 + 1), … ≤ sn sg * ↑g / 4294967296 * (↑(cstep c) * (↑(∑ i ∈ range 0, … + sig (k + 0) * b) - ↑(0 * 576460752303423488 + sig k * a)) + …)
    | zero => have := s 0 le_rfl A0 A1; simp at this ⊢; /-> this : sn sg * ((↑(rho k) - 4611686018427387904) * ↑g / 1099511627776) * (B (k + 1) - B k) ≤ sn sg * ↑g / 4294967296 * (↑(cstep c) * ↑(sig k) + ↑(cmin c) - 4611686018427387904) * (↑b - ↑a) + 2.4 * A k * δ  ⊢ sn sg * ((↑(rho k) - 4611686018427387904) * ↑g / 1099511627776) * (B (k + 1) - B k) ≤ sn sg * ↑g / 4294967296 * (↑(cstep c) * (↑(sig k) * ↑b - ↑(sig k) * ↑a) + …) + 2.4 * A k * δ -/ linarith
    | succ n I =>
      --> A1 : Near δ b (B (k + (n + 1) + 1));  e : ∀ i < n + 1, Near δ (E i) (B (k + i + 1))
      --> s : ∀ {a b : ℕ}, ∀ i ≤ n + 1, …
      --> ⊢ ∑ i ∈ range (n + 1 + 1), … ≤ sn sg * ↑g / 4294967296 * (↑(cstep c) * (↑(∑ i ∈ range (n + 1), … + sig (k + (n + 1)) * b) - ↑((n + 1) * 576460752303423488 + sig k * a)) + …)
      have : kink (sig (k + n)) (sig (k + n + 1)) (E n) + sig (k + n + 1) * E n = _ := Nat.sub_add_cancel λ[Nat.mul_le_mul (show sig (k + n + 1) ≤ 2~16 from ω[sig_eq (k + n + 1)]) (e n ω).1]
      --> this : kink (sig (k + n)) (sig (k + n + 1)) (E n) + sig (k + n + 1) * E n = sig (k + n) * E n + 576460752303423488
      grw [sum_range_succ, I (e n ω) (fun i _ => e i ω) fun i _ => s i ω, s _ le_rfl (e n ω) A1, sum_range_succ, ← add_assoc]
      lin! [congr(sn sg * g * cstep c * $this)]
  body finish_eq
  --> u : ℕ
  --> u_eq : u = sadd (sadd 9223372036854775808 (mulq (cstep c) (adiff pos neg) 64) (ge pos neg + sg)) (mulq (adiff (cmin c) 4611686018427387904) (adiff b a) 64) (ge b a + (ge (cmin c) 4611686018427387904 + sg + 1)) + 6
  --> ⊢ … ≤ ↑(sadd 2251799813685248 (mulq (adiff u 9223372036854775808) g (16777216 / gain)) (ge u 9223372036854775808) + 3)
  obtain ⟨d, q⟩ := gain_ok G 2~24
  --> d : 16777216 / gain ∣ 4294967296
  --> q : ∀ (x : ℝ), x / (↑(16777216 / gain) * 4294967296) = x * ↑gain / (↑16777216 * 4294967296)
  have U : 2~63 + sn sg / 2~38 * (cstep c * (pos - neg) + (cmin c - 2~62) * (b - a)) ≤ u := by
    grw [u_eq, Nat.cast_add, ← le_sadd _ _ _ 64 _ ω[], ← le_sadd _ _ _ 64 _ ω[]]; simp only [sn_add, sn_one]
    --> ⊢ … ≤ ↑9223372036854775808 - sn (ge pos neg) * sn sg * ↑(cstep c) * ↑(adiff pos neg) / (↑64 * 4294967296) - 3 - sn (ge b a) * (sn (ge (cmin c) 4611686018427387904) * sn sg * -1) * ↑(adiff (cmin c) 4611686018427387904) * ↑(adiff b a) / (↑64 * 4294967296) - 3 + ↑6
    lin! [congr(sn sg * cstep c * $(sn_ge pos neg)), congr(sn sg * $(sn_ge b a) * $(sn_ge (cmin c) 2~62))]
  grw [Nat.cast_add, ← le_sadd _ _ _ _ _ d, q, sn_ge]; /-> ⊢ … ≤ ↑2251799813685248 - (↑9223372036854775808 - ↑u) * ↑g * ↑gain / (↑16777216 * 4294967296) - 3 + ↑3 -/ lin! [mm this (nn gain), mm U (nn (g * gain))]

lemma ups_mono [Fact Facts] (l : j ≤ k) (h : j / 32 = k / 32 ∧ k < 32 * NC) : ups j ≤ ups k := by
  induction k, l using Nat.le_induction with
  --> h : j / 32 = j / 32 ∧ j < 32 * NC  ⊢ ups j ≤ ups j
  | base => rfl
  --> I : j / 32 = k / 32 ∧ k < 32 * NC → ups j ≤ ups k;  h : j / 32 = (k + 1) / 32 ∧ k + 1 < 32 * NC
  --> ⊢ ups j ≤ ups (k + 1)
  | succ k l I => om [h, l, I ω, knot_ok (k := k) ω]
noncomputable def aff (j nc : ℕ) (x : ℝ) : ℝ := (j + x) * nc / 256
@[fun_prop] lemma lip_aff : Lip (aff j nc) := by unfold aff; /-> ⊢ Lip fun x => (↑j + x) * ↑nc / 256 -/ fun_prop
/-- CHUNK works on [a, a + 2 h], which is the j-th piece of nc / 256 of the frame. -/
structure Eval (F : Frame) (CHUNK : ℕ → ℕ → ℕ → ℕ → ℕ → ℕ → ℕ → ℕ → ℕ → ℕ → ℕ → ℕ → ℕ → ℕ) (a h j nc tier gain rel0 : ℕ) : Prop where
  o : Ok F
  G : gain ∣ 2~24
  dvd : nc ∣ 256
  le : j * nc + nc ≤ 256 ∧ 256 * h = nc * F.h ∧ a = F.a + 2 * j * h ∧ tier < 2
  ev : ∃ (ε : ℝ) (EV : ℕ → ℕ) (WHOLE : ℕ → ℕ → ℕ → ℕ) (PART : _), (tier = 0 → Part F ε PART) ∧ (∀ X < 2~47, Ev F ε (EV X) (X / 2~47)) ∧ ε + F.sup / 2~57 ≤ nc * F.sup * rel0 / 2~67 ∧
    (tier = 0 → ∀ c x w, x + w < 2~47 → ∃ E : ℕ → ℕ, (∀ k, Ev F ε (E k) ((x * 65536 + w * ups k : ℕ) / 2~63)) ∧ WHOLE c x w = ∑ i ∈ range 31, kink (sig (32 * c + i)) (sig (32 * c + i + 1)) (E (32 * c + i + 1))) ∧
    ∀ c klo khi yb t0 dl z lam g0 g2 j nc sg, CHUNK c klo khi yb t0 dl z lam g0 g2 j nc sg =
      chunk EV WHOLE PART tier (if tier = 0 ∧ klo < 32 * c ∧ 32 * c + 32 < khi then 1 else 0) c (max (32 * c) klo) (min (32 * c + 32) khi) yb t0 dl z lam g0 g2 j nc sg gain
variable (e : Eval F CHUNK a h j nc tier gain rel0)
include e
lemma Eval.unit (i : U01 x) : U01 (aff j nc x) := by rw [aff]; /-> ⊢ 0 ≤ (↑j + x) * ↑nc / 256 ∧ (↑j + x) * ↑nc / 256 ≤ 1 -/ lin! [e.le, mm i.1 (nn nc), mm i.2 (nn nc)]
lemma Eval.at (x : ℝ) : F.a + 2 * F.h * aff j nc x = a + 2 * h * x := by rw [aff]; /-> ⊢ ↑F.a + 2 * ↑F.h * ((↑j + x) * ↑nc / 256) = ↑a + 2 * ↑h * x -/ lin! [e.le, congr((j + x) * $(e.le.2.1))]
lemma Eval.top : a + 2 * h ≤ 2~62 := λ[e.at 1, e.o.le, mm (e.unit (x := 1) λ[]).2 (nn F.h)]
set_option hygiene false in macro "GG " c:term:max : term => `(lerp (mulr dl lam 2~30) (mulr dl (2~63 - lam) 2~30) ((BACK (max (32 * $c) klo) + BACK (min (32 * $c + 32) khi)) / 65536))
variable [Fact Facts]
lemma Eval.sum (f : Fit g klo khi yb t0 dl lam tier rel0 rel1 1 y) (lg : Lip g) (sg : ℕ) : 2~55 + gain / 2~62 * (sn sg * S (fun x => phi F (aff j nc x)) g 0 1 - F.sup / 2048 * (y - rel1 / 2~59 * tv g 0 1)) ≤
    chunksum CHUNK klo khi yb t0 dl (recip dl lam) lam (mulr dl lam 2~30) (mulr dl (2~63 - lam) 2~30) j nc sg := by
  obtain ⟨ok, he, lt, -, -, dx, d0, d1, E⟩ := f
  --> ok : klo < khi ∧ khi ≤ 32 * NC ∧ 4096 ≤ dl ∧ lam ≤ 9223372036854775808
  --> he : |↑lam / 4611686018427387904 - 1| ≤ 1 / 8
  --> lt : ∀ (k : ℕ), back k yb t0 dl (recip dl lam) lam < 140737488355328;  dx : ℕ → ℝ
  --> d0 : ∀ (c : ℕ), 0 ≤ dx c
  --> d1 : tier = 0 → ∀ (c p k q : ℕ) (m : ℝ), klo < p ∧ 32 * c ≤ p ∧ p ≤ k ∧ k ≤ q ∧ q ≤ 32 * c + 32 ∧ q < khi → 0 ≤ m ∧ m ≤ 1 → kn k = kn p + m * (kn q - kn p) → |↑(back p yb t0 dl (recip dl lam) lam) / 140737488355328 + m * (↑(back q yb t0 dl (recip dl lam) lam) / 140737488355328 - ↑(back p yb t0 dl (recip dl lam) lam) / 140737488355328) - ↑(back k yb t0 dl (recip dl lam) lam) / 140737488355328| ≤ dx c
  --> E : ∀ (s : ℕ → ℝ), (∀ k ∈ Ico klo khi, Slope klo khi yb t0 dl lam tier 1 k (s k)) → tv (fun x => g x - ∑ k ∈ Ico klo khi, s k * ramp x (↑(back k yb t0 dl (recip dl lam) lam) / 140737488355328) (↑(back (k + 1) yb t0 dl (recip dl lam) lam) / 140737488355328)) 0 1 + ∑ k ∈ Ico klo khi, 2.4 * (↑(rabs k) / 65536 * ↑dl) * (↑rel0 / 281474976710656 + dx (k / 32)) + ↑rel1 / 576460752303423488 * tv g 0 1 ≤ y
  obtain ⟨ε, EV, WHOLE, PART, V, ev, R, W, C⟩ := e.ev
  --> ε : ℝ;  EV : ℕ → ℕ;  WHOLE : ℕ → ℕ → ℕ → ℕ;  PART : ℕ → ℕ → ℕ → ℕ → ℕ;  V : tier = 0 → Part F ε PART
  --> ev : ∀ X < 140737488355328, Ev F ε (EV X) (↑X / 140737488355328)
  --> R : ε + ↑F.sup / 144115188075855872 ≤ ↑nc * ↑F.sup * ↑rel0 / 147573952589676412928
  --> W : tier = 0 → ∀ (c x w : ℕ), x + w < 140737488355328 → ∃ E, (∀ (k : ℕ), Ev F ε (E k) (↑(x * 65536 + w * ups k) / 9223372036854775808)) ∧ WHOLE c x w = ∑ i ∈ range 31, kink (sig (32 * c + i)) (sig (32 * c + i + 1)) (E (32 * c + i + 1))
  --> C : ∀ (c klo khi yb t0 dl z lam g0 g2 j nc sg : ℕ), CHUNK c klo khi yb t0 dl z lam g0 g2 j nc sg = chunk EV WHOLE PART tier (if tier = 0 ∧ klo < 32 * c ∧ 32 * c + 32 < khi then 1 else 0) c (max (32 * c) klo) (min (32 * c + 32) khi) yb t0 dl z lam g0 g2 j nc sg gain
  have u (k : ℕ) : U01 (XX k) := λ[lt k]
  have L (p q : ℕ) := lerp_gain (x := XX p + XX q) (y := dl) dl lam ((BACK p + BACK q) / 65536) he λ[lt p, lt q] λ[] λ[] (nn _)
  --> L : ∀ (p q : ℕ), |↑(lerp (mulr dl lam 1073741824) (mulr dl (9223372036854775808 - lam) 1073741824) ((back p yb t0 dl (recip dl lam) lam + back q yb t0 dl (recip dl lam) lam) / 65536)) - ↑dl * (1 + (↑lam / 4611686018427387904 - 1) * (1 - (↑(back p yb t0 dl (recip dl lam) lam) / 140737488355328 + ↑(back q yb t0 dl (recip dl lam) lam) / 140737488355328)))| ≤ 6 + ↑dl * |↑lam / 4611686018427387904 - 1| / 1073741824
  let s (k : ℕ) : ℝ := (rho k - 2~62) * GG (k / 32) / 2~40
  let B (k : ℕ) := ar F (aff j nc (XX k))
  let δ (c : ℕ) := nc / 256 * F.sup / 2048 * (rel0 / 2~48 + dx c)
  replace E := E s fun k _ => ⟨_, _, GG (k / 32), by rw [if_neg e.le.2.2.2.ne]; exact ⟨rfl, rfl⟩, by rw [sub_sub, Nat.cast_one, mul_one]; exact L .., by simp [s]⟩
  --> E : tv (fun x => g x - ∑ k ∈ Ico klo khi, s k * ramp x (↑(back k yb t0 dl (recip dl lam) lam) / 140737488355328) (↑(back (k + 1) yb t0 dl (recip dl lam) lam) / 140737488355328)) 0 1 + ∑ k ∈ Ico klo khi, 2.4 * (↑(rabs k) / 65536 * ↑dl) * (↑rel0 / 281474976710656 + dx (k / 32)) + ↑rel1 / 576460752303423488 * tv g 0 1 ≤ y
  have P (k : ℕ) : place (BACK k) j nc < 2~47 ∧ |aff j nc (XX k) - place (BACK k) j nc / 2~47| ≤ 1 / 2~47 := by
    rw [place, aff]; /-> ⊢ (j * 140737488355328 + back k yb t0 dl (recip dl lam) lam) * nc / 256 < 140737488355328 ∧ |(↑j + … / 140737488355328) * ↑nc / 256 - ↑((j * 140737488355328 + back k yb t0 dl (recip dl lam) lam) * nc / 256) / 140737488355328| ≤ 1 / 140737488355328 -/ lin! [e.le, Nat.mul_lt_mul_of_pos_right (lt k) (Nat.pos_of_dvd_of_pos e.dvd ω[])]
  have N {v t} (c k : ℕ) (a : Ev F ε v t) (b : |aff j nc (XX k) - t| ≤ 2 / 2~47 + nc / 256 * dx c) : Near (δ c) v (B k) :=
    ⟨a.1, (e.o.move a (e.unit (u k)) b).2.2.trans (by unfold δ; /-> e : Eval F CHUNK a✝ h j nc tier gain rel0;  v : ℕ;  t : ℝ;  c k : ℕ;  a : Ev F ε v t;  b : |aff j nc (↑(back k yb t0 dl (recip dl lam) lam) / 140737488355328) - t| ≤ 2 / 140737488355328 + ↑nc / 256 * dx c  ⊢ ε + ↑F.sup / 2048 * (2 / 140737488355328 + ↑nc / 256 * dx c) ≤ ↑nc / 256 * ↑F.sup / 2048 * (↑rel0 / 281474976710656 + dx c) -/ lin! [R])⟩
  have N1 (c k : ℕ) := N c k (ev _ (P k).1) ((P k).2.trans λ[mm (nn nc) (d0 c)])
  --> N1 : ∀ (c k : ℕ), Near (δ c) (EV (place (back k yb t0 dl (recip dl lam) lam) j nc)) (B k)
  have T : chunks klo khi * 2~51 + gain / 2~62 * ∑ k ∈ Ico klo khi, (sn sg * s k * (B (k + 1) - B k) - 2.4 * AA k * δ (k / 32)) ≤
      (∑ i ∈ range (chunks klo khi), CHUNK (klo / 32 + i) klo khi yb t0 dl (recip dl lam) lam (mulr dl lam 2~30) (mulr dl (2~63 - lam) 2~30) j nc sg : ℕ) := by
    nth_rw 1 [sum_chunks, mul_sum, ← card_range (chunks ..), ← nsmul_eq_mul, ← sum_const, ← sum_add_distrib, Nat.cast_sum]
    --> ⊢ ∑ x ∈ range (chunks klo khi), (2251799813685248 + ↑gain / 4611686018427387904 * ∑ k ∈ Ico (max (32 * (klo / 32 + x)) klo) (min (32 * (klo / 32 + x) + 32) khi), …) ≤ ∑ x ∈ range (chunks klo khi), ↑(CHUNK (klo / 32 + x) klo khi yb t0 dl (recip dl lam) lam (mulr dl lam 1073741824) … j nc sg)
    refine sum_le_sum fun i m => ?_
    --> i : ℕ;  m : i ∈ range (chunks klo khi)
    --> ⊢ 2251799813685248 + ↑gain / 4611686018427387904 * ∑ k ∈ Ico (max (32 * (klo / 32 + i)) klo) (min (32 * (klo / 32 + i) + 32) khi), … ≤ ↑(CHUNK (klo / 32 + i) klo khi yb t0 dl (recip dl lam) lam (mulr dl lam 1073741824) … j nc sg)
    replace m : klo < 32 * (klo / 32 + i) + 32 ∧ 32 * (klo / 32 + i) < khi := ω[mem_range.1 m, chunks_eq klo khi]
    generalize klo / 32 + i = c at *
    --> c : ℕ;  m : klo < 32 * c + 32 ∧ 32 * c < khi
    --> ⊢ 2251799813685248 + ↑gain / 4611686018427387904 * ∑ k ∈ Ico (max (32 * c) klo) (min (32 * c + 32) khi), … ≤ ↑(CHUNK c klo khi yb t0 dl (recip dl lam) lam (mulr dl lam 1073741824) … j nc sg)
    obtain ⟨n, r⟩ : ∃ n, min (32 * c + 32) khi = max (32 * c) klo + n + 1 := Nat.exists_eq_add_of_lt ω
    rw [sum_congr rfl fun k m => by unfold s; rw [show k / 32 = c from ω[mem_Ico.1 m]], C]
    simp only [chunk, back0_eq, finish0_def, plain]
    generalize l : max (32 * c) klo = k at r ⊢
    --> k : ℕ;  l : max (32 * c) klo = k;  r : min (32 * c + 32) khi = k + n + 1  ⊢ (long)
    rw [r, sum_Ico_eq_sum_range, direct, show k + n + 1 - k = n + 1 from ω[], Nat.add_sub_cancel, Nat.add_sub_cancel]
    have K {E} h := finish_spec (c := c) (sg := sg) (E := E) e.G B (N1 c k) (N1 c (k + n + 1)) h ω[l, r] (fun k => AA k) fun i h =>
      (amul (sl_spec (k := k + i) ω[r, h, ok]).2.2 (show |(lerp (mulr dl lam 2~30) (mulr dl (2~63 - lam) 2~30) ((BACK k + BACK (k + n + 1)) / 65536) : ℝ)| ≤ 1.2 * dl from
        λ[L k (k + n + 1), ok, mm he (nn dl), amul (ab (nn dl)) (amul he (show |1 - XX k - XX (k + n + 1)| ≤ 1 from λ[lt k, lt (k + n + 1)]))])).trans λ[]
    simp only [ite_eq_left_iff, ite_eq_right_iff, one_ne_zero, zero_ne_one, imp_false, not_not]
    by_cases w : (tier = 0 ∧ klo < 32 * c ∧ 32 * c + 32 < khi) ∧ place (BACK k) j nc ≤ place (BACK (k + n + 1)) j nc; swap
    --> w : ¬((tier = 0 ∧ klo < 32 * c ∧ 32 * c + 32 < khi) ∧ place (back k yb t0 dl (recip dl lam) lam) j nc ≤ place (back (k + n + 1) yb t0 dl (recip dl lam) lam) j nc)
    --> ⊢ (long)
    · rw [if_neg w]; clear w; by_cases v : tier = 0 ∧ ¬(tier = 0 ∧ klo < 32 * c ∧ 32 * c + 32 < khi) ∧ k + 3 < k + n + 1
      swap; rw [if_neg v, if_neg v, if_neg ω[]]; /-> v : ¬(tier = 0 ∧ ¬(tier = 0 ∧ klo < 32 * c ∧ 32 * c + 32 < khi) ∧ k + 3 < k + n + 1)  ⊢ (long) -/ exact K fun _ _ => N1 ..
      --> v : tier = 0 ∧ ¬(tier = 0 ∧ klo < 32 * c ∧ 32 * c + 32 < khi) ∧ k + 3 < k + n + 1  ⊢ (long)
      rw [if_pos v, if_pos v]; split_ifs with w; swap; /-> w : ¬place (back (k + 1) yb t0 dl (recip dl lam) lam) j nc ≤ place (back (k + n) yb t0 dl (recip dl lam) lam) j nc  ⊢ (long) -/ exact K fun _ _ => N1 ..
      --> w : place (back (k + 1) yb t0 dl (recip dl lam) lam) j nc ≤ place (back (k + n) yb t0 dl (recip dl lam) lam) j nc
      --> ⊢ (long)
      have p0 := P (k + 1); have p1 := P (k + n)
      --> p0 : place (back (k + 1) yb t0 dl (recip dl lam) lam) j nc < 140737488355328 ∧ |aff j nc (↑(back (k + 1) yb t0 dl (recip dl lam) lam) / 140737488355328) - ↑(place (back (k + 1) yb t0 dl (recip dl lam) lam) j nc) / 140737488355328| ≤ 1 / 140737488355328
      --> p1 : place (back (k + n) yb t0 dl (recip dl lam) lam) j nc < 140737488355328 ∧ |aff j nc (↑(back (k + n) yb t0 dl (recip dl lam) lam) / 140737488355328) - ↑(place (back (k + n) yb t0 dl (recip dl lam) lam) j nc) / 140737488355328| ≤ 1 / 140737488355328
      --> ⊢ (long)
      generalize place (BACK (k + 1)) j nc = p, place (BACK (k + n)) j nc = q at p0 p1 w ⊢
      --> p q : ℕ;  p0 : p < 140737488355328 ∧ |… - ↑p / 140737488355328| ≤ 1 / 140737488355328
      --> p1 : q < 140737488355328 ∧ |… - ↑q / 140737488355328| ≤ 1 / 140737488355328;  w : p ≤ q  ⊢ (long)
      obtain ⟨E, a, b⟩ := V v.1 k n p (q - p) ω[p0.1, p1.1] fun i h => ⟨ups_mono ω[] ω[l, r, h, ok], ups_mono ω[h] ω[l, r, h, ok]⟩
      --> e : Eval F CHUNK a✝ h j nc tier gain rel0;  E : ℕ → ℕ
      --> a : ∀ i < n, ∃ m t, (0 ≤ m ∧ m ≤ 1) ∧ Ev F ε (E i) t ∧ ↑(ups (k + i + 1)) = ↑(ups (k + 1)) + m * (↑(ups (k + n)) - ↑(ups (k + 1))) ∧ |t - (↑p + m * ↑(q - p)) / 140737488355328| ≤ 1 / 140737488355328
      --> b : PART k n p (q - p) = ∑ i ∈ range n, kink (sig (k + i)) (sig (k + i + 1)) (E i)  ⊢ (long)
      rw [b]; refine K fun i h => ?_
      --> e : Eval F CHUNK a✝ h✝ j nc tier gain rel0;  h : i < n  ⊢ Near (δ c) (E i) (B (k + i + 1))
      obtain ⟨_, t, m, a, U, T⟩ := a i h
      --> e : Eval F CHUNK a✝¹ h✝ j nc tier gain rel0;  t : ℝ;  m : 0 ≤ w✝ ∧ w✝ ≤ 1;  a : Ev F ε (E i) t
      --> U : ↑(ups (k + i + 1)) = ↑(ups (k + 1)) + w✝ * (↑(ups (k + n)) - ↑(ups (k + 1)))
      --> T : |t - (↑p + w✝ * ↑(q - p)) / 140737488355328| ≤ 1 / 140737488355328
      refine N _ _ a ?_
      --> ⊢ |aff j nc (↑(back (k + i + 1) yb t0 dl (recip dl lam) lam) / 140737488355328) - t| ≤ 2 / 140737488355328 + ↑nc / 256 * dx c
      have D := d1 v.1 c (k + 1) (k + i + 1) (k + n) _ ω[l, r, h] m (by
        --> ⊢ kn (k + i + 1) = kn (k + 1) + w✝ * (kn (k + n) - kn (k + 1))
        rw [kn, kn, kn, U, show (k + i + 1) / 32 = c from ω[l, r, h], show (k + 1) / 32 = c from ω[l, r, h], show (k + n) / 32 = c from ω[l, r]]; /-> ⊢ ↑(clen c) * (↑(ups (k + 1)) + w✝ * (↑(ups (k + n)) - ↑(ups (k + 1)))) + 65536 * ↑(cy c) = ↑(clen c) * ↑(ups (k + 1)) + 65536 * ↑(cy c) + w✝ * (↑(clen c) * ↑(ups (k + n)) + 65536 * ↑(cy c) - (↑(clen c) * ↑(ups (k + 1)) + 65536 * ↑(cy c))) -/ ring)
      --> D : |↑(back (k + 1) yb t0 dl (recip dl lam) lam) / 140737488355328 + w✝ * (↑(back (k + n) yb t0 dl (recip dl lam) lam) / 140737488355328 - ↑(back (k + 1) yb t0 dl (recip dl lam) lam) / 140737488355328) - ↑(back (k + i + 1) yb t0 dl (recip dl lam) lam) / 140737488355328| ≤ dx c
      unfold aff at p0 p1 ⊢; push_cast [w] at T
      --> p0 : p < 140737488355328 ∧ |(↑j + … / 140737488355328) * ↑nc / 256 - ↑p / 140737488355328| ≤ 1 / 140737488355328
      --> p1 : q < 140737488355328 ∧ |(↑j + … / 140737488355328) * ↑nc / 256 - ↑q / 140737488355328| ≤ 1 / 140737488355328
      --> T : |t - (↑p + w✝ * (↑q - ↑p)) / 140737488355328| ≤ 1 / 140737488355328
      --> ⊢ |(↑j + … / 140737488355328) * ↑nc / 256 - t| ≤ …
      lin! [T, amul (ab m.1) p1.2, amul (ab (sub_nonneg.2 m.2)) p0.2, amul (ab (nn nc)) D]
    --> w : (tier = 0 ∧ klo < 32 * c ∧ 32 * c + 32 < khi) ∧ place (back k yb t0 dl (recip dl lam) lam) j nc ≤ place (back (k + n + 1) yb t0 dl (recip dl lam) lam) j nc
    --> ⊢ (long)
    rw [if_pos w]
    obtain ⟨rfl, rfl⟩ : k = 32 * c ∧ n = 31 := ω[w, l, r]
    have p0 := P (32 * c); have p1 := P (32 * c + 31 + 1)
    --> p0 : place (back (32 * c) yb t0 dl (recip dl lam) lam) j nc < 140737488355328 ∧ |aff j nc (↑(back (32 * c) yb t0 dl (recip dl lam) lam) / 140737488355328) - ↑(place (back (32 * c) yb t0 dl (recip dl lam) lam) j nc) / 140737488355328| ≤ 1 / 140737488355328
    --> p1 : place (back (32 * c + 31 + 1) yb t0 dl (recip dl lam) lam) j nc < 140737488355328 ∧ |aff j nc (↑(back (32 * c + 31 + 1) yb t0 dl (recip dl lam) lam) / 140737488355328) - ↑(place (back (32 * c + 31 + 1) yb t0 dl (recip dl lam) lam) j nc) / 140737488355328| ≤ 1 / 140737488355328
    --> ⊢ (long)
    generalize place (BACK (32 * c)) j nc = p, place (BACK (32 * c + 31 + 1)) j nc = q at p0 p1 w K ⊢
    --> p q : ℕ;  p0 : p < 140737488355328 ∧ |… - ↑p / 140737488355328| ≤ 1 / 140737488355328
    --> p1 : q < 140737488355328 ∧ |… - ↑q / 140737488355328| ≤ 1 / 140737488355328
    --> w : (tier = 0 ∧ klo < 32 * c ∧ 32 * c + 32 < khi) ∧ p ≤ q
    --> K : ∀ {E : ℕ → ℕ}, … → … ≤ ↑(finish c (… + sig (32 * c + 31) * EV q) (31 * 576460752303423488 + sig (32 * c) * EV p) (EV p) (EV q) … sg gain)
    --> ⊢ (long)
    obtain ⟨E, a, b⟩ := W w.1.1 c p (q - p) ω[p0.1, p1.1]
    --> e : Eval F CHUNK a✝ h j nc tier gain rel0;  E : ℕ → ℕ
    --> a : ∀ (k : ℕ), Ev F ε (E k) (↑(p * 65536 + (q - p) * ups k) / 9223372036854775808)
    --> b : WHOLE c p (q - p) = ∑ i ∈ range 31, kink (sig (32 * c + i)) (sig (32 * c + i + 1)) (E (32 * c + i + 1))
    --> ⊢ (long)
    rw [b]; refine K fun i h => N _ _ (a _) ?_
    --> e : Eval F CHUNK a✝ h✝ j nc tier gain rel0;  h : i < 31
    --> ⊢ |aff j nc (↑(back (32 * c + i + 1) yb t0 dl (recip dl lam) lam) / 140737488355328) - ↑(p * 65536 + (q - p) * ups (32 * c + i + 1)) / 9223372036854775808| ≤ 2 / 140737488355328 + ↑nc / 256 * dx c
    have m : U01 (ups (32 * c + i + 1) / 65536 : ℝ) := λ[ups_eq (32 * c + i + 1)]
    unfold aff at p0 p1 ⊢; rw [add_assoc _ 31] at p1; push_cast [w.2] at p1 ⊢
    --> p0 : p < 140737488355328 ∧ |(↑j + … / 140737488355328) * ↑nc / 256 - ↑p / 140737488355328| ≤ 1 / 140737488355328
    --> p1 : q < 140737488355328 ∧ |(↑j + ↑(back (32 * c + 32) yb t0 dl (recip dl lam) lam) / 140737488355328) * ↑nc / 256 - ↑q / 140737488355328| ≤ 1 / 140737488355328
    --> ⊢ |(↑j + … / 140737488355328) * ↑nc / 256 - (↑p * 65536 + (↑q - ↑p) * ↑(ups (32 * c + i + 1))) / 9223372036854775808| ≤ …
    lin! [amul (ab m.1) p1.2, amul (ab (sub_nonneg.2 m.2)) p0.2, amul (ab (nn nc)) (d1 w.1.1 c (32 * c) (32 * c + i + 1) (32 * c + 32) _ ω[h, w] m (by
      --> _h✝¹ : |↑(ups (32 * c + i + 1)) / 65536 * ((↑j + ↑(back (32 * c + 32) yb t0 dl (recip dl lam) lam) / 140737488355328) * ↑nc / 256 - ↑q / 140737488355328)| ≤ ↑(ups (32 * c + i + 1)) / 65536 * (1 / 140737488355328)
      --> _h✝ : |(1 - ↑(ups (32 * c + i + 1)) / 65536) * ((↑j + ↑(back (32 * c) yb t0 dl (recip dl lam) lam) / 140737488355328) * ↑nc / 256 - ↑p / 140737488355328)| ≤ (1 - ↑(ups (32 * c + i + 1)) / 65536) * (1 / 140737488355328)
      --> ⊢ kn (32 * c + i + 1) = kn (32 * c) + ↑(ups (32 * c + i + 1)) / 65536 * (kn (32 * c + 32) - kn (32 * c))
      rw [← mul_add_one 32, kn_chunk ω[w, ok], kn_chunk ω[w, ok], kn, show (32 * c + i + 1) / 32 = c from ω[h], show cy (c + 1) = cy c + clen c by simpa using (knot_ok (k := 32 * c) ω[w, ok]).2.1]; /-> ⊢ ↑(clen c) * ↑(ups (32 * c + i + 1)) + 65536 * ↑(cy c) = 65536 * ↑(cy c) + ↑(ups (32 * c + i + 1)) / 65536 * (65536 * ↑(cy c + clen c) - 65536 * ↑(cy c)) -/ lin! []))]
  set φ := fun x => phi F (aff j nc x)
  --> ⊢ 36028797018963968 + ↑gain / 4611686018427387904 * (sn sg * S φ g 0 1 - …) ≤ …
  have lφ : Lip φ := by fun_prop
  have I (k : ℕ) : B k = ar F (aff j nc 0) + nc / 256 * S φ (min · (XX k)) 0 1 := by
    rw [← S_adds _ _ _ (XX k), (apS φ (min · (XX k))).eqOn (apS φ fun x => x) (u k).1 fun x y _ p q => by simp [q, p.trans q],
      (apS φ (min · (XX k))).eqOn (.self fun _ _ => 0) (u k).2 fun x y p q _ => by simp [p, p.trans q], add_zero,
      ((apS φ fun x => x).smul _).eq ((apS (phi F) fun x => x).comp (@lip_aff j nc)) _ _ fun _ _ => by unfold φ aff; /-> ⊢ ↑nc / 256 * (phi F ((↑j + x✝¹) * ↑nc / 256) * (x✝ - x✝¹)) = phi F ((↑j + x✝¹) * ↑nc / 256) * ((↑j + x✝) * ↑nc / 256 - (↑j + x✝¹) * ↑nc / 256) -/ ring]
    --> ⊢ B k = ar F (aff j nc 0) + S (phi F) (fun x => x) (aff j nc 0) (aff j nc …)
    exact (S_adds ..).symm
  have n0 := Nat.pos_of_dvd_of_pos e.dvd ω[]
  --> n0 : 0 < nc
  rw [sum_congr rfl (g := fun k => nc / 256 * (sn sg * (s k * (S φ (min · (XX (k + 1))) 0 1 + -1 * S φ (min · (XX k)) 0 1)) - F.sup / 2048 * (2.4 * AA k * (rel0 / 2~48 + dx (k / 32)))))
    fun k _ => by rw [I, I]; unfold δ; ring, ← mul_sum, sum_sub_distrib, ← mul_sum, ← mul_sum] at T
  --> T : … + ↑gain / 4611686018427387904 * (↑nc / 256 * (sn sg * ∑ i ∈ Ico klo khi, s i * (S φ (fun x => min x (↑(back (i + 1) yb t0 dl (recip dl lam) lam) / 140737488355328)) 0 1 + -1 * S φ (fun x => min x (↑(back i yb t0 dl (recip dl lam) lam) / 140737488355328)) 0 1) - ↑F.sup / 2048 * ∑ i ∈ Ico klo khi, 2.4 * (↑(rabs i) / 65536 * ↑dl) * (↑rel0 / 281474976710656 + dx (i / 32)))) ≤ …
  set d := fun x => g x - ∑ k ∈ Ico klo khi, s k * ramp x (XX k) (XX (k + 1))
  have ld : Lip d := by fun_prop
  have b := amul (sn_le sg) (S_le (φ := φ) (M := F.sup / 2048) zero_le_one (fun x a b => (e.o.bound (e.unit ⟨a, b⟩)).trans λ[e.o.mx_le]) d)
  --> b : |sn sg * S φ d 0 1| ≤ 1 * (↑F.sup / 2048 * tv d 0 1)
  rw [(apS φ g).eq ((apS φ d).add (.sum (Ico klo khi) fun k => ((apS φ (min · (XX (k + 1)))).add ((apS φ (min · (XX k))).smul (-1))).smul (s k))) 0 1 fun x y => by
    --> E : tv d 0 1 + ∑ k ∈ Ico klo khi, 2.4 * (↑(rabs k) / 65536 * ↑dl) * (↑rel0 / 281474976710656 + dx (k / 32)) + ↑rel1 / 576460752303423488 * tv g 0 1 ≤ y✝
    --> x : ℝ
    --> ⊢ φ x * (g y - g x) = φ x * (d y - d x) + ∑ i ∈ Ico klo khi, s i * (φ x * (min y (↑(back (i + 1) yb t0 dl (recip dl lam) lam) / 140737488355328) - min x (↑(back (i + 1) yb t0 dl (recip dl lam) lam) / 140737488355328)) + -1 * (φ x * (min y (↑(back i yb t0 dl (recip dl lam) lam) / 140737488355328) - min x (↑(back i yb t0 dl (recip dl lam) lam) / 140737488355328))))
    rw [sum_congr rfl (g := fun k => φ x * (s k * ramp y (XX k) (XX (k + 1)) - s k * ramp x (XX k) (XX (k + 1)))) fun _ _ => by unfold ramp; ring, ← mul_sum, sum_sub_distrib]; unfold d; ring, chunksum, Nat.cast_mul, Nat.cast_div_charZero e.dvd, mul_div, le_div_iff₀ (by positivity)]
  lin! [T, amul (ab (nn (gain * nc))) b, mm E (nn (gain * nc * F.sup))]
lemma Eval.famval {M : V → V} (L : Lift M H) (p0 : Pt (M (vec a)) lo0 hi0 f0) (p1 : Pt (M (vec (a + h))) lo1 hi1 f1) (p2 : Pt (M (vec (a + 2 * h))) lo2 hi2 f2) (l : Lip ψ)
    (w : ∀ x, U01 x → |ψ x| ≤ F.sup / 2048 ∧ |ψ x - phi F x| ≤ F.sup * rel1 / 2~70) :
    Up (sn sg * gain / 2~62 * S ψ (fun t => Ly.G 2~62 (H (F.a + 2 * F.h * t))) (aff j nc 0) (aff j nc 1)) (famval CHUNK lo0 hi0 f0 lo1 hi1 f1 lo2 hi2 f2 klo khi a h j nc tier sg gain F.sup rel0 rel1) := by
  have lH := L.lip
  --> lH : Lip H
  rw [← S_comp l (by fun_prop) lip_aff]; body famval_eq
  --> dl yb lam s v : ℕ;  dl_eq : dl = span lo0 f0 lo2 hi2 f2;  yb_eq : yb = cy0 (klo / 32)
  --> lam_eq : lam = hlam (span lo0 f0 lo1 hi1 f1) dl
  --> s_eq : s = status lo0 hi0 f0 lo1 hi1 f1 lo2 hi2 f2 a h 4611686018427387904 klo khi lam tier rel0 rel1 1
  --> v_eq : v = if s % 2 = 1 then chunksum CHUNK klo khi yb (start lo0 f0 4611686018427387904 yb) dl (recip dl lam) lam (mulr dl lam 1073741824) (mulr dl (9223372036854775808 - lam) 1073741824) j nc sg else 36028797018963968
  --> ⊢ Up (sn sg * ↑gain / 4611686018427387904 * S (fun x => ψ (aff j nc x)) (fun x => Ly.G 4611686018427387904 (H (↑F.a + 2 * ↑F.h * aff j nc x))) 0 1) (pack v (smul (s / 2) (F.sup / 512 + 1) (4294967296 / gain)))
  refine up_pack fun b => ?_
  --> b : smul (s / 2) (F.sup / 512 + 1) (4294967296 / gain) < 288230376151711744
  --> ⊢ sn sg * ↑gain / 4611686018427387904 * … + 36028797018963968 ≤ ↑v + ↑…
  obtain ⟨b, c⟩ := smul_gain e.G b
  --> b : ↑(s / 2) * ↑(F.sup / 512 + 1) * ↑gain / (↑4294967296 * 4294967296) ≤ ↑(smul (s / 2) (F.sup / 512 + 1) (4294967296 / gain))
  --> c : s / 2 < 288230376151711744
  have f := status_spec L p0 p1 p2 (.inr rfl) s_eq ω[c, e.top, e.le]
  --> f : if s % 2 = 1 then Fit (fun x => Ly.G 4611686018427387904 (H (↑a + 2 * ↑h * x))) klo khi (cy (klo / 32)) (start lo0 f0 4611686018427387904 (cy (klo / 32))) (span lo0 f0 lo2 hi2 f2) lam tier rel0 rel1 1 ↑(s / 2) ∧ ∀ (t : ℝ), 0 ≤ t ∧ t ≤ 1 → Gn M (↑a + 2 * ↑h * t) = Gn M ↑a + (Gn M (↑a + 2 * ↑h) - Gn M ↑a) * t else tv (fun x => Ly.G 4611686018427387904 (H (↑a + 2 * ↑h * x))) 0 1 ≤ ↑(s / 2)
  simp only [e.at, plain] at yb_eq ⊢
  --> yb_eq : yb = cy (klo / 32)
  --> ⊢ sn sg * ↑gain / 4611686018427387904 * S (fun x => ψ (aff j nc x)) (fun x => Ly.G 4611686018427387904 (H (↑a + 2 * ↑h * x))) 0 1 + 36028797018963968 ≤ …
  rw [← yb_eq, ← dl_eq] at f
  --> f : if s % 2 = 1 then Fit … klo khi yb (start lo0 f0 4611686018427387904 yb) dl lam tier rel0 rel1 1 ↑(s / 2) ∧ … else …
  set g := fun x => Ly.G 2~62 (H (a + 2 * h * x))
  --> ⊢ sn sg * ↑gain / 4611686018427387904 * S (fun x => ψ (aff j nc x)) g 0 1 + 36028797018963968 ≤ …
  have lg : Lip g := by fun_prop
  have m := mm (nn (s / 2 * gain)) (show F.sup / 512 ≤ ((F.sup / 512 + 1 : ℕ) : ℝ) from λ[])
  --> m : 0 ≤ (↑(s / 2 * gain) - 0) * (↑(F.sup / 512 + 1) - ↑F.sup / 512)
  split_ifs at f v_eq
  --> h✝ : s % 2 = 1
  --> f : Fit g klo khi yb (start lo0 f0 4611686018427387904 yb) dl lam tier rel0 rel1 1 ↑(s / 2) ∧ ∀ (t : ℝ), 0 ≤ t ∧ t ≤ 1 → Gn M (↑a + 2 * ↑h * t) = Gn M ↑a + (Gn M (↑a + 2 * ↑h) - Gn M ↑a) * t
  --> v_eq : v = chunksum CHUNK klo khi yb (start lo0 f0 4611686018427387904 yb) dl (recip dl lam) lam (mulr dl lam 1073741824) (mulr dl (9223372036854775808 - lam) 1073741824) j nc sg
  · rw [(apS (fun x => ψ (aff j nc x)) g).eq ((apS (fun x => ψ (aff j nc x) - phi F (aff j nc x)) g).add (apS (fun x => phi F (aff j nc x)) g))]
    --> ⊢ sn sg * ↑gain / 4611686018427387904 * (S (fun x => ψ (aff j nc x) - phi F (aff j nc x)) g 0 1 + S (fun x => phi F (aff j nc x)) g 0 1) + 36028797018963968 ≤ …
    lin! [b, m, v_eq, e.sum f.1 lg sg, amul (amul (sn_le sg) (ab (nn gain))) (S_le zero_le_one (fun x a b => (w _ (e.unit ⟨a, b⟩)).2) g)]
  --> h✝ : ¬s % 2 = 1;  f : tv g 0 1 ≤ ↑(s / 2);  v_eq : v = 36028797018963968
  · lin! [b, m, v_eq, mm f (nn (gain * F.sup)), amul (amul (sn_le sg) (ab (nn gain))) (S_le zero_le_one (fun x a b => (w _ (e.unit ⟨a, b⟩)).1) g)]
end Ly

end
end

section -- Ly.Probe

/-! Bounds on the terms of the series, over an interval. -/
noncomputable section
namespace Ly
open Finset Numerics
variable {x y p q M : ℝ} {a b h j k n v w w0 w1 w2 w3 nc sg gain tier rel0 kind ta tc pb tol : ℕ} {F : Frame} {g φ : ℝ → ℝ} {CH FR : ℕ → ℕ}

noncomputable def Bf (φ g : ℝ → ℝ) (a b : ℝ) (ta tc : ℕ) : ℝ := S φ g a b + ta * (φ a * g a) - tc * (φ b * g b)
lemma Bf_le (l : Lip φ) (lg : Lip g) (w : ∀ x, |g x| ≤ M) (r : p ≤ q) (t : ta ≤ 1 ∧ tc ≤ 1) : |Bf φ g p q ta tc| ≤ M * (tv φ p q + (1 - ta : ℕ) * |φ p| + (1 - tc : ℕ) * |φ q|) := by
  have (t : ℕ) (h : t ≤ 1) (x : ℝ) := amul (ab (sub_nonneg.2 (cle h))) (amul (le_refl |φ x|) (w x))
  --> this : ∀ t ≤ 1, ∀ (x : ℝ), |(↑1 - ↑t) * (φ x * g x)| ≤ (↑1 - ↑t) * (|φ x| * M)
  rw [Bf, Nat.cast_sub t.1, Nat.cast_sub t.2, abs_le]; /-> ⊢ -(M * (tv φ p q + (↑1 - ↑ta) * |φ p| + (↑1 - ↑tc) * |φ q|)) ≤ S φ g p q + ↑ta * (φ p * g p) - ↑tc * (φ q * g q) ∧ S φ g p q + ↑ta * (φ p * g p) - ↑tc * (φ q * g q) ≤ M * (tv φ p q + (↑1 - ↑ta) * |φ p| + (↑1 - ↑tc) * |φ q|) -/ lin! [S_parts l lg p q, S_le r (fun x _ _ => w x) φ, this _ t.1 p, this _ t.2 q]
lemma Up.mono (h : Up x v) (l : y ≤ x) : Up y v := fun r => λ[h r, l]
lemma up_zero : Up 0 2~63 := fun _ => by norm_num
lemma flatten_spec (G : gain ∣ 2~24) (e : flatten v gain < 2~58) : gain * v * SUPR / 2~73 ≤ (flatten v gain : ℝ) := by
  rw [flatten_eq] at *; /-> e : smul 70268813246464 v (268435456 / gain) < 288230376151711744  ⊢ ↑gain * ↑v * 575642118115033088 / 9444732965739290427392 ≤ ↑(smul 70268813246464 v (268435456 / gain)) -/ exact le_of_eq_of_le (by norm_num; ring) (smul_gain G e).1

variable [Fact Facts]
lemma up_none : Up x 255 := fun h => absurd fact4.1 (by simpa [rad_eq] using h)
noncomputable def KK (kind : ℕ) : ℝ → ℝ := if kind < 2 then RR else G 2~62
@[fun_prop] lemma lip_KK : Lip (KK kind) := by unfold KK; /-> ⊢ Lip (if kind < 2 then RR else G 4611686018427387904) -/ split_ifs <;> fun_prop
noncomputable def val (n w kind a b ta tc : ℕ) : ℝ := sn kind * Bf (res 0) (fun x => KK kind (Hw n w x)) a b ta tc / 2~62
lemma val_sum (n w kind : ℕ) (a t : ℕ → ℕ) (k : ℕ) : ∑ j ∈ range k, val n w kind (a j) (a (j + 1)) (t j) (t (j + 1)) = val n w kind (a 0) (a k) (t 0) (t k) := by
  induction k with
  --> ⊢ ∑ j ∈ range 0, val n w kind (a j) (a (j + 1)) (t j) (t (j + 1)) = val n w kind (a 0) (a 0) (t 0) (t 0)
  | zero => simp [val, Bf, S]
  --> e : ∑ j ∈ range k, val n w kind (a j) (a (j + 1)) (t j) (t (j + 1)) = val n w kind (a 0) (a k) (t 0) (t k)
  --> ⊢ ∑ j ∈ range (k + 1), … = val n w kind (a 0) (a (k + 1)) (t 0) (t (k + 1))
  | succ k e => rw [sum_range_succ, e]; simp only [val, Bf, S]; ring
lemma val_le (k : kind < 2) (l : a ≤ b) : val n w kind a b 0 0 ≤ SUPR / 2~73 * (tv (res 0) a b + |res 0 a| + |res 0 b|) := by
  rw [val, KK, if_pos k]
  --> ⊢ sn kind * Bf (res 0) (fun x => RR (Hw n w x)) (↑a) (↑b) 0 0 / 4611686018427387904 ≤ …
  have := amul (sn_le kind) (Bf_le (@lip_res 0 _) (by fun_prop) (fun x => RR_le (Hw n w x)) (cle l) (ta := 0) (tc := 0) ω)
  --> this : |sn kind * Bf (res 0) (fun x => RR (Hw n w x)) (↑a) (↑b) 0 0| ≤ 1 * (575642118115033088 / 2048 * (tv (res 0) ↑a ↑b + ↑(1 - 0) * |res 0 ↑a| + ↑(1 - 0) * |res 0 ↑b|))
  rw [Nat.sub_zero] at this; /-> this : … ≤ 1 * (575642118115033088 / 2048 * (tv (res 0) ↑a ↑b + ↑1 * |res 0 ↑a| + ↑1 * |res 0 ↑b|)) -/ lin! [this]
lemma val_frame (F : Frame) (e : F.a + 2 * F.h * p = a ∧ F.a + 2 * F.h * q = b) :
    val n w kind a b ta tc = sn kind * Bf (fun t => res 0 (F.a + 2 * F.h * t)) (fun t => KK kind (Hw n w (F.a + 2 * F.h * t))) p q ta tc / 2~62 := by
  rw [val, Bf, ← e.1, ← e.2, ← S_comp (H := fun t => F.a + 2 * F.h * t), Bf] <;> fun_prop
lemma Ok.term (o : Ok F) (z : F.tb = 0) (k : kind < 2) (e : F.a + 2 * F.h * p = a ∧ F.a + 2 * F.h * q = b) (l : 0 ≤ p ∧ p ≤ q ∧ q ≤ 1) (t : ta ≤ 1 ∧ tc ≤ 1) :
    val n w kind a b ta tc ≤ sn kind * Bf (phi F) (fun t => RR (Hw n w (F.a + 2 * F.h * t))) p q ta tc / 2~62 + F.err * SUPR / 2~72 := by
  obtain ⟨_, d, ld, r, u, v⟩ := o.near
  --> w✝ : ℤ;  d : ℝ → ℝ;  ld : Lip d
  --> r : ∀ (t : ℝ), res F.tb (↑F.a + 2 * ↑F.h * t) = phi F t + d t + ↑w✝ * (131072 * ↑F.tb)
  --> u : ∀ (p : ℝ), 0 ≤ p ∧ p ≤ 1 → |d p| ≤ ↑F.err ∧ |d p| ≤ ↑F.sup * ↑F.rel1 / 1180591620717411303424
  --> v : ∀ (p q : ℝ), 0 ≤ p → p ≤ q → q ≤ 1 → |d p| + tv d p q ≤ ↑F.err ∧ tv (res F.tb) (↑F.a + 2 * ↑F.h * p) (↑F.a + 2 * ↑F.h * q) ≤ tv (phi F) p q + tv d p q
  simp only [z, Nat.cast_zero, mul_zero, add_zero] at r
  --> r : ∀ (t : ℝ), res 0 (↑F.a + 2 * ↑F.h * t) = phi F t + d t
  simp only [val_frame F e, KK, if_pos k, r]
  --> ⊢ sn kind * Bf (fun t => phi F t + d t) … p q ta tc / 4611686018427387904 ≤ sn kind * Bf (phi F) (fun t => RR (Hw n w (↑F.a + 2 * ↑F.h * t))) p q ta tc / 4611686018427387904 + …
  set g := fun t => RR (Hw n w (F.a + 2 * F.h * t))
  --> ⊢ sn kind * Bf (fun t => phi F t + d t) g p q ta tc / 4611686018427387904 ≤ sn kind * Bf (phi F) g p q ta tc / 4611686018427387904 + …
  have lg : Lip g := by fun_prop
  have := Bf_le ld lg (fun _ => RR_le _) l.2.1 t
  --> this : |Bf d g p q ta tc| ≤ 575642118115033088 / 2048 * (tv d p q + ↑(1 - ta) * |d p| + ↑(1 - tc) * |d q|)
  grw [Nat.sub_le, Nat.sub_le] at this
  --> this : |Bf d g p q ta tc| ≤ 575642118115033088 / 2048 * (tv d p q + ↑1 * |d p| + ↑1 * |d q|)
  unfold Bf at this ⊢; rw [(apS _ g).eq ((apS (phi F) g).add (apS d g))]
  --> this : |S d g p q + ↑ta * (d p * g p) - ↑tc * (d q * g q)| ≤ …
  --> ⊢ sn kind * (S (phi F) g p q + S d g p q + ↑ta * ((fun t => phi F t + d t) p * g p) - ↑tc * ((fun t => phi F t + d t) q * g q)) / 4611686018427387904 ≤ sn kind * (S (phi F) g p q + ↑ta * (phi F p * g p) - ↑tc * (phi F q * g q)) / 4611686018427387904 + …
  lin! [amul (sn_le kind) this, u q λ[l], (v p q l.1 l.2.1 l.2.2).1]
lemma Ok.edge (o : Ok F) (G : gain ∣ 2~24) {u : V} (e : ∀ f < 5, Pts u CH FR pb j 2~62 f) (d : Dir u x) (l : k ≤ F.m + 1) :
    Up (-sn sg * gain / 2~62 * (phi F (PS k) * RR x)) (edge CH FR pb j (F.VL k) sg gain F.sup tol) := by
  obtain ⟨X, q⟩ : ∃ X, unwind (rsum CH FR pb j 2~62) = X := ⟨_, rfl⟩
  body edge_eq, q, corner_eq
  --> g : ℕ;  g_eq : g = min (hconv X 0 2251799813685248 tol) 2251799813685248
  --> ⊢ Up … (pack (sadd 36028797018963968 (mulr (adiff (F.VL k) 2305843009213693952 / 512) (adiff g 1125899906842624) (4294967296 / gain)) (ge (F.VL k) 2305843009213693952 + (ge g 1125899906842624 + sg)) + 3) (smul (rerr CH FR pb j 4611686018427387904 + within X g tol) (F.sup / 512 + 1) (4294967296 / gain) + (gain / 256 + 1)))
  refine up_pack fun b => ?_
  --> b : smul (rerr CH FR pb j 4611686018427387904 + within X g tol) (F.sup / 512 + 1) (4294967296 / gain) + (gain / 256 + 1) < 288230376151711744
  --> ⊢ … * (phi F (ps (F.KS k)) * RR x) + 36028797018963968 ≤ ↑… + ↑…
  obtain ⟨b, c⟩ := smul_gain G (Nat.lt_of_add_right_lt b)
  --> b : ↑… * ↑(F.sup / 512 + 1) * ↑gain / (↑4294967296 * 4294967296) ≤ ↑(smul (rerr CH FR pb j 4611686018427387904 + within X g tol) (F.sup / 512 + 1) (4294967296 / gain))
  --> c : rerr CH FR pb j 4611686018427387904 + within X g tol < 288230376151711744
  obtain ⟨i, r⟩ := rsum_spec e d (.inr rfl) ω[c]
  --> i : ℤ
  --> r : |res 4611686018427387904 x - Ly.logs 4611686018427387904 x - ↑i * (131072 * ↑4611686018427387904) - rsum CH FR pb j 4611686018427387904| ≤ ↑(rerr CH FR pb j 4611686018427387904)
  have w := guard (within_eq X g tol) ω[c]
  --> w : |X - ↑g| ≤ ↑tol ∧ within X g tol = tol
  expand q.symm.trans (unwind_eq _)
  --> y : ℝ
  --> y_eq : y = rsum CH FR pb j 4611686018427387904 - 2774368288604728832 * 131072 + 4835703278458516698824704
  --> E : X = y - ↑(hconv (y / 604462909807314587353088) 0 16 1) * 604462909807314587353088 + 1125899906842624
  have s := RR_le x; rw [Ly.logs, if_neg ω[]] at r; generalize hconv _ 0 16 1 = t at E
  --> r : |res 4611686018427387904 x - -(2774368288604728832 * 131072) - … - rsum CH FR pb j 4611686018427387904| ≤ …
  --> s : |RR x| ≤ 575642118115033088 / 2048;  t : ℕ
  --> E : X = y - ↑t * 604462909807314587353088 + 1125899906842624
  have : res_sup.choose < i + t - 7 ∧ i + t - 9 < res_sup.choose := by rify; /-> ⊢ ↑⋯.choose < ↑i + ↑t - 7 ∧ ↑i + ↑t - 9 < ↑⋯.choose -/ lin! [s, RR.eq_1 x, r, w, E, y_eq, c, g_eq]
  have : res_sup.choose = i + t - 8 := ω[this]
  have R : |RR x - (g - 2~50)| ≤ (rerr CH FR pb j 2~62 + within X g tol : ℕ) := by rw [RR, this]; push_cast; /-> ⊢ |res 4611686018427387904 x - (↑i + ↑t - 8) * 604462909807314587353088 - (↑g - 1125899906842624)| ≤ ↑(rerr CH FR pb j 4611686018427387904) + ↑(within X g tol) -/ lin! [r, w, E, y_eq]
  obtain ⟨d, q⟩ := gain_ok G 2~32
  --> d : 4294967296 / gain ∣ 4294967296
  --> q : ∀ (x : ℝ), x / (↑(4294967296 / gain) * 4294967296) = x * ↑gain / (↑4294967296 * 4294967296)
  grw [Nat.cast_add, Nat.cast_add, ← b, mulr_def, ← le_sadd _ _ _ _ _ d, q, sn_add, sn_add]
  --> ⊢ … ≤ ↑36028797018963968 - sn (ge (F.VL k) 2305843009213693952) * (sn (ge g 1125899906842624) * sn sg) * ↑… * ↑(adiff g 1125899906842624) * ↑gain / (↑4294967296 * 4294967296) - 3 + ↑3 + (↑… * ↑(F.sup / 512 + 1) * ↑gain / (↑4294967296 * 4294967296) + ↑(gain / 256 + 1))
  have V : |sn (ge (F.VL k) 2~61) * (adiff (F.VL k) 2~61 / 512 : ℕ) + 4 * phi F (PS k)| ≤ 100 := by
    unfold ge; /-> ⊢ |sn (if 2305843009213693952 ≤ F.VL k then 1 else 0) * … + 4 * phi F (ps (F.KS k))| ≤ 100 -/ split_ifs with h <;> simp [adiff_def, h, le_of_not_ge] <;> lin! [o.vl l]
  have U := amul (sn_le (ge (F.VL k) 2~61)) ((ab (nn _)).trans (cle (show adiff (F.VL k) 2~61 / 512 ≤ F.sup / 512 + 1 from ω[adiff_def (F.VL k) 2~61, o.peak l, o.basic])))
  --> U : |sn (ge (F.VL k) 2305843009213693952) * ↑(adiff (F.VL k) 2305843009213693952 / 512)| ≤ 1 * ↑(F.sup / 512 + 1)
  have n := amul (sn_le sg) (ab (nn gain))
  --> n : |sn sg * ↑gain| ≤ 1 * ↑gain
  generalize adiff (F.VL k) 2~61 / 512 = v at *
  --> v : ℕ;  V : |sn (ge (F.VL k) 2305843009213693952) * ↑v + 4 * phi F (ps (F.KS k))| ≤ 100
  --> U : |sn (ge (F.VL k) 2305843009213693952) * ↑v| ≤ 1 * ↑(F.sup / 512 + 1)
  --> ⊢ … ≤ ↑36028797018963968 - … * ↑v * ↑(adiff g 1125899906842624) * ↑gain / (↑4294967296 * 4294967296) - 3 + ↑3 + …
  lin! [amul n (amul V s), amul n (amul U R), congr(sn sg * gain * sn (ge (F.VL k) 2~61) * v * $(sn_ge g 2~50))]
/-- The arguments that describe a term are in range. -/
noncomputable abbrev Args (n kind ta tc : ℕ) : Prop := n ≤ 120 ∧ kind < 4 ∧ (ta ≤ 1 ∧ tc ≤ 1) ∧ (2 ≤ kind → ta = 0 ∧ tc = 0)
lemma Eval.value {CHUNK} (e : Eval F CHUNK a h j nc tier gain rel0) (z : F.tb = 0) (A : Args n kind ta tc) {nf ea eb prec fl : ℕ} (Fl : fl = 1 ∧ ta = 0 ∧ tc = 0 ∨ fl = 0 ∧ kind < 2) {RS klo khi : ℕ → ℕ} (T : ta = 0 ∧ tc = 0 ∨ j = 0 ∧ nc = 256)
    (N : nf = if kind < 2 then 5 else 1) (B : pb = 3 * ((n + 4) / 5)) (C : ∀ i, CH i = (chain (before CH i) i 6)⟦⟧ 4096 a h 0) (W : wide CH (pb + 3 * nf) 2~60 = 0)
    (D : ∀ i, FR i = (fine (CH (2 * (pb + i))) (CH (2 * (pb + i) + 1)) i prec)⟦⟧ 4096 a h)
    (R : ∀ f, RS f = Numerics.famval CHUNK (CH (2 * (pb + (3 * f + 0)))) (CH (2 * (pb + (3 * f + 0)) + 1)) (FR (3 * f + 0)) (CH (2 * (pb + (3 * f + 1)))) (CH (2 * (pb + (3 * f + 1)) + 1)) (FR (3 * f + 1))
      (CH (2 * (pb + (3 * f + 2)))) (CH (2 * (pb + (3 * f + 2)) + 1)) (FR (3 * f + 2)) (klo f) (khi f) a h j nc tier (kind + ge 1 (2 * f + kind)) gain F.sup rel0 (fl * F.rel1))
    (Ea : ea = if ta = 0 then 2~63 else edge CH FR pb 0 (F.VL 0) (kind + 1) gain F.sup tol) (Eb : eb = if tc = 0 then 2~63 else edge CH FR pb 2 (F.VL (F.m + 1)) kind gain F.sup tol) :
    Up (gain * val n WD kind a (a + 2 * h) ta tc) (combine RS nf ea eb ((1 - fl) * flatten (2 * F.err) gain)) := by
  have P (p : ℕ) (l : p < 3) (f : ℕ) (r : f < nf) := points_spec (tb := 2~62) (p := p) (f := f) C (by gr! [A, B, N, l, r, e.top]) (wide_spec W) D
  --> P : ∀ p < 3, ∀ f < nf, Pts (iw n (wd w0 w1 w2 w3) (vec (↑a + ↑p * ↑h))) CH FR pb p 4611686018427387904 f
  clear C D W B; generalize WD = w at *
  --> w : ℕ;  P : ∀ p < 3, ∀ f < nf, Pts (iw n w (vec (↑a + ↑p * ↑h))) CH FR pb p 4611686018427387904 f
  --> ⊢ Up (↑gain * val n w kind a (a + 2 * h) ta tc) (combine RS nf ea eb ((1 - fl) * flatten (2 * F.err) gain))
  have o := e.o; have L := lift_iw n w
  --> o : Ok F;  L : Lift (iw n w) (Hw n w)
  replace R (f : ℕ) (l : f < nf) {ψ} (lψ : Lip ψ) w : Up _ (RS f) := (congrArg _ (R f)).mpr <|
    e.famval ((lift_Hm 2~62 (f := f) (by gr! [l, N])).comp L) (by simpa [Pts] using P 0 ω[] f l) (by simpa [Pts] using P 1 ω[] f l) (P 2 ω[] f l) lψ w
  --> R : ∀ f < nf, ∀ {ψ : ℝ → ℝ}, Lip ψ → (∀ (x : ℝ), 0 ≤ x ∧ x ≤ 1 → |ψ x| ≤ ↑F.sup / 2048 ∧ |ψ x - phi F x| ≤ ↑F.sup * ↑(fl * F.rel1) / 1180591620717411303424) → Up (sn (kind + ge 1 (2 * f + kind)) * ↑gain / 4611686018427387904 * S ψ (fun t => Ly.G 4611686018427387904 (Hm 4611686018427387904 f (Hw n w (↑F.a + 2 * ↑F.h * t)))) (aff j nc 0) (aff j nc 1)) (RS f)
  have E : F.a + 2 * F.h * aff j nc 0 = a ∧ F.a + 2 * F.h * aff j nc 1 = (a + 2 * h : ℕ) := by simp [e.at]
  have R1 (q : fl = 1) (f : ℕ) (l : f < nf) := R f l (ψ := fun t => res 0 (F.a + 2 * F.h * t)) (by fun_prop) fun t i => by
    --> q : fl = 1;  f : ℕ;  l : f < nf;  t : ℝ;  i : 0 ≤ t ∧ t ≤ 1
    --> ⊢ |res 0 (↑F.a + 2 * ↑F.h * t)| ≤ ↑F.sup / 2048 ∧ |res 0 (↑F.a + 2 * ↑F.h * t) - phi F t| ≤ ↑F.sup * ↑(fl * F.rel1) / 1180591620717411303424
    obtain ⟨_, d, -, r, u, -⟩ := o.near
    --> w✝ : ℤ;  d : ℝ → ℝ
    --> r : ∀ (t : ℝ), res F.tb (↑F.a + 2 * ↑F.h * t) = phi F t + d t + ↑w✝ * (131072 * ↑F.tb)
    --> u : ∀ (p : ℝ), 0 ≤ p ∧ p ≤ 1 → |d p| ≤ ↑F.err ∧ |d p| ≤ ↑F.sup * ↑F.rel1 / 1180591620717411303424
    rw [z] at r; rw [q]; /-> r : ∀ (t : ℝ), res 0 (↑F.a + 2 * ↑F.h * t) = phi F t + d t + ↑w✝ * (131072 * ↑0)  ⊢ … ∧ … ≤ ↑F.sup * ↑(1 * F.rel1) / 1180591620717411303424 -/ lin! [r t, u t i, o.bound i, o.mx_le]
  --> R1 : fl = 1 → ∀ f < nf, Up (sn (kind + ge 1 (2 * f + kind)) * ↑gain / 4611686018427387904 * S (fun t => res 0 (↑F.a + 2 * ↑F.h * t)) (fun t => Ly.G 4611686018427387904 (Hm 4611686018427387904 f (Hw n w (↑F.a + 2 * ↑F.h * t)))) (aff j nc 0) (aff j nc 1)) (RS f)
  split_ifs at N with k <;> subst N; swap
  --> k : ¬kind < 2
  --> P : ∀ p < 3, ∀ f < 1, Pts (iw n w (vec (↑a + ↑p * ↑h))) CH FR pb p 4611686018427387904 f
  --> R : ∀ f < 1, ∀ {ψ : ℝ → ℝ}, Lip ψ → (∀ (x : ℝ), 0 ≤ x ∧ x ≤ 1 → |ψ x| ≤ ↑F.sup / 2048 ∧ |ψ x - phi F x| ≤ ↑F.sup * ↑(fl * F.rel1) / 1180591620717411303424) → Up (sn (kind + ge 1 (2 * f + kind)) * ↑gain / 4611686018427387904 * S ψ (fun t => Ly.G 4611686018427387904 (Hm 4611686018427387904 f (Hw n w (↑F.a + 2 * ↑F.h * t)))) (aff j nc 0) (aff j nc 1)) (RS f)
  --> R1 : fl = 1 → ∀ f < 1, …
  --> ⊢ Up (↑gain * val n w kind a (a + 2 * h) ta tc) (combine RS 1 ea eb ((1 - fl) * flatten (2 * F.err) gain))
  · rw [combine, if_pos rfl, val_frame F E, KK, if_neg k]
    --> ⊢ Up (↑gain * (sn kind * Bf (fun t => res 0 (↑F.a + 2 * ↑F.h * t)) (fun t => Ly.G 4611686018427387904 (Hw n w (↑F.a + 2 * ↑F.h * t))) (aff j nc 0) (aff j nc 1) ta tc / 4611686018427387904)) (RS 0)
    refine (R1 ω[Fl, k] 0 ω[]).mono (le_of_eq ?_)
    --> ⊢ ↑gain * … = sn (kind + ge 1 (2 * 0 + kind)) * ↑gain / 4611686018427387904 * S (fun t => res 0 (↑F.a + 2 * ↑F.h * t)) (fun t => Ly.G 4611686018427387904 (Hm 4611686018427387904 0 (Hw n w (↑F.a + 2 * ↑F.h * t)))) (aff j nc 0) (aff j nc 1)
    simp [Bf, A.2.2.2 ω[k], Hm, ge, show ¬kind ≤ 1 from ω[k]]; /-> ⊢ ↑gain * (sn kind * S … … (aff j nc 0) (aff j nc 1) / 4611686018427387904) = sn kind * ↑gain / 4611686018427387904 * S … (fun t => Ly.G 4611686018427387904 (Hw n w (↑F.a + 2 * ↑F.h * t))) (aff j nc 0) (aff j nc 1) -/ ring
  --> k : kind < 2
  --> P : ∀ p < 3, ∀ f < 5, Pts (iw n w (vec (↑a + ↑p * ↑h))) CH FR pb p 4611686018427387904 f
  --> R : ∀ f < 5, ∀ {ψ : ℝ → ℝ}, Lip ψ → (∀ (x : ℝ), 0 ≤ x ∧ x ≤ 1 → |ψ x| ≤ ↑F.sup / 2048 ∧ |ψ x - phi F x| ≤ ↑F.sup * ↑(fl * F.rel1) / 1180591620717411303424) → Up (sn (kind + ge 1 (2 * f + kind)) * ↑gain / 4611686018427387904 * S ψ (fun t => Ly.G 4611686018427387904 (Hm 4611686018427387904 f (Hw n w (↑F.a + 2 * ↑F.h * t)))) (aff j nc 0) (aff j nc 1)) (RS f)
  --> R1 : fl = 1 → ∀ f < 5, …
  --> ⊢ Up (↑gain * val n w kind a (a + 2 * h) ta tc) (combine RS 5 ea eb ((1 - fl) * flatten (2 * F.err) gain))
  obtain ⟨ψ, lψ, R, V⟩ : ∃ ψ, Lip ψ ∧ (∀ f < 5, Up (sn (kind + ge 1 (2 * f + kind)) * gain / 2~62 * S ψ (fun t => Ly.G 2~62 (Hm 2~62 f (Hw n w (F.a + 2 * F.h * t)))) (aff j nc 0) (aff j nc 1)) (RS f)) ∧
      ((1 - fl) * flatten (2 * F.err) gain < 2~58 → gain * val n w kind a (a + 2 * h) ta tc ≤ ((1 - fl) * flatten (2 * F.err) gain : ℕ) + sn kind * gain / 2~62 *
        (S ψ (fun t => RR (Hw n w (F.a + 2 * F.h * t))) (aff j nc 0) (aff j nc 1) + phi F (aff j nc 0) * RR (Hw n w a) * ta - phi F (aff j nc 1) * RR (Hw n w (a + 2 * h)) * tc)) := by
    obtain ⟨rfl, rfl, rfl⟩ | ⟨rfl, -⟩ := Fl
    --> R : ∀ f < 5, ∀ {ψ : ℝ → ℝ}, Lip ψ → (∀ (x : ℝ), 0 ≤ x ∧ x ≤ 1 → |ψ x| ≤ ↑F.sup / 2048 ∧ |ψ x - phi F x| ≤ ↑F.sup * ↑(1 * F.rel1) / 1180591620717411303424) → …
    --> R1 : 1 = 1 → ∀ f < 5, Up (sn (kind + ge 1 (2 * f + kind)) * ↑gain / 4611686018427387904 * S (fun t => res 0 (↑F.a + 2 * ↑F.h * t)) (fun t => Ly.G 4611686018427387904 (Hm 4611686018427387904 f (Hw n w (↑F.a + 2 * ↑F.h * t)))) (aff j nc 0) (aff j nc 1)) (RS f)
    --> Ea : ea = if 0 = 0 then 9223372036854775808 else edge CH FR pb 0 (F.VL 0) (kind + 1) gain F.sup tol
    --> Eb : eb = if 0 = 0 then 9223372036854775808 else edge CH FR pb 2 (F.VL (F.m + 1)) kind gain F.sup tol
    --> A : Args n kind 0 0;  T : 0 = 0 ∧ 0 = 0 ∨ j = 0 ∧ nc = 256
    --> ⊢ ∃ ψ, Lip ψ ∧ … ∧ ((1 - 1) * flatten (2 * F.err) gain < 288230376151711744 → ↑gain * val n w kind a (a + 2 * h) 0 0 ≤ ↑((1 - 1) * flatten (2 * F.err) gain) + … * (… + phi F (aff j nc 0) * RR (Hw n w ↑a) * ↑0 - … * ↑0))
    · exact ⟨_, by fun_prop, R1 rfl, fun _ => by rw [val_frame F E, KK, if_pos k, Bf]; /-> x✝ : (1 - 1) * flatten (2 * F.err) gain < 288230376151711744  ⊢ (long) -/ lin! [nn ((1 - 1) * flatten (2 * F.err) gain)]⟩
    --> R : ∀ f < 5, ∀ {ψ : ℝ → ℝ}, Lip ψ → (∀ (x : ℝ), 0 ≤ x ∧ x ≤ 1 → |ψ x| ≤ ↑F.sup / 2048 ∧ |ψ x - phi F x| ≤ ↑F.sup * ↑(0 * F.rel1) / 1180591620717411303424) → …
    --> R1 : 0 = 1 → ∀ f < 5, Up (sn (kind + ge 1 (2 * f + kind)) * ↑gain / 4611686018427387904 * S (fun t => res 0 (↑F.a + 2 * ↑F.h * t)) (fun t => Ly.G 4611686018427387904 (Hm 4611686018427387904 f (Hw n w (↑F.a + 2 * ↑F.h * t)))) (aff j nc 0) (aff j nc 1)) (RS f)
    --> ⊢ ∃ ψ, Lip ψ ∧ … ∧ ((1 - 0) * flatten (2 * F.err) gain < 288230376151711744 → … ≤ ↑((1 - 0) * flatten (2 * F.err) gain) + …)
    refine ⟨phi F, lip_phi, fun f l => R f l lip_phi fun t i => ⟨λ[o.bound i, o.mx_le], by simp⟩, ?_⟩
    --> ⊢ … → … ≤ … + … * (S (phi F) … (aff j nc 0) (aff j nc 1) + … - …)
    rw [Nat.sub_zero, one_mul]; intro b
    --> b : flatten (2 * F.err) gain < 288230376151711744  ⊢ … ≤ ↑(flatten (2 * F.err) gain) + …
    grw [o.term z k E ⟨(e.unit λ[]).1, by unfold aff; lin! [], (e.unit λ[]).2⟩ A.2.2.1, Bf, e.at, e.at, mul_zero, add_zero, mul_one]; /-> ⊢ ↑gain * (sn kind * (… + ↑ta * (phi F (aff j nc 0) * RR (Hw n w ↑a)) - ↑tc * (phi F (aff j nc 1) * RR (Hw n w (↑a + 2 * ↑h)))) / 4611686018427387904 + ↑F.err * 575642118115033088 / 4722366482869645213696) ≤ ↑(flatten (2 * F.err) gain) + sn kind * ↑gain / 4611686018427387904 * (S (phi F) (fun t => RR (Hw n w (↑F.a + 2 * ↑F.h * t))) (aff j nc 0) (aff j nc 1) + … - …) -/ lin! [flatten_spec e.G b]
  have Ua : Up (sn kind * gain / 2~62 * (phi F (aff j nc 0) * RR (Hw n w a)) * ta) ea := by
    obtain rfl | ⟨rfl, rfl, rfl⟩ : ta = 0 ∨ ta = 1 ∧ j = 0 ∧ nc = 256 := ω[T, A.2.2.1]
    --> ⊢ Up (sn kind * ↑gain / 4611686018427387904 * (phi F (aff j nc 0) * RR (Hw n w ↑a)) * ↑0) ea
    · simp [Ea, up_zero]
    --> ⊢ Up (sn kind * ↑gain / 4611686018427387904 * (phi F (aff 0 256 0) * RR (Hw n w ↑a)) * ↑1) ea
    · rw [Ea, if_neg ω[]]; /-> ⊢ Up … (edge CH FR pb 0 (F.VL 0) (kind + 1) gain F.sup tol) -/ exact (o.edge e.G (P 0 ω[]) (L.img _) ω[]).mono (by simp [sn_add, aff, @ks_ends F])
  have Ub : Up (-sn kind * gain / 2~62 * (phi F (aff j nc 1) * RR (Hw n w (a + 2 * h))) * tc) eb := by
    obtain rfl | ⟨rfl, rfl, rfl⟩ : tc = 0 ∨ tc = 1 ∧ j = 0 ∧ nc = 256 := ω[T, A.2.2.1]
    --> ⊢ Up (-sn kind * ↑gain / 4611686018427387904 * (phi F (aff j nc 1) * RR (Hw n w (↑a + 2 * ↑h))) * ↑0) eb
    · simp [Eb, up_zero]
    --> ⊢ Up (-sn kind * ↑gain / 4611686018427387904 * (phi F (aff 0 256 1) * RR (Hw n w (↑a + 2 * ↑h))) * ↑1) eb
    · rw [Eb, if_neg ω[]]; /-> ⊢ Up … (edge CH FR pb 2 (F.VL (F.m + 1)) kind gain F.sup tol) -/ exact (o.edge e.G (P 2 ω[]) (L.img _) ω[]).mono (by simp [aff, @ks_ends F])
  rw [combine, if_neg ω[], combine5_eq]; refine up_pack fun b => ?_
  --> b : rad (RS 1) + rad (RS 2) + rad (RS 3) + rad (RS 4) + 4 * rad (RS 0) + rad ea + rad eb + (1 - fl) * flatten (2 * F.err) gain < 288230376151711744
  --> ⊢ ↑gain * val n w kind a (a + 2 * h) ta tc + 36028797018963968 ≤ ↑(RS 1 / 256 + RS 2 / 256 + RS 3 / 256 + RS 4 / 256 + 4 * (RS 0 / 256) + ea / 256 + eb / 256 - 324259173170675712) + ↑(rad (RS 1) + rad (RS 2) + rad (RS 3) + rad (RS 4) + 4 * rad (RS 0) + rad ea + rad eb + (1 - fl) * flatten (2 * F.err) gain)
  replace R (f : ℕ) (l : f < 5) := R f l (by interval_cases f <;> om [b])
  --> R : ∀ f < 5, … * … + 36028797018963968 ≤ ↑(RS f / 256) + ↑(rad (RS f))
  have s := congr(sn kind * gain * $(setup.split lψ (H := fun t => Hw n w (F.a + 2 * F.h * t)) (by fun_prop) (aff j nc 0) (aff j nc 1)))
  --> s : sn kind * ↑gain * (S ψ (fun x => RR (Hw n w (↑F.a + 2 * ↑F.h * x))) (aff j nc 0) (aff j nc 1) + 4 * S ψ (fun x => Ly.G 4611686018427387904 (Hw n w (↑F.a + 2 * ↑F.h * x))) (aff j nc 0) (aff j nc 1)) = sn kind * ↑gain * ∑ j_1 ∈ range 4, S ψ (fun x => Ly.G 4611686018427387904 (Hi j_1 (Hw n w (↑F.a + 2 * ↑F.h * x)))) (aff j nc 0) (aff j nc 1)
  have (f : ℕ) : ge 1 (2 * f + kind) = 1 - f := ω[k, ge_def 1 (2 * f + kind)]
  simp only [this, Nat.forall_lt_succ_right, sn_add, Nat.reduceSub, Nat.reduceEqDiff, sn_zero, sn_one, Hm, reduceIte, sum_range_succ, sum_range_zero] at R s
  lin! [R, s, Ua ω[b], Ub ω[b], V ω[b]]
lemma probe_spec (A : Args n kind ta tc) (G : gain ∣ 2~24) (l : a + 2 * h ≤ 2~62) : Up (gain * val n WD kind a (a + 2 * h) ta tc) (probe⟦⟧ kind a h ta tc gain k) := by
  obtain ⟨c, rfl, rfl, rfl, rfl, rfl, rfl, rfl, rfl, rfl, rfl, rfl, -, q⟩ := probe_eq⟦⟧ kind a h ta tc gain k
  --> c : probeC;  l : c.a + 2 * c.h ≤ 4611686018427387904;  A : Args c.n c.kind c.ta c.tc
  --> G : c.gain ∣ 16777216;  q : probe c.n c.w0 c.w1 c.w2 c.w3 c.kind c.a c.h c.ta c.tc c.gain k = c.out
  --> ⊢ Up (↑c.gain * val c.n (wd c.w0 c.w1 c.w2 c.w3) c.kind c.a (c.a + 2 * c.h) c.ta c.tc) (probe c.n c.w0 c.w1 c.w2 c.w3 c.kind c.a c.h c.ta c.tc c.gain k)
  have z := c.tb_eq.trans (if_neg A.2.1.ne)
  --> z : c.tb = 0
  rw [q, c.out_eq, if_neg A.2.1.ne]; generalize ite (c.ta + c.tc = 0) (2 * rad c.res) _ = m; split_ifs with t
  --> m : ℕ;  t : c.kind < 2 ∧ c.sup < 9223372036854775808 ∧ c.tv < min m 288230376151711744
  --> ⊢ Up … (pack (36028797018963968 + c.tv + hhint c.res c.tv c.h) 0)
  · have o : Ok c.toFrame := ⟨.inl z, l, t.2.1.ne⟩
    refine up_pack fun _ => ?_
    --> x✝ : 0 < 288230376151711744  ⊢ ↑c.gain * … + 36028797018963968 ≤ ↑… + ↑0
    have e := c.tv_eq.trans (if_neg ω[t])
    --> e : c.tv = flatten (c.var 0 (c.m + 1) + (1 - c.ta) * size c.VL 0 + (1 - c.tc) * size c.VL (c.m + 1) + 2 * c.err) c.gain
    have v := o.var 0 le_rfl; have s := o.size le_rfl; have u := o.size (i := 0) ω[]; simp only [@ks_ends c.toFrame] at v s u
    --> v : tv (phi c.toFrame) 0 1 ≤ ↑(c.var 0 (c.m + 1));  s : |phi c.toFrame 1| ≤ ↑(size c.VL (c.m + 1))
    --> u : |phi c.toFrame 0| ≤ ↑(size c.VL 0)
    grw [o.term z t.1 (p := 0) (q := 1) λ[] λ[] A.2.2.1, le_of_abs_le (amul (sn_le _) (Bf_le lip_phi (by fun_prop) (fun _ => RR_le _) zero_le_one A.2.2.1)), v, s, u]
    --> ⊢ ↑c.gain * (1 * (575642118115033088 / 2048 * (↑(c.var 0 (c.m + 1)) + ↑(1 - c.ta) * ↑(size c.VL 0) + ↑(1 - c.tc) * ↑(size c.VL (c.m + 1)))) / 4611686018427387904 + ↑c.err * 575642118115033088 / 4722366482869645213696) + 36028797018963968 ≤ …
    lin! [e, flatten_spec G (e ▸ (lt_min_iff.1 t.2.2).2)]
  --> m : ℕ;  t : ¬(c.kind < 2 ∧ c.sup < 9223372036854775808 ∧ c.tv < min m 288230376151711744)
  --> ⊢ Up (↑c.gain * val c.n (wd c.w0 c.w1 c.w2 c.w3) c.kind c.a (c.a + 2 * c.h) c.ta c.tc) c.res
  rw [c.res_eq]; split_ifs with t; /-> t : c.kind = 4 ∨ c.sup = 9223372036854775808  ⊢ Up (↑c.gain * val c.n (wd c.w0 c.w1 c.w2 c.w3) c.kind c.a (c.a + 2 * c.h) c.ta c.tc) 255 -/ exact up_none
  --> t : ¬(c.kind = 4 ∨ c.sup = 9223372036854775808)
  --> ⊢ Up (↑c.gain * val c.n (wd c.w0 c.w1 c.w2 c.w3) c.kind c.a (c.a + 2 * c.h) c.ta c.tc) (c.value c.prec)
  have o : Ok c.toFrame := ⟨.inl z, l, ω[t]⟩
  unpack c.value_eq c.prec
  --> pb : ℕ;  pb_eq : pb = 3 * ((c.n + 4) / 5);  nf : ℕ;  nf_eq : nf = if c.kind < 2 then 5 else 1
  --> CH : ℕ → ℕ;  CH_eq : ∀ (i : ℕ), CH i = chain (before CH i) i 6 c.n c.w0 c.w1 c.w2 c.w3 4096 c.a c.h 0
  --> fq : ℕ
  --> fq_eq : fq = c.prec * ge 84000 (min (c.ta + c.tc) 1 * ∑ f ∈ range nf, hbulk (CH (2 * pb + 6 * f)) (CH (2 * pb + 6 * f + 5)))
  --> FR : ℕ → ℕ
  --> FR_eq : ∀ (i : ℕ), FR i = fine (CH (2 * (pb + i))) (CH (2 * (pb + i) + 1)) i fq c.n c.w0 c.w1 c.w2 c.w3 4096 c.a c.h
  --> HK : ℕ → ℕ
  --> HK_eq : ∀ (i : ℕ), HK i = have p := i / 2 * 3; hfamily (CH (2 * (pb + (p + 0)))) (CH (2 * (pb + (p + 0)) + 1)) (FR (p + 0)) (CH (2 * (pb + (p + 1)))) (CH (2 * (pb + (p + 1)) + 1)) (FR (p + 1)) (CH (2 * (pb + (p + 2)))) (CH (2 * (pb + (p + 2)) + 1)) (FR (p + 2)) 4611686018427387904 (i % 2)
  --> go : ℕ
  --> go_eq : go = if wide CH (pb + 3 * nf) 1152921504606846976 = 0 ∧ hwork HK CH pb nf 0 < if (c.ta + c.tc) * (2 - c.prec) = 0 then 200000 else 28000 then 1 else 0
  --> fl : ℕ
  --> fl_eq : fl = if 2 ≤ c.kind ∨ c.ta + c.tc = 0 ∧ hsmall (arc (CH (2 * pb)) (CH (2 * pb + 5))) (HK 0) = 1 then 1 else 0
  --> RS : ℕ → ℕ;  rim : ℕ → ℕ → ℕ → ℕ
  --> rim_eq : ∀ (p v sg : ℕ), rim p v sg = edge CH FR pb p v sg c.gain c.sup (if 0 < fq then 16 else 1048576)
  --> result_eq : c.value c.prec = if go = 0 then 255 else combine RS nf (if c.ta = 0 then 9223372036854775808 else rim 0 (c.VL 0) (c.kind + 1)) (if c.tc = 0 then 9223372036854775808 else rim 2 (c.VL (c.m + 1)) c.kind) ((1 - fl) * flatten (2 * c.err) c.gain)
  rw [result_eq]; split; /-> h✝ : go = 0  ⊢ Up (↑c.gain * val c.n (wd c.w0 c.w1 c.w2 c.w3) c.kind c.a (c.a + 2 * c.h) c.ta c.tc) 255 -/ exact up_none
  --> h✝ : ¬go = 0
  --> ⊢ Up … (combine RS nf (if c.ta = 0 then 9223372036854775808 else rim 0 (c.VL 0) (c.kind + 1)) (if c.tc = 0 then 9223372036854775808 else rim 2 (c.VL (c.m + 1)) c.kind) ((1 - fl) * flatten (2 * c.err) c.gain))
  refine Eval.value (j := 0) (nc := 256) ⟨o, G, ω[], ω[], _, _, nothing, nothing4, by simp, o.ev, ?_, by simp, by simp [c.CHUNK_eq]⟩ z A (by split_ifs at fl_eq with h <;> om [fl_eq, h, A.2.2.2]) ω[] nf_eq pb_eq CH_eq (guard go_eq).1.1 FR_eq RS_eq (by rw [rim_eq]) (by rw [rim_eq])
  --> ⊢ 512 + ↑c.sup / 144115188075855872 ≤ ↑256 * ↑c.sup * ↑(17592186044416 / (c.sup / 16777216) + 5) / 147573952589676412928
  lin! [div_div_ge 2~44 (show 0 < c.sup / 2~24 from λ[o.mx_le])]
end Ly

end
end

section -- Ly.Prob

/-! Bounds on expectations of functions of some of a draw's numbers. -/
noncomputable section
namespace Ly
open Finset Chance MeasureTheory ProbabilityTheory

/-- Puts the numbers 5 i, ..., 5 i + 4 and then the part i next to each other. -/
noncomputable def rank : List ℕ × ℕ → ℕ | ([], j) => 2 * j | (i :: _, _) => 10 * i + 9
@[reducible] def seen (l h : ℕ) : MeasurableSpace Draw := ⨆ k ∈ rank ⁻¹' Set.Ico l h, .comap (fun d => d k) inferInstance
variable {l m h l' h' i j n : ℕ} {u u' φ : ℕ → ℝ} {z z' : Draw → ℕ} {c c' τ x y : ℝ}
lemma seen_le : seen l h ≤ MeasurableSpace.pi := iSup₂_le fun k _ => (measurable_pi_apply k).comap_le
lemma seen_mono (e : l' ≤ l ∧ h ≤ h') : seen l h ≤ seen l' h' := biSup_mono (by grind)
lemma seen_at (k) (e : l ≤ rank k ∧ rank k < h) : Measurable[seen l h] fun d : Draw => d k := .of_comap_le (le_iSup₂_of_le k e le_rfl)
lemma seen_indep (a : Measurable[seen l m] z) (b : Measurable[seen m h] z') (u u' : ℕ → ℝ) : IndepFun (fun d => u (z d)) (fun d => u' (z' d)) law :=
  IndepFun.comp (indep_of_indep_of_le_left (indep_of_indep_of_le_right (indep_iSup_of_disjoint (fun k => (measurable_pi_apply k).comap_le)
    (iIndepFun_infinitePi (X := … (left out)

structure Ex (l h : ℕ) (u : ℕ → ℝ) (z : Draw → ℕ) (c : ℝ) : Prop where
  ms : Measurable[seen l h] z
  int : Integrable (fun d => u (z d)) law
  le : ∫ d, u (z d) ∂law ≤ c
lemma Ex.const (e : u n ≤ c) : Ex l h u (fun _ => n) c := ⟨measurable_const, by simp, by simpa⟩
lemma Ex.mono (a : Ex l h u z c) (e : c ≤ c') : Ex l h u z c' := ⟨a.1, a.2, a.3.trans e⟩
lemma Ex.map (a : Ex l h u z c) (f : ℕ → ℕ) (x y : ℝ) (p : 0 ≤ x) (q : ∀ n, 0 ≤ u' n) (e : ∀ n, u' (f n) ≤ x * u n + y) : Ex l h u' (fun d => f (z d)) (x * c + y) := by
  have i : Integrable (fun d => x * u (z d) + y) law := (a.2.const_mul x).add (integrable_const y)
  have j : Integrable (fun d => u' (f (z d))) law := i.mono' ((measurable_from_nat (f := u' ∘ f)).comp (a.1.mono seen_le le_rfl)).aestronglyMeasurable (by simp [abs_of_nonneg, q, e])
  refine ⟨measurable_from_nat.comp a.1, j, ?_⟩
  --> ⊢ ∫ (d : Draw), u' (f (z d)) ∂law ≤ x * c + y
  grw [integral_mono j i fun _ => e _, integral_add (a.2.const_mul x) (by simp), integral_const_mul, a.3]; /-> ⊢ x * c + ∫ (a : Draw), y ∂law ≤ x * c + y -/ simp
lemma Ex.part (a : Ex l' h' u z c) (i : ℕ) (e : l ≤ 10 * i + 9 ∧ 10 * i + 9 < h := by omega) : Ex l h u (fun d => z (part d i)) c := by
  refine ⟨(a.1.mono seen_le le_rfl).comp (@measurable_pi_lambda _ _ _ (seen l h) _ _ fun _ => seen_at _ e), (law_part i).integrable_comp_of_integrable a.2, ?_⟩
  --> ⊢ ∫ (d : Draw), u (z (Chance.part d i)) ∂law ≤ c
  rw [← integral_map (f := … (left out)
  --> ⊢ ∫ (y : Draw), u (z y) ∂law ≤ c
  exacts [a.3, a.2.1]
lemma Ex.rand (z : ℕ → Draw → ℕ) (c : ℕ → ℝ) (p : 0 < n) (a : ∀ k < n, Ex (2 * j + 1) h u (z k) (c k)) (e : l ≤ 2 * j ∧ 2 * j < h := by omega) :
    Ex l h u (fun d => z (randint d j n) d) ((∑ k ∈ range n, c k) / n) := by
  have m … (left out)
  simp only [← mem_range] at a
  --> a : ∀ k ∈ range n, Ex (2 * j + 1) h u (z k) (c k)
  have s (k : ℕ) : MeasurableSet {d | randint d j n = k} := measurable_randint j n (measurableSet_singleton k)
  have i (k : ℕ) : Integrable (fun d => if randint d j n = k then (1 : ℝ) else 0) law := Integrable.piecewise (s := {d | randint d j n = k}) (s k) (by simp) (by simp)
  have d (k : ℕ) (e) := seen_indep m (a k e).1 (if · = k then 1 else 0) u
  --> d : ∀ k ∈ range n, (fun d => if randint d j n = k then 1 else 0) ⟂ᵢ[law] fun d => u (z k d)
  have t (d : Draw) : u (z (randint d j n) d) = ∑ k ∈ range n, (if randint d j n = k then 1 else 0) * u (z k d) := by simp [randint_lt _ _ p]
  have w (k : ℕ) (e) := (d k e).integrable_mul (i k) (a k e).2
  --> w : ∀ k ∈ range n, Integrable ((fun d => if randint d j n = k then 1 else 0) * fun d => u (z k d)) law
  refine ⟨?_, by simp only [t]; exact integrable_finsetSum _ w, ?_⟩
  --> ⊢ Measurable fun d => z (randint d j n) d
  · convert Finset.measurable_sum (m := seen l h) (range n) fun k q =>
      @Measurable.ite _ _ _ _ _ _ (randint · j n = k) inferInstance (m.mono (seen_mono ω) le_rfl (measurableSet_singleton k)) ((a k q).1.mono (seen_mono ω) le_rfl) (measurable_const (a := 0))
    --> x✝ : Draw  ⊢ z (randint x✝ j n) x✝ = ∑ i ∈ range n, if randint x✝ j n = i then z i x✝ else 0
    simp [randint_lt _ _ p]
  --> ⊢ ∫ (d : Draw), u (z (randint d j n) d) ∂law ≤ (∑ k ∈ range n, c k) / ↑n
  simp only [t, sum_div]
  --> ⊢ ∫ (d : Draw), ∑ k ∈ range n, (if randint d j n = k then 1 else 0) * u (z k d) ∂law ≤ ∑ i ∈ range n, c i / ↑n
  refine (integral_finsetSum _ w).trans_le (sum_le_sum fun k q => ?_)
  --> k : ℕ;  q : k ∈ range n
  --> ⊢ ∫ (a : Draw), ((fun d => if randint d j n = k then 1 else 0) * fun d => u (z k d)) a ∂law ≤ c k / ↑n
  have := integral_indicator_one (μ := law) (s k)
  --> this : ∫ (x : Draw), {d | randint d j n = k}.indicator 1 x ∂law = law.real {d | randint d j n = k}
  simp only [Set.indicator_apply, law_randint j (mem_range.1 q), Set.mem_setOf, Pi.one_apply] at this
  --> this : ∫ (x : Draw), if randint x j n = k then 1 else 0 ∂law = 1 / ↑n
  grw [(d k q).integral_mul_eq_mul_integral (i k).1 (a k q).2.1, this, (a k q).3, one_div_mul_eq_div]

noncomputable abbrev Est (l h : ℕ) := Ex l h Nat.cast
/-- With the chance that PRE gives it, case j is evaluated and scaled up. Otherwise the result is b. -/
lemma est_pick (z : ℕ → Draw → ℕ) (PRE FIND : ℕ → ℕ) (c : ℕ → ℝ) (n b t y : ℕ) (p : 0 < t) (a : ∀ j < n, Est 0 10 (z j) (c j)) (e : PRE n ≤ t)
    (s : l ≤ 2 * j ∧ j ≤ 5 * i + 4 ∧ 10 * i + 9 < h) (m : ∀ j < n, PRE j ≤ PRE (j + 1)) (o : PRE 0 = 0) :
    Est l h (fun d => if PRE n ≤ randint d j t then b else if FIND (randint d j t) < n ∧ PRE (FIND (randint d j t)) ≤ randint d j t ∧ randint d j t < PRE (FIND (randint d j t) + 1)
      then z (FIND (randint d j t)) (part d i) * t / (PRE (FIND (randint d j t) + 1) - PRE (FIND (randint d j t))) + y else 0) (∑ j ∈ range n, c j + b - (b - y) / t * PRE n) := by
  have c0 (j : ℕ) (q) : 0 ≤ c j := (integral_nonneg fun _ => nn _).trans (a j q).3
  let w (j k) : ℝ := if k ∈ Ico (PRE j) (PRE (j + 1)) then t / (PRE (j + 1) - PRE j : ℕ) * c j + y else 0
  have w0 (k j : ℕ) (q : j ∈ range n) : 0 ≤ w j k := by have := c0 j (mem_range.1 q); /-> this : 0 ≤ c j -/ positivity
  refine (Ex.rand (fun k d => if PRE n ≤ k then b else if FIND k < n ∧ PRE (FIND k) ≤ k ∧ k < PRE (FIND k + 1) then z (FIND k) (part d i) * t / (PRE (FIND k + 1) - PRE (FIND k)) + y else 0)
    (fun k => ∑ j ∈ range n, w j k + if k ∈ Ico (PRE n) t then (b : ℝ) else 0) p fun k q => ?_).mono ?_
  --> k : ℕ;  q : k < t
  --> ⊢ Ex (2 * j + 1) h Nat.cast (fun d => if PRE n ≤ k then b else if FIND k < n ∧ PRE (FIND k) ≤ k ∧ k < PRE (FIND k + 1) then z (FIND k) (part d i) * t / (PRE (FIND k + 1) - PRE (FIND k)) + y else 0) (∑ j ∈ range n, w j k + if k ∈ Ico (PRE n) t then ↑b else 0)
  · simp only [mem_Ico, q, and_true]
    --> ⊢ Ex (2 * j + 1) h Nat.cast … (∑ j ∈ range n, w j k + if PRE n ≤ k then ↑b else 0)
    split_ifs with _ v
    rotate_left
    --> _ : ¬PRE n ≤ k;  v : FIND k < n ∧ PRE (FIND k) ≤ k ∧ k < PRE (FIND k + 1)
    --> ⊢ Ex (2 * j + 1) h Nat.cast (fun d => …) (∑ j ∈ range n, w j k + 0)
    · refine (((a _ v.1).part i).map (· * t / _ + y) (t / (PRE (FIND k + 1) - PRE (FIND k) : ℕ)) y (by positivity) nn fun n => ?_).mono ?_
      --> a : ∀ j < n✝, Est 0 10 (z j) (c j);  e : PRE n✝ ≤ t;  m : ∀ j < n✝, PRE j ≤ PRE (j + 1)
      --> c0 : ∀ j < n✝, 0 ≤ c j;  w0 : ∀ (k j : ℕ), j ∈ range n✝ → 0 ≤ w j k;  _ : ¬PRE n✝ ≤ k
      --> v : FIND k < n✝ ∧ PRE (FIND k) ≤ k ∧ k < PRE (FIND k + 1)
      --> ⊢ ↑(n * t / (PRE (FIND k + 1) - PRE (FIND k)) + y) ≤ ↑t / ↑(PRE (FIND k + 1) - PRE (FIND k)) * ↑n + ↑y
      · grw [Nat.cast_add, Nat.cast_div_le]; apply le_of_eq; push_cast; /-> ⊢ ↑n * ↑t / ↑(PRE (FIND k + 1) - PRE (FIND k)) + ↑y = ↑t / ↑(PRE (FIND k + 1) - PRE (FIND k)) * ↑n + ↑y -/ ring
      --> ⊢ ↑t / ↑(PRE (FIND k + 1) - PRE (FIND k)) * c (FIND k) + ↑y ≤ ∑ j ∈ range n, w j k + 0
      · grw [← single_le_sum (w0 k) (mem_range.2 v.1)]; /-> ⊢ ↑t / ↑(PRE (FIND k + 1) - PRE (FIND k)) * c (FIND k) + ↑y ≤ w (FIND k) k + 0 -/ simp [w, v]
    --> _ : ¬PRE n ≤ k;  v : ¬(FIND k < n ∧ PRE (FIND k) ≤ k ∧ k < PRE (FIND k + 1))
    --> ⊢ Ex (2 * j + 1) h Nat.cast (fun d => 0) (∑ j ∈ range n, w j k + 0)
    all_goals exact .const (by lin! [sum_nonneg (w0 k)])
  --> ⊢ (∑ k ∈ range t, (∑ j ∈ range n, w j k + if k ∈ Ico (PRE n) t then ↑b else 0)) / ↑t ≤ ∑ j ∈ range n, c j + ↑b - (↑b - ↑y) / ↑t * ↑(PRE n)
  have (j : ℕ) (q : j ∈ range n) : ∑ k ∈ range t, w j k ≤ t * c j + y * (PRE (j + 1) - PRE j : ℝ) := by
    rw [mem_range] at q; have := c0 j q
    --> q : j < n;  this : 0 ≤ c j
    grw [sum_ite_mem, sum_const, nsmul_eq_mul, inter_subset_right, Nat.card_Ico, ← Nat.cast_sub (m j q)]
    --> ⊢ ↑(PRE (j + 1) - PRE j) * (↑t / ↑(PRE (j + 1) - PRE j) * c j + ↑y) ≤ ↑t * c j + ↑y * ↑(PRE (j + 1) - PRE j)
    obtain _ | k := PRE (j + 1) - PRE j
    --> ⊢ ↑0 * (↑t / ↑0 * c j + ↑y) ≤ ↑t * c j + ↑y * ↑0
    · simp; /-> ⊢ 0 ≤ ↑t * c j -/ positivity
    --> k : ℕ  ⊢ ↑(k + 1) * (↑t / ↑(k + 1) * c j + ↑y) ≤ ↑t * c j + ↑y * ↑(k + 1)
    · field_simp; /-> ⊢ ↑t * c j + ↑(k + 1) * ↑y ≤ ↑t * c j + ↑(k + 1) * ↑y -/ rfl
  grw [sum_add_distrib, sum_comm, sum_le_sum this, sum_add_distrib, ← mul_sum, ← mul_sum, sum_range_sub fun j => (PRE j : ℝ), sum_ite_mem, sum_const, nsmul_eq_mul, inter_subset_right]
  --> ⊢ (↑t * ∑ i ∈ range n, c i + ↑y * (↑(PRE n) - ↑(PRE 0)) + ↑(#(Ico (PRE n) t)) * ↑b) / ↑t ≤ …
  apply le_of_eq; simp [e, o]; field_simp; /-> ⊢ ↑t * ∑ i ∈ range n, c i + ↑y * ↑(PRE n) + (↑t - ↑(PRE n)) * ↑b = ↑t * (∑ i ∈ range n, c i + ↑b) - ↑(PRE n) * (↑b - ↑y) -/ ring

/-- z is unlikely to be much less than x. -/
noncomputable abbrev Pen (τ : ℝ) (l h : ℕ) (z : Draw → ℕ) (x : ℝ) := Ex l h (fun n => Real.exp (-n / |τ|)) z (Real.exp (-x / |τ|))
lemma Pen.const (e : x ≤ n) : Pen τ l h (fun _ => n) x := Ex.const (by gcongr)
lemma Ex.shift (a : Pen τ l h z x) (f : ℕ → ℕ) (e : ∀ n : ℕ, n + y ≤ f n + x) : Pen τ l h (fun d => f (z d)) y :=
  (a.map f (Real.exp ((x - y) / |τ|)) 0 (by positivity) (fun _ => by positivity) fun n => by
    --> ⊢ Real.exp (-↑(f n) / |τ|) ≤ Real.exp ((x - y) / |τ|) * Real.exp (-↑n / |τ|) + 0
    rw [add_zero, ← Real.exp_add, ← add_div]; gcongr; linarith [e n]).mono (by rw [← Real.exp_add]; ring_nf; /-> ⊢ Real.exp (-(y * |τ|⁻¹)) ≤ Real.exp (-(y * |τ|⁻¹)) -/ rfl)
lemma Ex.add (a : Pen τ l m z x) (b : Pen τ m h z' y) (e : l ≤ m ∧ m ≤ h := by omega) : Pen τ l h (fun d => z d + z' d) (x + y) := by
  have i := seen_indep a.1 b.1 (fun n => Real.exp (-n / |τ|)) fun n => Real.exp (-n / |τ|)
  --> i : (fun d => Real.exp (-↑(z d) / |τ|)) ⟂ᵢ[law] fun d => Real.exp (-↑(z' d) / |τ|)
  refine ⟨(a.1.mono (seen_mono ω) le_rfl).add (b.1.mono (seen_mono ω) le_rfl), ?_, ?_⟩ <;> simp only [Nat.cast_add, neg_add, add_div, Real.exp_add]
  --> ⊢ Integrable (fun d => Real.exp (-↑(z d) / |τ|) * Real.exp (-↑(z' d) / |τ|)) law
  · exact i.integrable_mul a.2 b.2
  --> ⊢ ∫ (d : Draw), Real.exp (-↑(z d) / |τ|) * Real.exp (-↑(z' d) / |τ|) ∂law ≤ Real.exp (-x / |τ|) * Real.exp (-y / |τ|)
  · exact (i.integral_mul_eq_mul_integral a.2.1 b.2.1).trans_le (mul_le_mul a.3 b.3 (by positivity) (by positivity))
lemma Pen.sum {z : ℕ → Draw → ℕ} {x : ℕ → ℝ} (a : ∀ i < n, Pen τ (10 * i) (10 * i + 10) (z i) (x i)) :
    Pen τ 0 (10 * n) (fun d => ∑ i ∈ range n, z i d) (∑ i ∈ range n, x i) := by
  induction n with
  --> a : ∀ i < 0, Pen τ (10 * i) (10 * i + 10) (z i) (x i)
  --> ⊢ Pen τ 0 (10 * 0) (fun d => ∑ i ∈ range 0, z i d) (∑ i ∈ range 0, x i)
  | zero => exact Pen.const (n := 0) (by simp)
  --> e : (∀ i < n, Pen τ (10 * i) (10 * i + 10) (z i) (x i)) → Pen τ 0 (10 * n) (fun d => ∑ i ∈ range n, z i d) (∑ i ∈ range n, x i)
  --> a : ∀ i < n + 1, Pen τ (10 * i) (10 * i + 10) (z i) (x i)
  --> ⊢ Pen τ 0 (10 * (n + 1)) (fun d => ∑ i ∈ range (n + 1), z i d) (∑ i ∈ range (n + 1), x i)
  | succ n e => simp only [sum_range_succ, mul_add_one]; /-> ⊢ Pen τ 0 (10 * n + 10) (fun d => ∑ i ∈ range n, z i d + z n d) (∑ i ∈ range n, x i + x n) -/ exact (e fun i _ => a i ω).add (a n ω)
lemma Ex.markov (a : Pen τ l h z x) (p : 0 < τ) (e : y + c * τ ≤ x) : law.real {d | z d ≤ y} ≤ Real.exp (-c) := by
  refine le_of_mul_le_mul_left (le_trans ?_ (((mul_meas_ge_le_integral_of_nonneg (.of_forall fun _ => (Real.exp_pos _).le) a.2 (Real.exp (-y / |τ|))).trans a.3).trans ?_)) (Real.exp_pos (-y / |τ|))
  --> ⊢ Real.exp (-y / |τ|) * law.real {d | ↑(z d) ≤ y} ≤ Real.exp (-y / |τ|) * law.real {x | Real.exp (-y / |τ|) ≤ Real.exp (-↑(z x) / |τ|)}
  · exact mul_le_mul_of_nonneg_left (measureReal_mono fun d (m : z d ≤ y) => by rw [Set.mem_setOf]; gcongr) (by positivity)
  --> ⊢ Real.exp (-x / |τ|) ≤ Real.exp (-y / |τ|) * Real.exp (-c)
  · rw [← Real.exp_add, abs_of_pos p, Real.exp_le_exp]; field_simp; /-> ⊢ -x ≤ -y + -(τ * c) -/ linarith
lemma Ex.twice (a : Pen τ l h z x) (p : 0 < τ) {s : Set Draw} (e : 1 / 10 ^ 9 < law.real s)
    (w : s ⊆ {d | z (Chance.part d 0) ≤ y} ∪ {d | (z (Chance.part d 0) + z (Chance.part d 1) : ℕ) ≤ 2 * y + 17 * τ}) : x < y + 20.75 * τ := lt_of_not_ge fun c => by
  --> ⊢ False
  have b := a.part (l := 0) (h := 10) 0
  --> b : Ex 0 10 (fun n => Real.exp (-↑n / |τ|)) (fun d => z (Chance.part d 0)) (Real.exp (-x / |τ|))
  have k (t : ℝ) (l : 0 ≤ t) : Real.exp (-(20.7233 + t)) ≤ 1 / 10 ^ 9 / ∑ i ∈ range 9, t ^ i / i.factorial := by
    have : 0 < ∑ i ∈ range 9, t ^ i / i.factorial := by rw [sum_range_succ']; /-> ⊢ 0 < ∑ k ∈ range 8, t ^ (k + 1) / ↑(k + 1).factorial + t ^ 0 / ↑(Nat.factorial 0) -/ positivity
    grw [Real.sum_le_exp_of_nonneg l, ← Real.le_log_iff_exp_le (by positivity), show (10 : ℝ) = 2 * 5 by norm_num]; simp [Real.log_mul, Real.log_div]; /-> ⊢ -t ≤ -(9 * (Real.log 2 + Real.log 5)) - t + 20.7233 -/ linarith [Real.log_two_lt_d9, Real.log_five_lt_d9]
  grw [measureReal_mono w, measureReal_union_le, b.markov (c := 20.7233 + 0.0267) p λ[c], (b.add (a.part (h := 20) 1)).markov (c := 20.7233 + 3.75) p λ[c, p], k _ λ[], k _ λ[]] at e
  --> e : 1 / 10 ^ 9 < 1 / 10 ^ 9 / ∑ i ∈ range 9, 267e-4 ^ i / ↑i.factorial + 1 / 10 ^ 9 / ∑ i ∈ range 9, 3.75 ^ i / ↑i.factorial
  norm_num [sum_range_succ, Nat.factorial] at e
end Ly

end
end

section -- Ly.Audit


/-! Estimators: thinning, choosing one of several parts, and the recursive audit. -/
noncomputable section
namespace Ly
open Finset Numerics Chance
variable {l r h i j n v b u k up cap want cnt w0 w1 w2 w3 kind a ta tc gain mode fuel : ℕ} {x : ℝ} {NEXT : Draw → ℕ → ℕ} {PRE FIND : ℕ → ℕ} {z : Draw → ℕ}

lemma Ex.plus (a : Est l h z x) (k : ℕ) : Est l h (z · + k) (x + k) := (a.map (· + k) 1 k zero_le_one nn (by simp)).mono (by simp)
lemma div_step (p : 0 < b / u) : (b - (b % u : ℕ)) / (b / u : ℕ) = (u : ℝ) := by rw [div_eq_iff (by positivity)]; /-> ⊢ ↑b - ↑(b % u) = ↑u * ↑(b / u) -/ lin! []
lemma pick_spec (y : ℕ → ℝ) (a : ∀ j < cnt, PRE j < PRE (j + 1) ∧ Est 0 10 (NEXT · j) ((PRE (j + 1) - PRE j) * u - y j)) (e : PRE cnt ≤ b / u) (o : PRE 0 = 0) (p : 0 < cnt) :
    Est 0 10 (fun d => pick NEXT PRE FIND d cnt b u) (b - ∑ j ∈ range cnt, y j) := by
  have p : 0 < b / u := ω[e, Nat.sub_add_cancel p ▸ (a (cnt - 1) ω).1]
  simp only [pick, muldiv_def]
  --> ⊢ Est 0 10 (fun d => if PRE cnt ≤ randint d 0 (b / u) then b else if FIND (randint d 0 (b / u)) < cnt ∧ PRE (FIND (randint d 0 (b / u))) ≤ randint d 0 (b / u) ∧ randint d 0 (b / u) < PRE (FIND (randint d 0 (b / u)) + 1) then NEXT (part d 0) (FIND (randint d 0 (b / u))) * (b / u) / (PRE (FIND (randint d 0 (b / u)) + 1) - PRE (FIND (randint d 0 (b / u)))) + b % u else 0) (↑b - ∑ j ∈ range cnt, y j)
  refine (est_pick (fun j d => NEXT d j) _ _ _ _ _ _ _ p (fun j h => (a j h).2) e ω (fun j h => (a j h).1.le) o).mono ?_
  --> ⊢ ∑ j ∈ range cnt, ((↑(PRE (j + 1)) - ↑(PRE j)) * ↑u - y j) + ↑b - (↑b - ↑(b % u)) / ↑(b / u) * ↑(PRE cnt) ≤ ↑b - ∑ j ∈ range cnt, y j
  rw [div_step p, sum_sub_distrib, ← sum_mul, sum_range_sub fun j => (PRE j : ℝ), o]; /-> ⊢ (↑(PRE cnt) - ↑0) * ↑u - ∑ x ∈ range cnt, y x + ↑b - ↑u * ↑(PRE cnt) ≤ ↑b - ∑ j ∈ range cnt, y j -/ lin! []
/-- Given any cap of at least up, z estimates how far x + 2^55 is below it. -/
noncomputable def Good (z : Draw → ℕ → ℕ) (up : ℕ) (x : ℝ) : Prop := ∀ cap, up ≤ cap → Est 0 10 (z · cap) (cap - 2~55 - x)
lemma thin_spec (a : Good NEXT up x) (e : x + 2~55 ≤ up) (o : v ≤ cap ∧ up ≤ cap ∧ l ≤ 2 * j ∧ j ≤ 5 * i + 4 ∧ 10 * i + 9 < h) : Est l h (fun d => thin NEXT d j i v up cap want) (cap - 2~55 - x) := by
  unfold thin; split_ifs; /-> h✝ : want = 0  ⊢ Est l h (fun d => cap - up) (↑cap - 36028797018963968 - x) -/ exact .const λ'
  --> h✝ : ¬want = 0
  --> ⊢ Est l h (fun d => thinned NEXT d j i v (cap - v) ((cap - v) / 2147483648 + 1) (max (up - v) want)) (↑cap - 36028797018963968 - x)
  generalize q : (cap - v) / 2~31 + 1 = u, m : max (up - v) want = n
  --> u n : ℕ;  q : (cap - v) / 2147483648 + 1 = u;  m : max (up - v) want = n
  --> ⊢ Est l h (fun d => thinned NEXT d j i v (cap - v) u n) (↑cap - 36028797018963968 - x)
  simp only [thinned, muldiv_def]; split_ifs with t
  --> t : (cap - v) / u ≤ n / u + 1
  --> ⊢ Est l h (fun d => NEXT (part d i) (v + (cap - v))) (↑cap - 36028797018963968 - x)
  · rw [Nat.add_sub_cancel' o.1]; /-> ⊢ Est l h (fun d => NEXT (part d i) cap) (↑cap - 36028797018963968 - x) -/ exact (a _ o.2.1).part i
  --> t : ¬(cap - v) / u ≤ n / u + 1
  --> ⊢ Est l h (fun d => if n / u + 1 ≤ randint d j ((cap - v) / u) then cap - v else NEXT (part d i) (v + (n / u + 1) * u) * ((cap - v) / u) / (n / u + 1) + (cap - v) % u) (↑cap - 36028797018963968 - x)
  have := est_pick (fun _ d => NEXT d (v + (n / u + 1) * u)) (· * (n / u + 1)) (fun _ => 0) _ 1 (cap - v) ((cap - v) / u) ((cap - v) % u) λ[t] (fun _ _ => a _ λ[m, q]) ω o.2.2 (by simp) (by simp)
  convert this.mono _ using 2
  --> x✝ : Draw  ⊢ (long)
  · simp only [one_mul, zero_mul, zero_add, Nat.sub_zero]; /-> ⊢ (if n / u + 1 ≤ randint x✝ j ((cap - v) / u) then cap - v else NEXT (part x✝ i) (v + (n / u + 1) * u) * ((cap - v) / u) / (n / u + 1) + (cap - v) % u) = if n / u + 1 ≤ randint x✝ j ((cap - v) / u) then cap - v else if 0 < 1 ∧ 0 ≤ randint x✝ j ((cap - v) / u) ∧ randint x✝ j ((cap - v) / u) < n / u + 1 then NEXT (part x✝ i) (v + (n / u + 1) * u) * ((cap - v) / u) / (n / u + 1) + (cap - v) % u else 0 -/ gr! []
  --> ⊢ ∑ j ∈ range 1, (↑(v + (n / u + 1) * u) - 36028797018963968 - x) + ↑(cap - v) - (↑(cap - v) - ↑((cap - v) % u)) / ↑((cap - v) / u) * ↑(1 * (n / u + 1)) ≤ ↑cap - 36028797018963968 - x
  · rw [div_step λ[t], sum_range_one]; /-> ⊢ … - x + ↑(cap - v) - ↑u * ↑(1 * (n / u + 1)) ≤ ↑cap - 36028797018963968 - x -/ lin! []

lemma log_pade {y t : ℝ} (p : 0 < t) (l : y < t) (e : y ^ 2 ≤ (x - y) * (2 * t - y - max y 0)) : Real.exp (-x / t) ≤ 1 - y / t := by
  have q := sub_pos.2 l
  --> q : 0 < t - y
  rw [one_sub_div p.ne', ← Real.le_log_iff_exp_le (by positivity)]
  --> ⊢ -x / t ≤ Real.log ((t - y) / t)
  rcases le_total y 0 with s | s <;> simp only [max_eq_left, max_eq_right, s] at e
  --> s : y ≤ 0;  e : y ^ 2 ≤ (x - y) * (2 * t - y - 0)
  · have := neg_nonneg.2 s
    --> this : 0 ≤ -y
    grw [← one_sub_div p.ne', sub_eq_add_neg, ← neg_div, ← Real.le_log_one_add_of_nonneg (by positivity), le_div_iff₀ (by positivity)]; field_simp; /-> ⊢ -(x * (-y + t * 2)) ≤ -(t * y * 2) -/ linarith
  --> s : 0 ≤ y;  e : y ^ 2 ≤ (x - y) * (2 * t - y - y)
  · grw [← Real.sinh_le_self_iff.2 (Real.log_nonpos (by positivity) ((div_le_one p).2 λ[s])), Real.sinh_log (by positivity)]; field_simp; /-> ⊢ -(x * (t - y) * 2) ≤ (t - y) ^ 2 - t ^ 2 -/ linarith
lemma penalty_le (p : 0 < k) (n : ℕ) : Real.exp (-(penalty n k - TAU) / TAU) ≤ 1 - (TC - n / k) / TAU := by
  body penalty_eq
  --> y c : ℕ;  y_eq : y = n / k;  c_eq : c = min y 955380225240
  --> ⊢ Real.exp (-(↑(if y ≤ 477690112620 ∧ 477690112620 ≤ y + 16 then 485272495360 + 2 * (477690112620 - y) else 962962607981 - c + square (adiff 477690112620 c / 256 + 1) / ((492854878100 + c - (477690112620 - c)) / 65536)) - 485272495360) / 485272495360) ≤ …
  have u : c ≤ (n / k : ℝ) := le_trans λ[c_eq, y_eq] Nat.cast_div_le
  refine (log_pade (y := TC - c) λ[] λ[] ?_).trans λ[u]
  --> ⊢ (477690112620 - ↑c) ^ 2 ≤ (… - 485272495360 - (477690112620 - ↑c)) * (2 * 485272495360 - (477690112620 - ↑c) - max (477690112620 - ↑c) 0)
  rw [show max (TC - c : ℝ) 0 = (TC - c : ℕ) by norm_cast; rw [Int.subNatNat_eq_coe]; /-> ⊢ max (↑477690112620 - ↑c) 0 = ↑(477690112620 - c) -/ om []]
  --> ⊢ (477690112620 - ↑c) ^ 2 ≤ … * (… - ↑(477690112620 - c))
  split_ifs with h
  --> h : y ≤ 477690112620 ∧ 477690112620 ≤ y + 16
  --> ⊢ (477690112620 - ↑c) ^ 2 ≤ (↑(485272495360 + 2 * (477690112620 - y)) - 485272495360 - (477690112620 - ↑c)) * …
  · obtain rfl : c = y := ω[h, c_eq]
    --> ⊢ (477690112620 - ↑c) ^ 2 ≤ (↑(485272495360 + 2 * (477690112620 - c)) - 485272495360 - (477690112620 - ↑c)) * …
    push_cast [h.1]; /-> ⊢ (477690112620 - ↑c) ^ 2 ≤ (485272495360 + 2 * (477690112620 - ↑c) - 485272495360 - (477690112620 - ↑c)) * (… - (477690112620 - ↑c)) -/ lin! [mm (cle h.1) (cle h.2), h]
  --> h : ¬(y ≤ 477690112620 ∧ 477690112620 ≤ y + 16)
  --> ⊢ (477690112620 - ↑c) ^ 2 ≤ (↑(962962607981 - c + …) - 485272495360 - (477690112620 - ↑c)) * …
  generalize e : (_ - (TC - c)) / 65536 = d, f : square _ = s
  --> d s : ℕ;  e : (492854878100 + c - (477690112620 - c)) / 65536 = d
  --> f : square (adiff 477690112620 c / 256 + 1) = s
  --> ⊢ (477690112620 - ↑c) ^ 2 ≤ (↑(962962607981 - c + s / d) - 485272495360 - (477690112620 - ↑c)) * …
  have a : |(TC - c : ℝ)| ≤ 256 * (adiff TC c / 256 + 1 : ℕ) := λ[]
  refine le_trans ?_ (mul_le_mul (a := ((s / d + 1 : ℕ) : ℝ)) (c := 65536 * d) λ[] λ[e] λ[] λ[])
  --> ⊢ (477690112620 - ↑c) ^ 2 ≤ ↑(s / d + 1) * (65536 * ↑d)
  lin! [amul a a, f.symm.trans (square_eq _), Nat.lt_mul_div_succ s (show 0 < d from ω[e])]
lemma Ex.penalty (a : Est l h z (k * TC - x)) (p : 0 < k) : Pen TAU l h (fun d => penalty (z d) k) (TAU + x / k) := by
  have (x : ℝ) : Real.exp (-x / |TAU|) = Real.exp (-1) * Real.exp (-(x - TAU) / TAU) := by rw [← Real.exp_add, Nat.abs_ofNat]; /-> ⊢ Real.exp (-x / 485272495360) = Real.exp (-1 + -(x - 485272495360) / 485272495360) -/ ring_nf
  refine (a.map (Numerics.penalty · k) (Real.exp (-1) / k / TAU) (Real.exp (-1) * (1 - TC / TAU)) (by positivity) (fun _ => by positivity) fun n => ?_).mono ?_
  --> n : ℕ
  --> ⊢ Real.exp (-↑(Numerics.penalty n k) / |485272495360|) ≤ Real.exp (-1) / ↑k / 485272495360 * ↑n + Real.exp (-1) * (1 - 477690112620 / 485272495360)
  · grw [this, penalty_le p]; /-> ⊢ Real.exp (-1) * (1 - (477690112620 - ↑n / ↑k) / 485272495360) ≤ … -/ lin! []
  --> ⊢ Real.exp (-1) / ↑k / 485272495360 * (↑k * 477690112620 - x) + Real.exp (-1) * (1 - 477690112620 / 485272495360) ≤ Real.exp (-(485272495360 + x / ↑k) / |485272495360|)
  · grw [this, ← Real.add_one_le_exp (_ / _)]; apply le_of_eq; field_simp; /-> ⊢ ↑k * 477690112620 - x + ↑k * (485272495360 - 477690112620) = -(↑k * 485272495360 + x - ↑k * 485272495360) + ↑k * 485272495360 -/ ring
lemma Pen.slots {z : ℕ → Draw → ℕ} (p : 0 < n ∧ 0 < k) (a : ∀ i, Est (10 * i) (10 * i + 10) (z i) ((n * k : ℕ) * TC - x)) :
    Pen TAU 0 (10 * k) (fun d => ∑ i ∈ range k, penalty (z i d) (n * k)) (k * TAU + x / n) := by
  obtain ⟨_, _⟩ := p
  --> left✝ : 0 < n;  right✝ : 0 < k
  convert Pen.sum fun i _ => (a i).penalty (by positivity); simp; /-> ⊢ x / ↑n = ↑k * (x / (↑n * ↑k)) -/ field_simp
/-- Like Pen, for a function of a whole draw, with the offset 2^53. -/
noncomputable def Above (z : Draw → ℕ) (x : ℝ) : Prop := ∃ l h, Pen TAU l h z (2~53 + x)
lemma Above.sum {z : ℕ → Draw → ℕ} {x : ℕ → ℝ} (a : ∀ i < n, Above (z i) (x i)) : Pen TAU 0 (10 * n) (fun d => ∑ i ∈ range n, z i (part d i)) (n * 2~53 + ∑ i ∈ range n, x i) := by
  simpa [sum_add_distrib] using Pen.sum fun i h => (a i h).choose_spec.choose_spec.part i
lemma Above.total {z : ℕ → Draw → ℕ} {x : ℕ → ℝ} (a : ∀ i < n, Above (z i) (x i)) : Above (fun d => 2~53 + ∑ i ∈ range n, z i (part d i) - n * 2~53) (∑ i ∈ range n, x i) :=
  ⟨_, _, (Above.sum a).shift (2~53 + · - n * 2~53) fun _ => λ[]⟩
lemma mean_split (n k : ℕ) (p : ℕ → ℝ) : mean (n + k) p = mean n fun a => mean k fun w => p (a + 4 ^ n * w) := by
  simp only [mean, pow_add, sum_blocks, ← sum_div, add_comm (_ * _)]; rw [sum_comm]; /-> ⊢ (∑ y ∈ range (4 ^ n), ∑ x ∈ range (4 ^ k), p (y + 4 ^ n * x)) / (4 ^ n * 4 ^ k) = (∑ i ∈ range (4 ^ n), ∑ x ∈ range (4 ^ k), p (i + 4 ^ n * x)) / 4 ^ k / 4 ^ n -/ ring
lemma est_word (j k : ℕ) (z : ℕ → Draw → ℕ) (p : ℕ → ℝ) (a : ∀ w < 4 ^ (n - k), Est (2 * j + 1) h (z w) (mean (n - (k + 30)) fun v => p (w % 2~60 + 2~60 * v))) (e : l ≤ 2 * j ∧ 2 * j < h := by omega) :
    Est l h (fun d => z (if k < n then randint d j (PW (2 * min (n - k) 30)) else 0) d) (mean (n - k) p) := by
  simp only [← Nat.sub_pos_iff_lt (m := k), PW_eq, pow_mul, Nat.reducePow]; rw [Nat.sub_add_eq] at a; generalize n - k = n at *
  --> a : ∀ w < 4 ^ n, Est (2 * j + 1) h (z w) (mean (n - 30) …)
  --> ⊢ Est l h (fun d => z (if 0 < n then randint d j (4 ^ min n 30) else 0) d) (mean n p)
  have (d : Draw) : (if 0 < n then randint d j (4 ^ min n 30) else 0) = randint d j (4 ^ min n 30) := by cases n <;> simp [randint, Nat.mod_one]
  simp only [this]
  --> ⊢ Est l h (fun d => z (randint d j (4 ^ min n 30)) d) (mean n p)
  refine (Ex.rand z _ (by positivity) fun w l => a w (l.trans_le (by gcongr <;> simp))).mono (le_trans (Nat.cast_pow (α := ℝ) .. ▸ mean_mono fun w l => mean_mono fun v m => le_of_eq (congrArg p ?_))
    ((mean_split (min n 30) (n - 30) p).symm.trans (congrArg (mean · p) ω[])).le)
  --> e : l✝ ≤ 2 * j ∧ 2 * j < h;  w : ℕ;  l : w < 4 ^ min n 30;  v : ℕ;  m : v < 4 ^ (n - 30)
  --> ⊢ w % 1152921504606846976 + 1152921504606846976 * v = w + 4 ^ min n 30 * v
  have : w < 4 ^ 30 := l.trans_le (by gcongr <;> simp)
  rcases le_total n 30 with h | h <;> simp [h] at m ⊢ <;> gr! [this, m]
lemma est_words (z : ℕ → ℕ → ℕ → ℕ → Draw → ℕ) (p : ℕ → ℝ) (l : n ≤ 120) (a : ∀ w0 w1 w2 w3, (n < 5 → WD = w0) → Est (10 * i + 7) (10 * i + 10) (z w0 w1 w2 w3) (p WD)) :
    let r (d : Draw) (j k : ℕ) := if k < n then randint d (5 * i + j) (PW (2 * min (n - k) 30)) else 0
    Est (10 * i) (10 * i + 10) (fun d => z (r d 0 0) (r d 1 30) (r d 2 60) (r d 3 90) d) (mean n p) := by
  intro r; rw [← congrArg mean n.sub_zero]
  --> r : Draw → ℕ → ℕ → ℕ
  --> ⊢ Est (10 * i) (10 * i + 10) (fun d => z (r d 0 0) (r d 1 30) (r d 2 60) (r d 3 90) d) (mean (n - 0) p)
  refine est_word (5 * i + 0) 0 (fun w d => z w (r d 1 30) (r d 2 60) (r d 3 90) d) p fun w0 _ => ?_
  --> w0 : ℕ;  x✝ : w0 < 4 ^ (n - 0)
  --> ⊢ Est (2 * (5 * i + 0) + 1) (10 * i + 10) (fun d => z w0 (r d 1 30) (r d 2 60) (r d 3 90) d) (mean (n - (0 + 30)) fun v => p (w0 % 1152921504606846976 + 1152921504606846976 * v))
  refine est_word (5 * i + 1) 30 (fun w d => z w0 w (r d 2 60) (r d 3 90) d) _ fun w1 b => ?_
  --> w1 : ℕ;  b : w1 < 4 ^ (n - 30)
  --> ⊢ Est (2 * (5 * i + 1) + 1) (10 * i + 10) (fun d => z w0 w1 (r d 2 60) (r d 3 90) d) (mean (n - (30 + 30)) fun v => p (w0 % 1152921504606846976 + 1152921504606846976 * (w1 % 1152921504606846976 + 1152921504606846976 * v)))
  refine est_word (5 * i + 2) 60 (fun w d => z w0 w1 w (r d 3 90) d) _ fun w2 c => ?_
  --> w2 : ℕ;  c : w2 < 4 ^ (n - 60)
  --> ⊢ Est (2 * (5 * i + 2) + 1) (10 * i + 10) (fun d => z w0 w1 w2 (r d 3 90) d) (mean (n - (60 + 30)) fun v => p (w0 % 1152921504606846976 + 1152921504606846976 * (w1 % 1152921504606846976 + 1152921504606846976 * (w2 % 1152921504606846976 + 1152921504606846976 * v))))
  refine est_word (5 * i + 3) 90 (z w0 w1 w2) _ fun w3 e => ?_
  --> w3 : ℕ;  e : w3 < 4 ^ (n - 90)
  --> ⊢ Est (2 * (5 * i + 3) + 1) (10 * i + 10) (z w0 w1 w2 w3) (mean (n - (90 + 30)) fun v => p (w0 % 1152921504606846976 + 1152921504606846976 * (w1 % 1152921504606846976 + 1152921504606846976 * (w2 % 1152921504606846976 + 1152921504606846976 * (w3 % 1152921504606846976 + 1152921504606846976 * v)))))
  convert a w0 w1 w2 w3 fun l => ?_ using 1
  --> ⊢ 2 * (5 * i + 3) + 1 = 10 * i + 7
  · ring
  --> ⊢ … = p (wd w0 w1 w2 w3)
  · rw [Nat.sub_eq_zero_of_le l, mean_zero, mul_zero, add_zero, wd]
  --> l : n < 5  ⊢ wd w0 w1 w2 w3 = w0
  · rw [Nat.sub_eq_zero_of_le ω[l]] at b c e; rw [wd]; /-> b : w1 < 4 ^ 0;  c : w2 < 4 ^ 0;  e : w3 < 4 ^ 0  ⊢ w0 % 1152921504606846976 + 1152921504606846976 * (w1 % 1152921504606846976 + 1152921504606846976 * (w2 % 1152921504606846976 + 1152921504606846976 * (w3 % 1152921504606846976))) = w0 -/ interval_cases n <;> omega

variable [Fact Facts]
lemma split_spec {j e : ℕ} (h : ℕ) (m : j < n) : split h j n e ≤ split h (j + 1) n e ∧ split h (j + 1) n e ≤ h ∧ split h 0 n e = 0 ∧ split h n n e = h := by
  simp only [split_eq]
  exact ⟨Nat.div_le_div_right (Nat.mul_le_mul_left _ (by gr! [m])), Nat.div_le_of_le_mul ((mul_comm ..).trans_le (Nat.mul_le_mul_right _ (by gr! [m]))), by simp,
    by rw [if_neg ω[], if_neg ω[], Nat.mul_div_cancel _ ω[m]]⟩
lemma audit_spec (A : Args n kind ta tc) (G : gain ∣ 2~24) (l : a + 2 * h ≤ 2~62) (e : gain * val n WD kind a (a + 2 * h) ta tc + 2~55 ≤ up) :
    Good (fun d cap => (audit d fuel)⟦⟧ kind a h ta tc gain up cap r mode) up (gain * val n WD kind a (a + 2 * h) ta tc) := by
  induction fuel using Nat.strong_induction_on generalizing a h ta tc gain up r mode with | _ fuel I =>
  --> I : ∀ m < fuel, ∀ {r h up a ta tc gain mode : ℕ}, Args n kind ta tc → gain ∣ 16777216 → a + 2 * h ≤ 4611686018427387904 → ↑gain * val n (wd w0 w1 w2 w3) kind a (a + 2 * h) ta tc + 36028797018963968 ≤ ↑up → Good (fun d cap => audit d m n w0 w1 w2 w3 kind a h ta tc gain up cap r mode) up (↑gain * val n (wd w0 w1 w2 w3) kind a (a + 2 * h) ta tc)
  intro cap c
  --> cap : ℕ;  c : up ≤ cap  ⊢ Est 0 10 (fun x => … x cap) (↑cap - 36028797018963968 - ↑gain * …)
  simp -zeta -zetaHave -letToHave only [audit_eq _ fuel]; lets; rw [funext_iff] at PRE_eq RS_eq
  --> cnt zoom cut prec ends : ℕ;  RS : ℕ → ℕ;  room used rads b u ratio : ℕ;  PRE FIND : ℕ → ℕ;  good : ℕ
  --> NEXT : Draw → ℕ → ℕ;  cnt_eq : cnt = hfan h fuel mode
  --> zoom_eq : zoom = if hzoom gain (cap - up + r) cap mode = 1 ∧ 16777216 % (gain * 8) = 0 then 8 else 1
  --> cut_eq : cut = if kind < 2 then mode % 2 else 0;  prec_eq : prec = hprec kind h mode
  --> ends_eq : ends = if 4 ≤ mode % 8 ∧ 1048576 < h ∧ r < 274877906944 then 3 - ta - 2 * tc else 0
  --> RS_eq : ∀ (x : ℕ), RS x = probe n w0 w1 w2 w3 kind (a + 2 * split h x cnt ends) (split h (x + 1) cnt ends - split h x cnt ends) (if x = 0 then ta else cut) (if x + 1 = cnt then tc else cut) (gain * zoom) prec
  --> room_eq : room = zoom * cap + cnt * 36028797018963968
  --> used_eq : used = zoom * 36028797018963968 + ∑ j ∈ range cnt, upper (RS j)
  --> rads_eq : rads = ∑ j ∈ range cnt, width (RS j);  b_eq : b = room - used + rads
  --> u_eq : u = b / 2147483648 + 1;  ratio_eq : ratio = hslack (rads / (gain * zoom)) kind mode
  --> PRE_eq : ∀ (x : ℕ), PRE x = ∑ j ∈ range x, (width (RS j) / u + 1 + hshare (width (RS j)) rads b u ratio cnt)
  --> FIND_eq : FIND = fun c => ∑ j ∈ range cnt, ge c (PRE (j + 1))
  --> good_eq : good = if 0 < cnt ∧ rads < 288230376151711744 ∧ used ≤ room ∧ PRE cnt ≤ b / u ∧ (0 < prec ∧ 512 * gain < r ∨ rads < r * zoom) then 1 else 0
  --> NEXT_eq : NEXT = fun e j => have p := RS j; if fuel = 0 then 0 else audit e (fuel - 1) n w0 w1 w2 w3 kind (a + 2 * split h j cnt ends) (split h (j + 1) cnt ends - split h j cnt ends) (if j = 0 then ta else cut) (if j + 1 = cnt then tc else cut) (gain * zoom) (upper p) (upper p + ((PRE (j + 1) - PRE j) * u - width p)) (width p) (hmode p prec mode)
  --> ⊢ Est 0 10 (fun x => if good = 1 then pick NEXT PRE FIND x cnt b u / zoom else if fuel = 0 ∨ prec = 2 then cap - up else audit x (fuel - 1) n w0 w1 w2 w3 kind a h ta tc gain up cap r (mode + 2 + 6 * prec)) …
  split_ifs with g; rotate_left
  --> g : ¬good = 1;  h✝ : fuel = 0 ∨ prec = 2  ⊢ Est 0 10 (fun x => cap - up) …
  · exact .const λ[e, c]
  --> g : ¬good = 1;  h✝ : ¬(fuel = 0 ∨ prec = 2)  ⊢ Est 0 10 (fun x => …) …
  · exact I _ ω A G l e _ c
  --> g : good = 1  ⊢ Est 0 10 (fun x => pick NEXT PRE FIND x cnt b u / zoom) …
  obtain ⟨g1, g2, g3, g4, -⟩ := (guard good_eq ω[g]).1
  --> g1 : 0 < cnt;  g2 : rads < 288230376151711744;  g3 : used ≤ room;  g4 : PRE cnt ≤ b / u
  have Z : 0 < zoom ∧ gain * zoom ∣ 2~24 := by rw [zoom_eq]; split_ifs with h; exacts [⟨ω[], Nat.dvd_of_mod_eq_zero h.2⟩, by simpa using G]
  let t (j : ℕ) := if j = 0 then ta else if j = cnt then tc else cut
  refine ((pick_spec (fun j => gain * zoom * val n WD kind (a + 2 * split h j cnt ends) (a + 2 * split h (j + 1) cnt ends) (t j) (t (j + 1)) + 2~55 + width (RS j) - upper (RS j))
    (fun j m => ?_) g4 (by simp [PRE_eq]) ω[g1]).map (· / zoom) (zoom : ℝ)⁻¹ 0 (by positivity) nn fun _ => Nat.cast_div_le.trans λ[]).mono ?_
  --> j : ℕ;  m : j < cnt
  --> ⊢ PRE j < PRE (j + 1) ∧ Est 0 10 (fun x => NEXT x j) ((↑(PRE (j + 1)) - ↑(PRE j)) * ↑u - (↑gain * ↑zoom * val n (wd w0 w1 w2 w3) kind (a + 2 * split h j cnt ends) (a + 2 * split h (j + 1) cnt ends) (t j) (t (j + 1)) + 36028797018963968 + ↑(width (RS j)) - ↑(upper (RS j))))
  · have P := PRE_eq (j + 1); rw [sum_range_succ, ← PRE_eq] at P
    --> P : PRE (j + 1) = PRE j + (width (RS j) / u + 1 + hshare (width (RS j)) rads b u ratio cnt)
    replace P : PRE j < PRE (j + 1) ∧ width (RS j) ≤ (PRE (j + 1) - PRE j) * u := ⟨λ[P], ((Nat.div_lt_iff_lt_mul ω[u_eq]).1 λ[P]).le⟩
    have T : (if j = 0 then ta else cut) = t j ∧ (if j + 1 = cnt then tc else cut) = t (j + 1) ∧ Args n kind (t j) (t (j + 1)) := by
      simp only [t, m.ne, if_false, Nat.succ_ne_zero, true_and, cut_eq]; unfold Args at A ⊢; /-> A : n ≤ 120 ∧ kind < 4 ∧ (ta ≤ 1 ∧ tc ≤ 1) ∧ (2 ≤ kind → ta = 0 ∧ tc = 0)  ⊢ n ≤ 120 ∧ kind < 4 ∧ ((if j = 0 then ta else if kind < 2 then mode % 2 else 0) ≤ 1 ∧ (if j + 1 = cnt then tc else if kind < 2 then mode % 2 else 0) ≤ 1) ∧ (2 ≤ kind → (if j = 0 then ta else if kind < 2 then mode % 2 else 0) = 0 ∧ (if j + 1 = cnt then tc else if kind < 2 then mode % 2 else 0) = 0) -/ split_ifs <;> omega
    obtain ⟨u, v, -⟩ := split_spec (e := ends) h m
    --> u_eq : u✝ = b / 2147483648 + 1
    --> PRE_eq : ∀ (x : ℕ), PRE x = ∑ j ∈ range x, (width (RS j) / u✝ + 1 + hshare (width (RS j)) rads b u✝ ratio cnt)
    --> good_eq : good = if 0 < cnt ∧ rads < 288230376151711744 ∧ used ≤ room ∧ PRE cnt ≤ b / u✝ ∧ … then 1 else 0
    --> NEXT_eq : NEXT = fun e j => have p := RS j; if fuel = 0 then 0 else audit e (fuel - 1) n w0 w1 w2 w3 kind (a + 2 * split h j cnt ends) … (if j = 0 then ta else cut) (if j + 1 = cnt then tc else cut) (gain * zoom) (upper p) (upper p + ((PRE (j + 1) - PRE j) * u✝ - width p)) (width p) (hmode p prec mode)
    --> g4 : PRE cnt ≤ b / u✝;  P : PRE j < PRE (j + 1) ∧ width (RS j) ≤ (PRE (j + 1) - PRE j) * u✝
    --> u : split h j cnt ends ≤ split h (j + 1) cnt ends;  v : split h (j + 1) cnt ends ≤ h
    --> ⊢ PRE j < PRE (j + 1) ∧ Est 0 10 (fun x => NEXT x j) ((↑(PRE (j + 1)) - ↑(PRE j)) * ↑u✝ - …)
    have R := RS_eq j
    --> R : RS j = probe n w0 w1 w2 w3 kind (a + 2 * split h j cnt ends) (split h (j + 1) cnt ends - split h j cnt ends) (if j = 0 then ta else cut) (if j + 1 = cnt then tc else cut) (gain * zoom) prec
    simp only [NEXT_eq, T.1, T.2.1] at R ⊢
    --> R : RS j = probe n w0 w1 w2 w3 kind (a + 2 * split h j cnt ends) … (t j) (t (j + 1)) (gain * zoom) prec
    --> ⊢ PRE j < PRE (j + 1) ∧ Est 0 10 (fun x => if fuel = 0 then 0 else audit x (fuel - 1) n w0 w1 w2 w3 kind (a + 2 * split h j cnt ends) (split h (j + 1) cnt ends - split h j cnt ends) (t j) (t (j + 1)) (gain * zoom) (upper (RS j)) (upper (RS j) + ((PRE (j + 1) - PRE j) * u✝ - width (RS j))) (width (RS j)) (hmode (RS j) prec mode)) …
    generalize split h j cnt ends = p, split h (j + 1) cnt ends = q at u v R ⊢
    --> p q : ℕ;  u : p ≤ q;  v : q ≤ h
    --> R : RS j = probe n w0 w1 w2 w3 kind (a + 2 * p) (q - p) (t j) (t (j + 1)) (gain * zoom) prec
    --> ⊢ PRE j < PRE (j + 1) ∧ Est 0 10 (fun x => if fuel = 0 then 0 else audit x (fuel - 1) n w0 w1 w2 w3 kind (a + 2 * p) (q - p) (t j) (t (j + 1)) (gain * zoom) (upper (RS j)) … (width (RS j)) (hmode (RS j) prec mode)) ((↑(PRE (j + 1)) - ↑(PRE j)) * ↑u✝ - (↑gain * ↑zoom * val n (wd w0 w1 w2 w3) kind (a + 2 * p) (a + 2 * q) (t j) (t (j + 1)) + 36028797018963968 + ↑(width (RS j)) - ↑(upper (RS j))))
    have U := (R ▸ probe_spec T.2.2 Z.2 ω[u, v, l] : Up _ (RS j)) ω[g2, rads_eq, single_le_sum (f := fun j => width (RS j)) (by simp) (mem_range.2 m), width_eq (RS j)]
    --> U : ↑(gain * zoom) * val n (wd w0 w1 w2 w3) kind (a + 2 * p) (a + 2 * p + 2 * (q - p)) (t j) (t (j + 1)) + 36028797018963968 ≤ ↑(RS j / 256) + ↑(rad (RS j))
    rw [← Nat.cast_add, ← upper_eq] at U; rw [show a + 2 * q = a + 2 * p + 2 * (q - p) from ω[u], ← Nat.cast_sub P.1.le]
    --> U : … ≤ ↑(upper (RS j))
    --> ⊢ PRE j < PRE (j + 1) ∧ Est 0 10 … (↑(PRE (j + 1) - PRE j) * ↑u✝ - (↑gain * ↑zoom * val n (wd w0 w1 w2 w3) kind (a + 2 * p) (a + 2 * p + 2 * (q - p)) (t j) (t (j + 1)) + 36028797018963968 + ↑(width (RS j)) - ↑(upper (RS j))))
    refine ⟨P.1, ?_⟩; split_ifs with f
    --> f : fuel = 0  ⊢ Est 0 10 (fun x => 0) …
    · exact .const λ[U, P]
    --> f : ¬fuel = 0  ⊢ Est 0 10 (fun x => …) …
    · exact (I _ ω[f] T.2.2 Z.2 ω[u, v, l] U _ ω[]).mono λ[P]
  --> ⊢ (↑zoom)⁻¹ * (↑b - ∑ j ∈ range cnt, (↑gain * ↑zoom * val n (wd w0 w1 w2 w3) kind (a + 2 * split h j cnt ends) (a + 2 * split h (j + 1) cnt ends) (t j) (t (j + 1)) + 36028797018963968 + ↑(width (RS j)) - ↑(upper (RS j)))) + 0 ≤ ↑cap - 36028797018963968 - …
  simp only [sum_sub_distrib, sum_add_distrib, ← mul_sum, val_sum n WD kind (fun j => a + 2 * split h j cnt ends) t, ← Nat.cast_sum, sum_const, card_range, nsmul_eq_mul, (split_spec h g1).2.2,
    mul_zero, Nat.zero_div, add_zero, show t 0 = ta ∧ t cnt = tc by simp [t, show cnt ≠ 0 from ω[g1]]]
  --> ⊢ (↑zoom)⁻¹ * (↑b - (↑gain * ↑zoom * … + ↑cnt * 36028797018963968 + ↑(∑ x ∈ range cnt, width (RS x)) - ↑(∑ x ∈ range cnt, upper (RS x)))) ≤ ↑cap - 36028797018963968 - ↑gain * val n (wd w0 w1 w2 w3) kind a (a + 2 * h) ta tc
  rw [inv_mul_le_iff₀ λ[Z]]; /-> ⊢ ↑b - … ≤ ↑zoom * (↑cap - 36028797018963968 - …) -/ lin! [b_eq, room_eq, used_eq, rads_eq, g3]
end Ly

end
end

section -- Ly.Growth

/-! A cheap lower bound on how much a word stretches the vectors of a unit. -/
noncomputable section
namespace Ly
open Finset Numerics
variable {s c n w j E w0 w1 w2 w3 a h : ℕ} {A B x : ℝ} {v : V}

noncomputable def dec (s : ℕ) : V := ((s / 2~32 : ℕ) - 2~30, (s % 2~32 : ℕ) - 2~30)
noncomputable def ip (u v : V) : ℝ := u.1 * v.1 + u.2 * v.2
noncomputable def n2 (v : V) : ℝ := √(v.1 ^ 2 + v.2 ^ 2)
lemma n2_le (v : V) : 0 ≤ n2 v ∧ n2 v ≤ nrm v ∧ 0.7 * nrm v ≤ n2 v := by
  rw [n2, Real.sqrt_le_left (nrm_nonneg v), ← sq_abs, ← sq_abs v.2, nrm]
  --> ⊢ 0 ≤ √(|v.1| ^ 2 + |v.2| ^ 2) ∧ |v.1| ^ 2 + |v.2| ^ 2 ≤ (|v.1| + |v.2|) ^ 2 ∧ 0.7 * (|v.1| + |v.2|) ≤ √(|v.1| ^ 2 + |v.2| ^ 2)
  exact ⟨by positivity, λ[mm (abs_nonneg v.1) (abs_nonneg v.2)], Real.le_sqrt_of_sq_le λ[sq_nonneg (|v.1| - |v.2|), sq_nonneg (|v.1| + |v.2|)]⟩
lemma dot_spec (b : (dec s).1 + (dec c).1 ≤ 2~33) (h : |ip (dec s) (dec c)| ≤ 2~60 - 2~30) : |dot s c - 2~30 - ip (dec s) (dec c) / 2~30| ≤ 0.5 := by
  simp only [ip, dec] at *; rw [dot, Nat.sub_sub, Nat.sub_sub]
  --> b : ↑(s / 4294967296) - 1073741824 + (↑(c / 4294967296) - 1073741824) ≤ 8589934592
  --> h : |(↑(s / 4294967296) - 1073741824) * (↑(c / 4294967296) - 1073741824) + (↑(s % 4294967296) - 1073741824) * (↑(c % 4294967296) - 1073741824)| ≤ 1152921504606846976 - 1073741824
  --> ⊢ |↑(((s / 4294967296 * (c / 4294967296) + (s % 4294967296 * (c % 4294967296) + 536870912)) / 1073741824 + (35433480192 - (s / 4294967296 + s % 4294967296 + (c / 4294967296 + c % 4294967296)))) % 2147483648) - 1073741824 - ((↑(s / 4294967296) - 1073741824) * (↑(c / 4294967296) - 1073741824) + (↑(s % 4294967296) - 1073741824) * (↑(c % 4294967296) - 1073741824)) / 1073741824| ≤ 0.5
  have := Nat.sub_add_cancel (show s / 2~32 + s % 2~32 + (c / 2~32 + c % 2~32) ≤ 35433480192 from λ[b])
  --> this : 35433480192 - (s / 4294967296 + s % 4294967296 + (c / 4294967296 + c % 4294967296)) + (s / 4294967296 + s % 4294967296 + (c / 4294967296 + c % 4294967296)) = 35433480192
  generalize e : _ + (35433480192 - _) = x
  --> x : ℕ
  --> e : (s / 4294967296 * (c / 4294967296) + (s % 4294967296 * (c % 4294967296) + 536870912)) / 1073741824 + (35433480192 - (s / 4294967296 + s % 4294967296 + (c / 4294967296 + c % 4294967296))) = x
  --> ⊢ |↑(x % 2147483648) - 1073741824 - …| ≤ 0.5
  lin! [this, e, show x % 2~31 + 15 * 2~31 = x from ω[show 15 * 2~31 ≤ x ∧ x < 2~35 from λ[h, this, e]]]
lemma dec_eq (h : c < 2~32) : dec (c + s * 2~32) = (s - (2~30 : ℝ), c - (2~30 : ℝ)) := by rw [dec]; /-> ⊢ (↑((c + s * 4294967296) / 4294967296) - 1073741824, ↑((c + s * 4294967296) % 4294967296) - 1073741824) = (↑s - 1073741824, ↑c - 1073741824) -/ congr 3 <;> omega
noncomputable def Sc (n w j : ℕ) : ℝ := ∏ i ∈ range j, if 6 * i < n then FS (4096 * min (n - 6 * i) 6 + w / 4 ^ (6 * i) % 4 ^ 6) else 1
noncomputable def Row (q n w j s E : ℕ) : Prop := 0 < Sc n w j ∧ 2 ^ E ≤ Sc n w j ^ 8 ∧ ∃ t ≤ j, 6 * t ≤ n + 5 ∧ ∀ v, |ip (dec s) v| ≤ (2~30 - 1024 + 2.2 * t) * n2 v ∧
  |ip (dec s) (suffix 6 n w j v) - (2~30 - 1024) * cmp q (iw n w v) / Sc n w j| ≤ 2.2 * t * n2 (suffix 6 n w j v)
noncomputable def turned (s c : ℕ) : ℕ := turn s (FM (2 * c)) (FM (2 * c + 1))
variable [Fact Facts]
lemma row_spec (l : c < 28672) (h : ∀ v, |ip (dec s) v| ≤ (2~30 - 2) * n2 v) (e : |ip (dec s) (Mc c v) - A| ≤ B * n2 (Mc c v)) (p : 0 ≤ B) : |ip (dec (turned s c)) v - A / FS c| ≤ (B + 2.2) * n2 v := by
  obtain ⟨f0, -, f1, f2⟩ := fact3 c l
  --> f0 : 0 < FS c;  f1 : ∑ q ∈ range 2, ∑ e ∈ range 2, RM c q e ^ 2 ≤ FS c ^ 2
  --> f2 : ∀ q < 2, ∀ e < 2, |half (FM (2 * c + q)) e - 1073741824 - 1073741824 * RM c q e / FS c| ≤ 0.5
  have N (v : V) : n2 (Mc c v) ≤ FS c * n2 v := by
    grw [n2, n2, ← Real.sqrt_sq f0.le, ← Real.sqrt_mul (sq_nonneg _), ← f1, Mc_def]
    --> ⊢ √((RM c 0 0 * v.1 + RM c 1 0 * v.2, RM c 0 1 * v.1 + RM c 1 1 * v.2).1 ^ 2 + (RM c 0 0 * v.1 + RM c 1 0 * v.2, RM c 0 1 * v.1 + RM c 1 1 * v.2).2 ^ 2) ≤ √((∑ q ∈ range 2, ∑ e ∈ range 2, RM c q e ^ 2) * (v.1 ^ 2 + v.2 ^ 2))
    gcongr 1; simp [sum_range_succ]; /-> ⊢ (RM c 0 0 * v.1 + RM c 1 0 * v.2) ^ 2 + (RM c 0 1 * v.1 + RM c 1 1 * v.2) ^ 2 ≤ (RM c 0 0 ^ 2 + RM c 0 1 ^ 2 + (RM c 1 0 ^ 2 + RM c 1 1 ^ 2)) * (v.1 ^ 2 + v.2 ^ 2) -/ linarith [sq_nonneg (RM c 0 0 * v.2 - RM c 1 0 * v.1), sq_nonneg (RM c 0 1 * v.2 - RM c 1 1 * v.1)]
  have K {v A B} (e : |ip (dec s) (Mc c v) - A| ≤ B * n2 (Mc c v)) (p : 0 ≤ B) : |(ip (dec s) (Mc c v) - A) / FS c| ≤ B * n2 v := by
    grw [abs_div, abs_of_pos f0, e, N]; field_simp; /-> ⊢ B * n2 v ≤ B * n2 v -/ rfl
  have D (q : ℕ) (l : q < 2) : dot s (FM (2 * c + q)) < 2~32 ∧ |dot s (FM (2 * c + q)) - 2~30 - ip (dec s) (RM c q 0, RM c q 1) / FS c| ≤ 1.5 := by
    have k : |ip (dec s) (RM c q 0, RM c q 1) / FS c| ≤ 2~30 - 2 := by have := @K (1 - q, q) 0 _ (by rw [sub_zero]; exact h _) λ[]; /-> this : |(ip (dec s) (Mc c (1 - ↑q, ↑q)) - 0) / FS c| ≤ (1073741824 - 2) * n2 (1 - ↑q, ↑q) -/ interval_cases q <;> simpa [Mc_def, n2] using this
    have r : |RM c q 0 / FS c| ≤ 1 := by
      rw [abs_div, abs_of_pos f0, div_le_one f0]; refine (Real.abs_le_sqrt (le_add_of_nonneg_right (sq_nonneg (RM c q 1)))).trans ?_
      --> ⊢ √(RM c q 0 ^ 2 + RM c q 1 ^ 2) ≤ FS c
      have := N (1 - q, q); /-> this : n2 (Mc c (1 - ↑q, ↑q)) ≤ FS c * n2 (1 - ↑q, ↑q) -/ interval_cases q <;> simpa [Mc_def, n2] using this
    suffices (dec s).1 + (dec (FM (2 * c + q))).1 ≤ 2~33 ∧ |ip (dec s) (dec (FM (2 * c + q))) / 2~30 - ip (dec s) (RM c q 0, RM c q 1) / FS c| ≤ 1 from λ[k, this, dot_spec this.1 λ[k, this]]
    have a := amul (h (1, 0)) (f2 q l 0 ω); have b := amul (h (0, 1)) (f2 q l 1 ω)
    --> a : |ip (dec s) (1, 0) * (half (FM (2 * c + q)) 0 - 1073741824 - 1073741824 * RM c q 0 / FS c)| ≤ (1073741824 - 2) * n2 (1, 0) * 0.5
    --> b : |ip (dec s) (0, 1) * (half (FM (2 * c + q)) 1 - 1073741824 - 1073741824 * RM c q 1 / FS c)| ≤ (1073741824 - 2) * n2 (0, 1) * 0.5
    simp [ip, n2, half_eq, -abs_mul, dec.eq_1 (FM _)] at a b ⊢; lin! [a, b, r, show |(FM (2 * c + q) / 2~32 : ℕ) - 2~30 - 2~30 * RM c q 0 / FS c| ≤ 0.5 by simpa [half_eq] using f2 q l 0 ω, show |(dec s).1| ≤ 2~30 - 2 by simpa [ip, n2] using h (1, 0)]
  have a := amul (D 0 ω).2 (le_refl |v.1|); have b := amul (D 1 ω).2 (le_refl |v.2|); have k := K e p
  --> a : |(↑(dot s (FM (2 * c + 0))) - 1073741824 - ip (dec s) (RM c 0 0, RM c 0 1) / FS c) * v.1| ≤ 1.5 * |v.1|
  --> b : |(↑(dot s (FM (2 * c + 1))) - 1073741824 - ip (dec s) (RM c 1 0, RM c 1 1) / FS c) * v.2| ≤ 1.5 * |v.2|
  --> k : |(ip (dec s) (Mc c v) - A) / FS c| ≤ B * n2 v
  rw [turned, turn, dec_eq (D 1 ω).1]; rw [add_zero] at a; simp only [ip, Mc_def] at a b k ⊢; lin! [a, b, k, n2_le v, nrm.eq_1 v]
lemma Row.step (i k : ℕ) (l : i < 4 ∧ k < 5) (e : c = code6 (n - 30 * i - 6 * k) (limb i w0 w1 w2 w3 / 4 ^ (6 * k))) {q} : Row q n WD (5 * i + k) s E →
    Row q n WD (5 * i + k + 1) (if 6 * k < n - 30 * i then turned s c else s) (E + if 6 * k < n - 30 * i then FE c else 0) := fun ⟨p, q, t, t0, t1, h⟩ => by
  --> ⊢ Row q✝ n (wd w0 w1 w2 w3) (5 * i + k + 1) (if 6 * k < n - 30 * i then turned s c else s) (E + if 6 * k < n - 30 * i then FE c else 0)
  generalize J : 5 * i + k = j at *
  --> j : ℕ;  J : 5 * i + k = j;  x✝ : Row q✝ n (wd w0 w1 w2 w3) j s E;  p : 0 < Sc n (wd w0 w1 w2 w3) j
  --> q : 2 ^ E ≤ Sc n (wd w0 w1 w2 w3) j ^ 8;  t0 : t ≤ j
  --> h : ∀ (v : V), … ∧ |ip (dec s) (suffix 6 n (wd w0 w1 w2 w3) j v) - … / Sc n (wd w0 w1 w2 w3) j| ≤ 2.2 * ↑t * n2 (suffix 6 n (wd w0 w1 w2 w3) j v)
  --> ⊢ Row q✝ n (wd w0 w1 w2 w3) (j + 1) … …
  rw [Row, Sc, prod_range_succ, ← Sc]; simp only [show 6 * k < n - 30 * i ↔ 6 * j < n from ω[J]]
  split_ifs; swap
  --> h✝ : ¬6 * j < n
  --> ⊢ 0 < Sc n (wd w0 w1 w2 w3) j * 1 ∧ 2 ^ (E + 0) ≤ (Sc n (wd w0 w1 w2 w3) j * 1) ^ 8 ∧ ∃ t ≤ j + 1, 6 * t ≤ n + 5 ∧ ∀ (v : V), |ip (dec s) v| ≤ (1073741824 - 1024 + 2.2 * ↑t) * n2 v ∧ |ip (dec s) (suffix 6 n (wd w0 w1 w2 w3) (j + 1) v) - (1073741824 - 1024) * cmp q✝ (iw n (wd w0 w1 w2 w3) v) / (Sc n (wd w0 w1 w2 w3) j * 1)| ≤ 2.2 * ↑t * n2 (suffix 6 n (wd w0 w1 w2 w3) (j + 1) v)
  · rw [mul_one, add_zero]; refine ⟨p, q, t, ω, t1, ?_⟩
    --> ⊢ ∀ (v : V), … ∧ |… - … / Sc n (wd w0 w1 w2 w3) j| ≤ …
    simpa only [suffix, show n - 6 * j = 0 ∧ n - 6 * (j + 1) = 0 from ω, iw] using h
  --> h✝ : 6 * j < n  ⊢ (long)
  have u := suffix_succ le_rfl n WD j
  --> u : ∀ (v : V), suffix 6 n (wd w0 w1 w2 w3) j v = Mc (4096 * min (n - 6 * j) 6 + wd w0 w1 w2 w3 / 4 ^ (6 * j) % 4 ^ 6) (suffix 6 n (wd w0 w1 w2 w3) (j + 1) v)
  --> ⊢ (long)
  rw [show 4096 * min (n - 6 * j) 6 + WD / 4 ^ (6 * j) % 4 ^ 6 = c by rw [wd_digit ω ω, show 6 * j / 30 = i from ω, show 6 * j % 30 = 6 * k from ω, e, code6]; omega] at u ⊢
  --> u : ∀ (v : V), suffix 6 n (wd w0 w1 w2 w3) j v = Mc c (suffix 6 n (wd w0 w1 w2 w3) (j + 1) v)
  --> ⊢ 0 < Sc n (wd w0 w1 w2 w3) j * FS c ∧ 2 ^ (E + FE c) ≤ (Sc n (wd w0 w1 w2 w3) j * FS c) ^ 8 ∧ ∃ t ≤ j + 1, 6 * t ≤ n + 5 ∧ ∀ (v : V), |ip (dec (turned s c)) v| ≤ (1073741824 - 1024 + 2.2 * ↑t) * n2 v ∧ |ip (dec (turned s c)) (suffix 6 n (wd w0 w1 w2 w3) (j + 1) v) - (1073741824 - 1024) * cmp q✝ (iw n (wd w0 w1 w2 w3) v) / (Sc n (wd w0 w1 w2 w3) j * FS c)| ≤ 2.2 * ↑t * n2 (suffix 6 n (wd w0 w1 w2 w3) (j + 1) v)
  have C : c < 28672 := by rw [e, code6]; /-> ⊢ 4096 * min (n - 30 * i - 6 * k) 6 + limb i w0 w1 w2 w3 / 4 ^ (6 * k) % 4096 < 28672 -/ om []
  have R {v A B} := @row_spec s c A B v _ C fun v => (h v).1.trans λ[mm (show t ≤ (20 : ℝ) from λ[J, l, t0]) (n2_le v).1, n2_le v]
  --> R : ∀ {v : V} {A B : ℝ}, |ip (dec s) (Mc c v) - A| ≤ B * n2 (Mc c v) → 0 ≤ B → |ip (dec (turned s c)) v - A / FS c| ≤ (B + 2.2) * n2 v
  refine ⟨mul_pos p (fact3 c C).1, by grw [pow_add, mul_pow, q, (fact3 c C).2.1], t + 1, ω, ω, fun v => ⟨λ[@R v 0 _ (by rw [sub_zero]; exact (h _).1) λ[]], ?_⟩⟩
  --> v : V  ⊢ … ≤ 2.2 * ↑(t + 1) * …
  rw [← div_div]; /-> ⊢ |… - … / Sc n (wd w0 w1 w2 w3) j / FS c| ≤ … -/ lin! [R (u v ▸ (h v).2) λ[]]
lemma Row.rows (i : ℕ) (l : i < 4) {q} (h : Row q n WD (5 * i) s E) : Row q n WD (5 * i + 5) (rows (n - 30 * i) (limb i w0 w1 w2 w3) s) (E + scales (n - 30 * i) (limb i w0 w1 w2 w3)) := by
  have := ((((h.step i 0 ω rfl).step i 1 ω rfl).step i 2 ω rfl).step i 3 ω rfl).step i 4 ω rfl
  simpa -implicitDefEqProofs only [turned, rows_eq, scales_eq, Nat.reduceMul, Nat.reducePow, Nat.div_one, add_assoc] using this
noncomputable def rowq (q n w0 w1 w2 w3 : ℕ) : ℕ := row⟦⟧ (if q = 0 then 9223367639882006528 else 4611686020574870528)
lemma row_all (q n w0 w1 w2 w3 : ℕ) : Row q n WD 20 (rowq q)⟦⟧ scale⟦⟧ := by
  rw [rowq]; generalize e : ite (q = 0) _ _ = s
  --> s : ℕ;  e : (if q = 0 then 9223367639882006528 else 4611686020574870528) = s
  --> ⊢ Row q n (wd w0 w1 w2 w3) 20 (row n w0 w1 w2 w3 s) (scale n w0 w1 w2 w3)
  have R : Row q n WD 0 s 0 := ⟨by simp [Sc], by simp [Sc], 0, le_rfl, ω[], fun v => by
    --> v : V
    --> ⊢ |ip (dec s) v| ≤ (1073741824 - 1024 + 2.2 * ↑0) * n2 v ∧ |ip (dec s) (suffix 6 n (wd w0 w1 w2 w3) 0 v) - (1073741824 - 1024) * cmp q (iw n (wd w0 w1 w2 w3) v) / Sc n (wd w0 w1 w2 w3) 0| ≤ 2.2 * ↑0 * n2 (suffix 6 n (wd w0 w1 w2 w3) 0 v)
    rw [← e, cmp]; /-> ⊢ |ip (dec (if q = 0 then 9223367639882006528 else 4611686020574870528)) v| ≤ … ∧ |ip (dec (if q = 0 then 9223367639882006528 else 4611686020574870528)) (suffix 6 n (wd w0 w1 w2 w3) 0 v) - ((1073741824 - 1024) * if q = 0 then (iw n (wd w0 w1 w2 w3) v).1 else (iw n (wd w0 w1 w2 w3) v).2) / Sc n (wd w0 w1 w2 w3) 0| ≤ … -/ split_ifs <;> norm_num [dec, ip, suffix, Sc] <;> exact Real.abs_le_sqrt (by simp [sq_nonneg])⟩
  have Z (k w s : ℕ) : rows2 k n w s = rows (n - k) w s ∧ scales2 k n w = scales (n - k) w := by
    rw [rows2, scales2, rows0_eq, rows1_eq, scales0_eq, scales1_eq]; split_ifs with t u
    --> t : k + 30 ≤ n  ⊢ rows 30 w s = rows (n - k) w s ∧ scales 30 w = scales (n - k) w
    · obtain ⟨m, e⟩ : ∃ m, n - k = m + 30 := ⟨n - k - 30, ω[t]⟩
      simp -implicitDefEqProofs [e, rows_eq, scales_eq, code6]
    --> t : ¬k + 30 ≤ n;  u : k < n
    --> ⊢ rows (n - k) w s = rows (n - k) w s ∧ scales (n - k) w = scales (n - k) w
    exacts [⟨rfl, rfl⟩, by rw [show n - k = 0 from ω[u]]; /-> u : ¬k < n  ⊢ s = rows 0 w s ∧ 0 = scales 0 w -/ simp [rows_eq, scales_eq]]
  simpa -implicitDefEqProofs only [row_eq, scale_eq, (Z ..).1, (Z _ _ 0).2, limb, Nat.reduceMul, Nat.reduceAdd, Nat.reduceEqDiff, reduceIte, Nat.sub_zero, zero_add, add_assoc] using (((R.rows 0 ω).rows 1 ω).rows 2 ω).rows 3 ω
lemma row_dot (q t : ℕ) (e : s = (rowq q)⟦⟧) (l : n ≤ 120 ∧ a ≤ x ∧ x ≤ a + t * 2~31 ∧ x ≤ 2~62) :
    |dot s (column a) - 2~30 - (2~30 - 1024) / 2~61 / Sc n WD 20 * cmp q (iw n WD (vec x))| ≤ slack n + (adiff (s / 2~32) 2~30 + adiff (s % 2~32) 2~30) * t / 2~30 := by
  obtain ⟨-, -, k, k0, k1, R⟩ := (row_all q)⟦⟧
  --> k : ℕ;  k0 : k ≤ 20;  k1 : 6 * k ≤ n + 5
  --> R : ∀ (v : V), |ip (dec (rowq q n w0 w1 w2 w3)) v| ≤ (1073741824 - 1024 + 2.2 * ↑k) * n2 v ∧ |ip (dec (rowq q n w0 w1 w2 w3)) (suffix 6 n (wd w0 w1 w2 w3) 20 v) - (1073741824 - 1024) * cmp q (iw n (wd w0 w1 w2 w3) v) / Sc n (wd w0 w1 w2 w3) 20| ≤ 2.2 * ↑k * n2 (suffix 6 n (wd w0 w1 w2 w3) 20 v)
  simp only [← e, suffix, show n - 6 * 20 = 0 from ω[l.1], iw] at R
  --> R : ∀ (v : V), |ip (dec s) v| ≤ … ∧ |ip (dec s) v - …| ≤ 2.2 * ↑k * n2 v
  have d : |(dec (column a)).1 - (vec x).1 / 2~31| ≤ t + 1 ∧ |(dec (column a)).2 - (vec x).2 / 2~31| ≤ t + 1 ∧ nrm (dec (column a)) ≤ 2~30 := by
    rw [column_eq, dec_eq ω[], vec_eq λ[l, nn a] λ[l], nrm]; push_cast [show a / 2~31 ≤ 2~31 from λ[l]]
    --> ⊢ |2147483648 - ↑(a / 2147483648) - 1073741824 - (2305843009213693952 - x) / 2147483648| ≤ ↑t + 1 ∧ |1073741824 + min (↑(a / 2147483648)) (2147483648 - ↑(a / 2147483648)) - 1073741824 - min x (4611686018427387904 - x) / 2147483648| ≤ ↑t + 1 ∧ |2147483648 - ↑(a / 2147483648) - 1073741824| + |1073741824 + min (↑(a / 2147483648)) (2147483648 - ↑(a / 2147483648)) - 1073741824| ≤ 1073741824
    simp only [min_def]; /-> ⊢ … ∧ |(1073741824 + if ↑(a / 2147483648) ≤ 2147483648 - ↑(a / 2147483648) then ↑(a / 2147483648) else 2147483648 - ↑(a / 2147483648)) - 1073741824 - (if x ≤ 4611686018427387904 - x then x else 4611686018427387904 - x) / 2147483648| ≤ ↑t + 1 ∧ … + |(1073741824 + if ↑(a / 2147483648) ≤ 2147483648 - ↑(a / 2147483648) then ↑(a / 2147483648) else 2147483648 - ↑(a / 2147483648)) - 1073741824| ≤ 1073741824 -/ split_ifs with u v v <;> lin! [u, v, l]
  generalize column a = c at *
  --> c : ℕ
  --> d : |(dec c).1 - (vec x).1 / 2147483648| ≤ ↑t + 1 ∧ |(dec c).2 - (vec x).2 / 2147483648| ≤ ↑t + 1 ∧ nrm (dec c) ≤ 1073741824
  --> ⊢ |↑(dot s c) - 1073741824 - …| ≤ …
  have b (v : V) (h : nrm v ≤ 2~30) := (R v).1.trans (le_of_abs_le (amul (show _ ≤ (2~30 - 2 : ℝ) from λ[k0]) (show |n2 v| ≤ 2~30 from λ[n2_le v, h])))
  --> b : ∀ (v : V), nrm v ≤ 1073741824 → |ip (dec s) v| ≤ (1073741824 - 2) * 1073741824
  have b1 := b (2~30, 0) (by simp [nrm]); have b2 := b (0, 2~30) (by simp [nrm]); simp [ip] at b1 b2
  --> b1 : |(dec s).1| ≤ 1073741824 - 2;  b2 : |(dec s).2| ≤ 1073741824 - 2
  have D := @dot_spec s c λ[b1, d, nrm.eq_1 (dec c)] λ[b _ d.2.2]
  --> D : |↑(dot s c) - 1073741824 - ip (dec s) (dec c) / 1073741824| ≤ 0.5
  have u := amul (le_refl |(dec s).1|) d.1; have v := amul (le_refl |(dec s).2|) d.2.1; have R := (R (vec x)).2
  --> u : |(dec s).1 * ((dec c).1 - (vec x).1 / 2147483648)| ≤ |(dec s).1| * (↑t + 1)
  --> v : |(dec s).2 * ((dec c).2 - (vec x).2 / 2147483648)| ≤ |(dec s).2| * (↑t + 1)
  --> R : |ip (dec s) (vec x) - (1073741824 - 1024) * cmp q (iw n (wd w0 w1 w2 w3) (vec x)) / Sc n (wd w0 w1 w2 w3) 20| ≤ 2.2 * ↑k * n2 (vec x)
  grw [(n2_le _).2.1, nrm_vec] at R
  --> R : … ≤ 2.2 * ↑k * 2305843009213693952
  simp only [ip, dec.eq_1 s, slack, Tac.fact.adiff] at D u v R b1 b2 ⊢; lin! [D, u, v, R, b1, b2, k1]
lemma dot_lt (s c : ℕ) : dot s c < 2~31 := by rw [dot]; /-> ⊢ ((s / 4294967296 * (c / 4294967296) + (s % 4294967296 * (c % 4294967296) + 536870912)) / 1073741824 + (35433480192 - (s / 4294967296 + s % 4294967296) - c / 4294967296 - c % 4294967296)) % 2147483648 < 2147483648 -/ exact Nat.mod_lt _ ω
noncomputable def Low (n w a h nu : ℕ) : Prop := nu ≤ 2~31 ∧ ∀ x : ℝ, a ≤ x → x ≤ a + 2 * h → nu ≤ (2~30 - 1024) / Sc n w 20 * Gn (iw n w) x
lemma least_spec (l : n ≤ 120 ∧ a + 2 * h ≤ 2~62) (e : j ≤ least (rowq 0)⟦⟧ n (column a) h + least (rowq 1)⟦⟧ n (column a) h) : Low n WD a h j := by
  have (s : ℕ) : least s n (column a) h ≤ 2~30 := by rw [least_eq, adiff_def]; /-> ⊢ dot s (column a) - 1073741824 + (1073741824 - dot s (column a)) - (slack n + 1 + (adiff (s / 4294967296) 1073741824 + adiff (s % 4294967296) 1073741824) * (h / 67108864 + 1) / 1073741824) ≤ 1073741824 -/ exact (Nat.sub_le ..).trans ω[dot_lt s (column a)]
  refine ⟨by grw [e, this, this], fun x i j => ?_⟩
  --> e : j✝ ≤ least (rowq 0 n w0 w1 w2 w3) n (column a) h + least (rowq 1 n w0 w1 w2 w3) n (column a) h
  --> x : ℝ;  i : ↑a ≤ x;  j : x ≤ ↑a + 2 * ↑h
  --> ⊢ ↑j✝ ≤ (1073741824 - 1024) / Sc n (wd w0 w1 w2 w3) 20 * Gn (iw n (wd w0 w1 w2 w3)) x
  have p := (row_all 0)⟦⟧.1
  --> p : 0 < Sc n (wd w0 w1 w2 w3) 20
  have (q : ℕ) : least (rowq q)⟦⟧ n (column a) h ≤ (2~30 - 1024) / 2~61 / Sc n WD 20 * |cmp q (iw n WD (vec x))| := by
    generalize e : (rowq q)⟦⟧ = s
    --> s : ℕ;  e : rowq q n w0 w1 w2 w3 = s  ⊢ ↑(least s n (column a) h) ≤ …
    have D := row_dot (a := a) (x := x) q (h / 2~26 + 1) e.symm λ[l, i, j]
    --> D : |↑(dot s (column a)) - 1073741824 - (1073741824 - 1024) / 2305843009213693952 / Sc n (wd w0 w1 w2 w3) 20 * cmp q (iw n (wd w0 w1 w2 w3) (vec x))| ≤ ↑(slack n) + (↑(adiff (s / 4294967296) 1073741824) + ↑(adiff (s % 4294967296) 1073741824)) * ↑(h / 67108864 + 1) / 1073741824
    refine le_trans ?_ (amul (ab (div_nonneg λ[] p.le)) le_rfl)
    --> ⊢ ↑(least s n (column a) h) ≤ |… * …|
    obtain z | z := eq_or_ne (least s n (column a) h) 0; /-> z : least s n (column a) h = 0 -/ lin! [z]
    --> z : least s n (column a) h ≠ 0
    rw [least_eq] at z ⊢
    --> z : adiff (dot s (column a)) 1073741824 - (slack n + 1 + (adiff (s / 4294967296) 1073741824 + adiff (s % 4294967296) 1073741824) * (h / 67108864 + 1) / 1073741824) ≠ 0
    --> ⊢ ↑(adiff (dot s (column a)) 1073741824 - (slack n + 1 + (adiff (s / 4294967296) 1073741824 + adiff (s % 4294967296) 1073741824) * (h / 67108864 + 1) / 1073741824)) ≤ …
    rcases abs_choice (dot s (column a) - 2~30 : ℝ) with t | t <;> lin! [t, D, Nat.sub_add_cancel (Nat.lt_of_sub_ne_zero z).le]
  grw [e, Nat.cast_add, this, this]; simp only [Gn, nrm, cmp, reduceIte, one_ne_zero]; /-> ⊢ (1073741824 - 1024) / 2305843009213693952 / Sc n (wd w0 w1 w2 w3) 20 * |(iw n (wd w0 w1 w2 w3) (vec x)).1| + (1073741824 - 1024) / 2305843009213693952 / Sc n (wd w0 w1 w2 w3) 20 * |(iw n (wd w0 w1 w2 w3) (vec x)).2| ≤ … * ((|(iw n (wd w0 w1 w2 w3) (vec x)).1| + |(iw n (wd w0 w1 w2 w3) (vec x)).2|) / 2305843009213693952) -/ exact le_of_eq (by ring)
lemma Low.shrink (L : Low n WD a h j) (e : A ^ 4 * 2~240 ≤ 2 ^ (c + 1)) (k : 0 ≤ B ∧ A = B * (2 * h)) (b : shrink c j scale⟦⟧ < 2~58) : B * (Hw n WD (a + 2 * h) - Hw n WD a) ≤ shrink c j scale⟦⟧ := by
  obtain ⟨p, q, -⟩ := (row_all 0)⟦⟧; obtain ⟨k, rfl⟩ := k
  rw [shrink_eq] at b ⊢; split_ifs at b ⊢ with z; om [b, fact4.1]
  generalize g : lg8 j + scale⟦⟧ = t at b ⊢
  obtain m | m := le_total 254 (c - t); rw [min_eq_right m] at b; exact absurd fact4.1 (not_le.2 b)
  rw [min_eq_left m] at b ⊢
  grw [(lift_iw n WD).le (c := j * Sc n WD 20 / 2~30) λ[] (by positivity) fun x a b => by grw [L.2 x a b]; field_simp; lin! [(lift_iw n WD).sl.gn_pos x], add_sub_cancel_left]
  refine le_of_pow_le_pow_left₀ four_ne_zero (nn _) ?_
  grw [← (fact8 (c - t) ω[m]).resolve_right ω[b], mul_div, div_pow, div_le_iff₀ (by positivity)]
  grw [pow_le_pow_right₀ one_le_two (show c + 1 ≤ c - t + 1 + lg8 j + scale⟦⟧ from ω[g]), pow_add, pow_add, q, lg8_spec ω[z] L.1] at e
  --> p : 0 < Sc n (wd w0 w1 w2 w3) 20;  q : 2 ^ scale n w0 w1 w2 w3 ≤ Sc n (wd w0 w1 w2 w3) 20 ^ 8
  --> k : 0 ≤ B;  z : ¬j = 0;  t : ℕ
  --> e : (B * (2 * ↑h)) ^ 4 * … ≤ 2 ^ (c - t + 1) * ↑j ^ 8 * Sc n (wd w0 w1 w2 w3) 20 ^ 8
  --> g : lg8 j + scale n w0 w1 w2 w3 = t;  b : EX (c - t + 1) < 288230376151711744;  m : c - t ≤ 254
  --> ⊢ (B * (2 * ↑h)) ^ 4 ≤ 2 ^ (c - t + 1) * ((↑j * Sc n (wd w0 w1 w2 w3) 20 / 1073741824) ^ 2) ^ 4
  linarith only [e]
lemma Low.point (L : Low n WD a h j) (l : n ≤ 120 ∧ a ≤ c ∧ c ≤ a + 2 * h ∧ c ≤ 2~62 ∧ 16400 * slack n ≤ j) (up : ℕ) : Aim (iw n WD (vec c)) up (point (rowq 0)⟦⟧ (rowq 1)⟦⟧ n (column c) up) := by
  have p := div_pos (show 0 < (1 - 1 / 2~20 : ℝ) from λ[]) (row_all 0)⟦⟧.1
  --> p : 0 < (1 - 1 / 1048576) / Sc n (wd w0 w1 w2 w3) 20
  have D (q) := row_dot (a := c) (x := c) q 0 (Eq.refl (rowq q)⟦⟧) λ[l]
  --> D : ∀ (q : ℕ), |↑(dot (rowq q n w0 w1 w2 w3) (column c)) - 1073741824 - (1073741824 - 1024) / 2305843009213693952 / Sc n (wd w0 w1 w2 w3) 20 * cmp q (iw n (wd w0 w1 w2 w3) (vec ↑c))| ≤ ↑(slack n) + (↑(adiff (rowq q n w0 w1 w2 w3 / 4294967296) 1073741824) + ↑(adiff (rowq q n w0 w1 w2 w3 % 4294967296) 1073741824)) * ↑0 / 1073741824
  have u := D 0; have v := D 1; simp only [cmp, reduceIte, one_ne_zero] at u v
  --> u : |↑(dot (rowq 0 n w0 w1 w2 w3) (column c)) - 1073741824 - (1073741824 - 1024) / 2305843009213693952 / Sc n (wd w0 w1 w2 w3) 20 * (iw n (wd w0 w1 w2 w3) (vec ↑c)).1| ≤ ↑(slack n) + (↑(adiff (rowq 0 n w0 w1 w2 w3 / 4294967296) 1073741824) + ↑(adiff (rowq 0 n w0 w1 w2 w3 % 4294967296) 1073741824)) * ↑0 / 1073741824
  --> v : |↑(dot (rowq 1 n w0 w1 w2 w3) (column c)) - 1073741824 - (1073741824 - 1024) / 2305843009213693952 / Sc n (wd w0 w1 w2 w3) 20 * (iw n (wd w0 w1 w2 w3) (vec ↑c)).2| ≤ ↑(slack n) + (↑(adiff (rowq 1 n w0 w1 w2 w3 / 4294967296) 1073741824) + ↑(adiff (rowq 1 n w0 w1 w2 w3 % 4294967296) 1073741824)) * ↑0 / 1073741824
  rw [point_eq]; refine aim_spec rfl p (by simp only [Prod.smul_fst, Prod.smul_snd, smul_eq_mul]; lin! [u, v]) ⟨λ[slack_eq n], ?_, ?_⟩ up
  --> ⊢ 16386 * ↑(slack n * 2147483648) ≤ nrm (((1 - 1 / 1048576) / Sc n (wd w0 w1 w2 w3) 20) • iw n (wd w0 w1 w2 w3) (vec ↑c))
  · have := L.2 c λ[l] λ[l]; rw [Gn] at this; rw [nrm_smul, abs_of_pos p]; /-> this : ↑j ≤ (1073741824 - 1024) / Sc n (wd w0 w1 w2 w3) 20 * (nrm (iw n (wd w0 w1 w2 w3) (vec ↑c)) / 2305843009213693952)  ⊢ 16386 * ↑(slack n * 2147483648) ≤ (1 - 1 / 1048576) / Sc n (wd w0 w1 w2 w3) 20 * nrm (iw n (wd w0 w1 w2 w3) (vec ↑c)) -/ lin! [l, this]
  --> ⊢ adiff (dot (rowq 0 n w0 w1 w2 w3) (column c) * 2147483648 + 2305843009213693952) 4611686018427387904 + adiff (dot (rowq 1 n w0 w1 w2 w3) (column c) * 2147483648 + 2305843009213693952) 4611686018427387904 ≤ 4611686018427387904
  · simp only [adiff_def]; /-> ⊢ … + 2305843009213693952 - 4611686018427387904 + (4611686018427387904 - (dot (rowq 0 n w0 w1 w2 w3) (column c) * 2147483648 + 2305843009213693952)) + (… + 2305843009213693952 - 4611686018427387904 + (4611686018427387904 - (dot (rowq 1 n w0 w1 w2 w3) (column c) * 2147483648 + 2305843009213693952))) ≤ 4611686018427387904 -/ om [dot_lt (rowq 0)⟦⟧ (column c), dot_lt (rowq 1)⟦⟧ (column c)]
end Ly

end
end

section -- Ly.Unit


/-! A unit's result is unlikely to be much less than its part of the integral. -/
noncomputable section
namespace Ly
open Finset Numerics Chance
variable {c : unitC} {i j n nc kind tier w w0 w1 w2 w3 up cap want p : ℕ} {x : ℝ} [Fact Facts]

noncomputable def vl (c : unitC) (n w kind j nc : ℕ) : ℝ := val n w kind (c.a + 2 * j * (nc * c.h8)) (c.a + 2 * j * (nc * c.h8) + 2 * (nc * c.h8)) 0 0
noncomputable abbrev Cut (j nc : ℕ) : Prop := nc ∣ 256 ∧ j * nc + nc ≤ 256
lemma cut_of (d : nc ∣ 256) (l : j < 256 / nc) : Cut j nc := ⟨d, λ[Nat.mul_le_mul_right nc (show j + 1 ≤ _ from l)]⟩
lemma vl_all : vl c n w kind 0 256 = sn kind / 2~62 * S (res 0) (fun x => KK kind (Hw n w x)) c.a (c.a + 2 * c.h) := by simp [vl, val, Bf, c.h_eq]; /-> ⊢ sn kind * S (res 0) (fun x => KK kind (Hw n w x)) (↑c.a) (↑c.a + 2 * (256 * ↑c.h8)) / 4611686018427387904 = sn kind / 4611686018427387904 * S (res 0) (fun x => KK kind (Hw n w x)) (↑c.a) (↑c.a + 2 * (↑c.h8 * 256)) -/ ring_nf
lemma vl_sum (d : nc ∣ 256) : ∑ j ∈ range (256 / nc), vl c n w kind j nc = vl c n w kind 0 256 := by
  unfold vl; convert val_sum n w kind (fun j => c.a + 2 * j * (nc * c.h8)) (fun _ => 0) _ using 3 <;> ring_nf; /-> ⊢ c.h8 * 512 = c.h8 * (256 / nc) * nc * 2 -/ lin! [congr($(Nat.div_mul_cancel d) * c.h8)]
lemma ct_succ (i : ℕ) : c.CT (i + 1) = c.CT i + cell c.VL c.var (c.locate (i * 2~39)) (c.locate ((i + 1) * 2~39) + 1) c.err := by
  rw [c.CT_eq, if_neg ω, before_eq ω, Nat.add_sub_cancel]
lemma ct_mono : Monotone c.CT ∧ c.CT 0 = 0 := ⟨monotone_nat_of_le_succ fun i => Nat.le.intro (ct_succ i).symm, by rw [c.CT_eq, if_pos rfl]⟩
lemma thin_better {NEXT} (u : Up x p) (e : x + 2~55 ≤ up) (l : up ≤ cap) (a : x + 2~55 ≤ better p up → Good NEXT (better p up) x) :
    j ≤ 5 * i + 4 ∧ 5 * i ≤ j → Est (10 * i) (10 * i + 10) (fun d => thin NEXT d j i (min w (better p up)) (better p up) cap want) (cap - 2~55 - x) := by
  have : x + 2~55 ≤ better p up ∧ better p up ≤ up := by rw [better_eq]; split_ifs with h; /-> h : rad p < 288230376151711744  ⊢ x + 36028797018963968 ≤ ↑(min (upper p) up) ∧ min (upper p) up ≤ up -/ exacts [by simp [e, upper_eq, u h], by simp [e]]
  exact fun _ => thin_spec (a this.1) this.1 ω
lemma RR_lipC : LipC (6 * 2~40) RR := fun x y l => by
  --> ⊢ |RR y - RR x| ≤ 6 * 1099511627776 * (y - x)
  obtain ⟨_, e⟩ := setup.eR
  --> e : ∀ (x : ℝ), RR x = ∑ a ∈ range 4, G 4611686018427387904 (Hi a x) - 4 * G 4611686018427387904 x - w✝
  have (a : ℕ) : |G 2~62 (Hi a y) - G 2~62 (Hi a x)| ≤ 4.1 ^ 2 * (65536 * LIP) * (y - x) := by
    grw [G_lipC (.inr rfl) _ _ ((lift_il a).mono l), (lift_il a).le (c := 1 / 4.1) l λ[] fun x _ _ => by rw [Gn]; lin! [nrm_letter a (vec x), nrm_vec x]]; /-> ⊢ 65536 * 1310720 * ((y - x) / (1 / 4.1) ^ 2) ≤ 4.1 ^ 2 * (65536 * 1310720) * (y - x) -/ exact le_of_eq (by ring)
  simp only [e, sum_range_succ, sum_range_zero]; /-> ⊢ |0 + G 4611686018427387904 (Hi 0 y) + G 4611686018427387904 (Hi 1 y) + G 4611686018427387904 (Hi 2 y) + G 4611686018427387904 (Hi 3 y) - 4 * G 4611686018427387904 y - w✝ - (0 + G 4611686018427387904 (Hi 0 x) + G 4611686018427387904 (Hi 1 x) + G 4611686018427387904 (Hi 2 x) + G 4611686018427387904 (Hi 3 x) - 4 * G 4611686018427387904 x - w✝)| ≤ 6 * 1099511627776 * (y - x) -/ lin! [this 0, this 1, this 2, this 3, G_lipC (.inr rfl) _ _ l]
lemma reach_spec {lo len sup b : ℕ} {y z : ℝ} (e : x ≤ b) (B : b < 2~58) (h : x ≤ sup * tv RR y z / 2~73) (I : lo ≤ y ∧ y ≤ z ∧ z ≤ lo + len) (S : i < 2~58 → z - y ≤ i) :
    x ≤ (reach lo len i sup p b w / 65536 : ℕ) ∧ reach lo len i sup p b w / 65536 ≤ b := by
  body reach_eq
  --> cnt t u : ℕ;  cnt_eq : cnt = (lo + len) / 549755813888 + 1 - lo / 549755813888
  --> t_eq : t = if 4294967296 ≤ i then blocks (lo / 549755813888) (min cnt 32) else 288230376151711744
  --> u_eq : u = if i < 4398046511104 ∧ len < 562949953421312 then smul (steeps (lo / 4398046511104) ((lo % 4398046511104 + len) / 4398046511104)) (i + 262144) 1 else 288230376151711744
  --> ⊢ x ≤ ↑(((if len < p then min b (smul (if cnt ≤ 32 then min t u else u) sup 16777216) else b) * 65536 + (if i < 8589934592 then 8 else hplan lo i (t / min cnt 32) w) % 65536) / 65536) ∧ ((if len < p then min b (smul (if cnt ≤ 32 then min t u else u) sup 16777216) else b) * 65536 + (if i < 8589934592 then 8 else hplan lo i (t / min cnt 32) w) % 65536) / 65536 ≤ b
  rw [show ∀ a b : ℕ, (a * 65536 + b % 65536) / 65536 = a from fun _ _ => ω[]]
  --> ⊢ x ≤ ↑… ∧ … ≤ b
  by_cases l : len < p <;> simp only [l, if_true, if_false, le_refl, min_le_left, and_true, Nat.cast_min, le_min_iff, e, true_and]
  --> l : len < p  ⊢ x ≤ ↑(smul (if cnt ≤ 32 then min t u else u) sup 16777216)
  generalize k : ite (cnt ≤ 32) _ u = m
  --> m : ℕ;  k : (if cnt ≤ 32 then min t u else u) = m  ⊢ x ≤ ↑(smul m sup 16777216)
  obtain s | s := le_or_gt 2~58 (smul m sup 2~24); /-> s : 288230376151711744 ≤ smul m sup 16777216 -/ lin! [e, B, s]
  --> s : smul m sup 16777216 < 288230376151711744
  obtain ⟨s, r⟩ := smul_spec s
  --> s : m * sup ≤ smul m sup 16777216 * 16777216 * 4294967296;  r : m < 288230376151711744
  suffices tv RR y z ≤ 2~17 * m from λ[h, s, mm this (nn sup)]
  obtain ⟨k, c⟩ | k : m = t ∧ cnt ≤ 32 ∨ m = u := by gr! [k]
  · grw [k, (guard t_eq ω[k, r]).2, blocks_eq, min_eq_left c, ← RR_tv]; /-> ⊢ tv RR y z ≤ tv RR (↑(lo / 549755813888) * 549755813888) (↑(lo / 549755813888 + cnt) * 549755813888) -/ exact lip_RR.tv_mono λ[I] λ[cnt_eq, I]
  obtain ⟨a, k⟩ := guard (k.trans u_eq) ω[r]
  --> a : i < 4398046511104 ∧ len < 562949953421312
  --> k : m = smul (steeps (lo / 4398046511104) ((lo % 4398046511104 + len) / 4398046511104)) (i + 262144) 1
  have s := smul_spec (k ▸ r); /-> s : steeps (lo / 4398046511104) ((lo % 4398046511104 + len) / 4398046511104) * (i + 262144) ≤ smul (steeps (lo / 4398046511104) ((lo % 4398046511104 + len) / 4398046511104)) (i + 262144) 1 * 1 * 4294967296 ∧ steeps (lo / 4398046511104) ((lo % 4398046511104 + len) / 4398046511104) < 288230376151711744 -/ lin! [RR_res I.2.1, steeps_spec _ _ s.2 y z λ[I] I.2.1 λ[I], mm (S ω[a]) (nn (steeps (lo / 2~42) ((lo % 2~42 + len) / 2~42))), s, k]
lemma image_spec {lo hi sup b : ℕ} {I : ℝ → Prop} (A : n ≤ 120) (l : j ≤ (n + 4) / 5) (e : ∀ x, I x → Enc (suffix 5 n WD j (vec x)) lo hi) : (Numerics.image j)⟦⟧ lo hi i sup p b w = b * 65536 ∨
    ∃ u v, arc u v < 2~60 ∧ (∀ x, I x → Enc (iw n WD (vec x)) u v) ∧ (Numerics.image j)⟦⟧ lo hi i sup p b w = reach u (arc u v) (min i (arc u v)) sup p b w := by
  induction j using Nat.strong_induction_on generalizing lo hi with | _ j I =>
  --> I : ∀ m < j, ∀ {lo hi : ℕ}, m ≤ (n + 4) / 5 → (∀ (x : ℝ), I✝ x → Enc (suffix 5 n (wd w0 w1 w2 w3) m (vec x)) lo hi) → Numerics.image m n w0 w1 w2 w3 lo hi i sup p b w = b * 65536 ∨ ∃ u v, arc u v < 1152921504606846976 ∧ (∀ (x : ℝ), I✝ x → Enc (iw n (wd w0 w1 w2 w3) (vec x)) u v) ∧ Numerics.image m n w0 w1 w2 w3 lo hi i sup p b w = reach u (arc u v) (min i (arc u v)) sup p b w
  --> e : ∀ (x : ℝ), I✝ x → Enc (suffix 5 n (wd w0 w1 w2 w3) j (vec x)) lo hi
  --> ⊢ … ∨ ∃ u v, arc u v < 1152921504606846976 ∧ (∀ (x : ℝ), I✝ x → …) ∧ …
  body image_eq; split_ifs with h z; /-> c : ℕ;  c_eq : c = digit (j - 1) n w0 w1 w2 w3;  h : arc lo hi / 1152921504606846976 ≠ 0  ⊢ b * 65536 = b * 65536 ∨ ∃ u v, arc u v < 1152921504606846976 ∧ … ∧ b * 65536 = … -/ exact .inl rfl
  --> c : ℕ;  c_eq : c = digit (j - 1) n w0 w1 w2 w3;  h : ¬arc lo hi / 1152921504606846976 ≠ 0;  z : j = 0
  --> ⊢ reach lo (arc lo hi) (min i (arc lo hi)) sup p b w = b * 65536 ∨ ∃ u v, arc u v < 1152921504606846976 ∧ … ∧ reach lo (arc lo hi) (min i (arc lo hi)) sup p b w = …
  · exact .inr ⟨_, _, ω[h], by simpa [z, suffix] using e, rfl⟩
  --> c : ℕ;  c_eq : c = digit (j - 1) n w0 w1 w2 w3;  h : ¬arc lo hi / 1152921504606846976 ≠ 0;  z : ¬j = 0
  --> ⊢ Numerics.image (j - 1) n w0 w1 w2 w3 (step c lo 0) (step c hi 1) i sup p b w = b * 65536 ∨ ∃ u v, arc u v < 1152921504606846976 ∧ … ∧ Numerics.image (j - 1) n w0 w1 w2 w3 (step c lo 0) (step c hi 1) i sup p b w = …
  refine I _ ω[z] ω[l] fun x m => ?_
  --> x : ℝ;  m : I✝ x  ⊢ Enc (suffix 5 n (wd w0 w1 w2 w3) (j - 1) (vec x)) (step c lo 0) (step c hi 1)
  have d := digit_spec (w0 := w0) (w1 := w1) (w2 := w2) (w3 := w3) A (j := j - 1) ω[l, z] (vec x)
  --> d : Code (digit (j - 1) n w0 w1 w2 w3) ∧ suffix 5 n (wd w0 w1 w2 w3) (j - 1) (vec x) = Mc (digit (j - 1) n w0 w1 w2 w3) (suffix 5 n (wd w0 w1 w2 w3) (j - 1 + 1) (vec x))
  rw [d.2, c_eq, Nat.sub_add_cancel ω[z]]; /-> ⊢ Enc (Mc (digit (j - 1) n w0 w1 w2 w3) (suffix 5 n (wd w0 w1 w2 w3) j (vec x))) (step (digit (j - 1) n w0 w1 w2 w3) lo 0) (step (digit (j - 1) n w0 w1 w2 w3) hi 1) -/ exact (e x m).step ω[h] d.1

structure Fine (c : unitC) : Prop where
  le : c.a + 2 * c.h ≤ 2~62
  sg : c.sg < 2
  ok : c.sup ≤ 2~61 ∧ c.flat < FLAT ∧ c.h ≤ 2~44 ∧ c.weight < 2~58 ∧ (2 * c.h : ℝ) ^ 4 * 2~240 ≤ 2 ^ (c.ch + 1) ∧ (c.h * c.sup * 3 / 2~31 : ℝ) ^ 4 * 2~240 ≤ 2 ^ (c.cb + 1)
variable (f : Fine c)
include f
lemma Fine.o : Ok c.toFrame := ⟨.inl c.tb_eq, f.le, ω[f.ok]⟩
lemma Fine.top (s : Cut j nc) : c.a + 2 * j * (nc * c.h8) + 2 * (nc * c.h8) ≤ 2~62 := λ[f.le, c.h_eq, Nat.mul_le_mul_right c.h8 s.2]
lemma Fine.value (s : Cut j nc) (A : n ≤ 120 ∧ kind < 4 ∧ tier < 2) : Up (vl c n WD kind j nc) (c.value⟦⟧ kind j nc tier) := by
  unpack c.value_eq⟦⟧ kind j nc tier
  --> pb : ℕ;  pb_eq : pb = 3 * ((n + 4) / 5);  nf : ℕ;  nf_eq : nf = if kind < 2 then 5 else 1;  h1 : ℕ
  --> h1_eq : h1 = nc * c.h8;  a1 : ℕ;  a1_eq : a1 = c.a + 2 * j * h1;  CH : ℕ → ℕ
  --> CH_eq : ∀ (i : ℕ), CH i = chain (before CH i) i 6 n w0 w1 w2 w3 4096 a1 h1 0;  HY : ℕ → ℕ
  --> HY_eq : ∀ (i : ℕ), HY i = hpoint CH pb i;  HI : ℕ → ℕ
  --> HI_eq : ∀ (i : ℕ), HI i = IX (HY i / 274877906944 + 1) * 4294967296 + IX (HY i / 274877906944)
  --> HC : ℕ → ℕ;  HC_eq : ∀ (i : ℕ), HC i = hchunk 32 (HI i % 4294967296) (HI i / 4294967296) (HY i)
  --> HK : ℕ → ℕ;  HK_eq : ∀ (i : ℕ), HK i = hknot (HC i) (HY i) 0;  work : ℕ
  --> work_eq : work = hwork HK CH pb nf 0;  go : ℕ
  --> go_eq : go = if wide CH (pb + 3 * nf) 1152921504606846976 = 0 ∧ (nf = 1 ∨ work < 25000) then 1 else 0
  --> fl : ℕ
  --> fl_eq : fl = if 2 ≤ kind ∨ hsmall (arc (CH (2 * pb)) (CH (2 * pb + 5))) (HK 0) = 1 then 1 else 0
  --> rel0 : ℕ
  --> rel0_eq : rel0 = if tier = 0 ∨ 16 < nc then 257285720899584 / (c.sup / 16777216) + 1040 else 17592186044416 / (c.sup / 16777216) + 5
  --> evx : ℕ → ℕ
  --> evx_eq : ∀ (x : ℕ), evx x = if tier = 0 ∨ 16 < nc then c.evk (x * 65536) else c.evz (x * 65536)
  --> CHUNK : ℕ → ℕ → ℕ → ℕ → ℕ → ℕ → ℕ → ℕ → ℕ → ℕ → ℕ → ℕ → ℕ → ℕ
  --> CHUNK_eq : ∀ (c_1 klo khi yb t0 dl z lam g0 g2 j2 nc2 sg2 : ℕ), CHUNK c_1 klo khi yb t0 dl z lam g0 g2 j2 nc2 sg2 = chunk evx c.WHOLE c.PART tier (if tier = 0 ∧ klo < 32 * c_1 ∧ 32 * c_1 + 32 < khi then 1 else 0) c_1 (max (32 * c_1) klo) (min (32 * c_1 + 32) khi) yb t0 dl z lam g0 g2 j2 nc2 sg2 1
  --> RS : ℕ → ℕ
  --> RS_eq : ∀ (f : ℕ), RS f = famval CHUNK (CH (2 * (pb + (3 * f + 0)))) (CH (2 * (pb + (3 * f + 0)) + 1)) 0 (CH (2 * (pb + (3 * f + 1)))) (CH (2 * (pb + (3 * f + 1)) + 1)) 0 (CH (2 * (pb + (3 * f + 2)))) (CH (2 * (pb + (3 * f + 2)) + 1)) 0 (HK (2 * f)) (HK (2 * f + 1) + 1) a1 h1 j nc tier (kind + ge 1 (2 * f + kind)) 1 c.sup (rel0 * (256 / nc)) (fl * c.rel1)
  --> res : ℕ
  --> res_eq : res = if go = 0 then 255 else combine RS nf 9223372036854775808 9223372036854775808 ((1 - fl) * flatten (2 * c.err) 1)
  --> result_eq : c.value n w0 w1 w2 w3 kind j nc tier = res
  rw [result_eq, res_eq]; split; /-> h✝ : go = 0  ⊢ Up (vl c n (wd w0 w1 w2 w3) kind j nc) 255 -/ exact up_none
  --> h✝ : ¬go = 0
  --> ⊢ Up (vl c n (wd w0 w1 w2 w3) kind j nc) (combine RS nf 9223372036854775808 9223372036854775808 ((1 - fl) * flatten (2 * c.err) 1))
  have o := f.o
  --> o : Ok c.toFrame
  have E (k : ℕ) (h : k < 2~63) : Ev c.toFrame (7488 + c.sup / 2~49) (c.evk k) (k / 2~63) := by
    have R := c.RC_eq
    --> R : ∀ (i : ℕ), c.RC i = record c.KS c.SL c.VL c.AR (i / 3) (i % 3) c.m c.l2
    rw [c.evk_eq, hrecord]; apply o.evq R c.co_eq; rw [c.evy_eq]; apply o.evq R c.co_eq
    --> ⊢ Ev c.toFrame (7488 + ↑c.sup / 562949953421312) (c.evz k) (↑k / 9223372036854775808)
    obtain ⟨a, b⟩ := o.move (y := k / 2~63) (E := 1 / 2~47) (o.ev (k / 65536) ω[h]) λ[h] λ[]
    --> a : c.ev (k / 65536) ≤ 8796093022208
    --> b : (0 ≤ ↑k / 9223372036854775808 ∧ ↑k / 9223372036854775808 ≤ 1) ∧ |256 * (↑(c.ev (k / 65536)) - 4398046511104) - ar c.toFrame (↑k / 9223372036854775808)| ≤ 512 + ↑c.sup / 2048 * (1 / 140737488355328)
    rw [c.evz_eq, Ev]; /-> ⊢ c.ev (k / 65536) ≤ 8796093022208 ∧ (0 ≤ ↑k / 9223372036854775808 ∧ ↑k / 9223372036854775808 ≤ 1) ∧ |256 * (↑(c.ev (k / 65536)) - 4398046511104) - ar c.toFrame (↑k / 9223372036854775808)| ≤ 7488 + ↑c.sup / 562949953421312 -/ lin! [a, b]
  have Q (s a b x w : ℕ) := (c.FOUR_eq s a b x w).trans (four_def c.evk_eq (c.SLOW_eq ..))
  --> Q : ∀ (s a b x w : ℕ), c.FOUR s a b x w = slowfour c.evk s a b x w
  refine (Eval.value (j := j) (a := a1) (h := h1) (tier := tier) (FR := fun _ => 0) (prec := 0) (tol := 0) (ta := 0) (tc := 0) ⟨o, one_dvd _, s.1, λ[s.2, A, a1_eq, h1_eq, congr(nc * $(c.h_eq))], if tier = 0 ∨ 16 < nc then 7488 + c.sup / 2~49 else 512, _, _, c.PART,
    fun z => by simp only [Part, c.PART_eq, z, true_or, if_true]; /-> z : tier = 0  ⊢ (long) -/ exact portion_spec E Q,
    fun X h => ?_, ?_, fun z => ?_, CHUNK_eq⟩ c.tb_eq (by simp [Args, A]) (by split_ifs at fl_eq with h <;> om [fl_eq, h]) ω[] nf_eq pb_eq CH_eq (guard go_eq).1.1 (by simp [fine_eq]) RS_eq (if_pos rfl).symm (if_pos rfl).symm).mono (by rw [a1_eq, h1_eq, vl]; /-> ⊢ val n (wd w0 w1 w2 w3) kind (c.a + 2 * j * (nc * c.h8)) (c.a + 2 * j * (nc * c.h8) + 2 * (nc * c.h8)) 0 0 ≤ ↑1 * val n (wd w0 w1 w2 w3) kind (c.a + 2 * j * (nc * c.h8)) (c.a + 2 * j * (nc * c.h8) + 2 * (nc * c.h8)) 0 0 -/ lin! [])
  --> X : ℕ;  h : X < 140737488355328
  --> ⊢ Ev c.toFrame (if tier = 0 ∨ 16 < nc then 7488 + ↑c.sup / 562949953421312 else 512) (evx X) (↑X / 140737488355328)
  · rw [evx_eq]; split
    --> h✝ : tier = 0 ∨ 16 < nc
    --> ⊢ Ev c.toFrame (7488 + ↑c.sup / 562949953421312) (c.evk (X * 65536)) (↑X / 140737488355328)
    exacts [by convert E (X * 65536) ω[h] using 1; lin! [], by simpa [c.evz_eq] using o.ev X h]
  --> ⊢ (if tier = 0 ∨ 16 < nc then 7488 + ↑c.sup / 562949953421312 else 512) + ↑c.sup / 144115188075855872 ≤ ↑nc * ↑c.sup * ↑(rel0 * (256 / nc)) / 147573952589676412928
  · have (k : ℕ) := div_div_ge k (show 0 < c.sup / 2~24 from λ[o.mx_le])
    --> this : ∀ (k : ℕ), k * 16777216 ≤ c.sup * (k / (c.sup / 16777216) + 1)
    have n := Nat.pos_of_dvd_of_pos s.1 ω[]
    --> A : n✝ ≤ 120 ∧ kind < 4 ∧ tier < 2;  pb_eq : pb = 3 * ((n✝ + 4) / 5)
    --> CH_eq : ∀ (i : ℕ), CH i = chain (before CH i) i 6 n✝ w0 w1 w2 w3 4096 a1 h1 0
    --> result_eq : c.value n✝ w0 w1 w2 w3 kind j nc tier = res;  n : 0 < nc
    rw [Nat.cast_mul, Nat.cast_div_charZero s.1, rel0_eq]; field_simp; /-> ⊢ ((if tier = 0 ∨ 16 < nc then (7488 * 562949953421312 + ↑c.sup) / 562949953421312 else 512) * 144115188075855872 + ↑c.sup) * 147573952589676412928 ≤ ↑c.sup * 144115188075855872 * ↑(if tier = 0 ∨ 16 < nc then 257285720899584 / (c.sup / 16777216) + 1040 else 17592186044416 / (c.sup / 16777216) + 5) * ↑256 -/ split <;> lin! [this 2~44, this 257285720899584]
  --> z : tier = 0
  --> ⊢ ∀ (c_1 x w : ℕ), x + w < 140737488355328 → ∃ E, (∀ (k : ℕ), Ev c.toFrame (if tier = 0 ∨ 16 < nc then 7488 + ↑c.sup / 562949953421312 else 512) (E k) (↑(x * 65536 + w * ups k) / 9223372036854775808)) ∧ c.WHOLE c_1 x w = ∑ i ∈ range 31, kink (sig (32 * c_1 + i)) (sig (32 * c_1 + i + 1)) (E (32 * c_1 + i + 1))
  · simp only [c.WHOLE_eq, z, true_or, if_true]; /-> ⊢ ∀ (c_1 x w : ℕ), x + w < 140737488355328 → ∃ E, (∀ (k : ℕ), Ev c.toFrame (7488 + ↑c.sup / 562949953421312) (E k) …) ∧ whole c.FOUR c_1 x w = … -/ exact whole_spec E Q
lemma Fine.cell (s : p = cell c.VL c.var (c.locate i) (c.locate j + 1) c.err) {a b : ℝ} (l : i ≤ j ∧ j ≤ 2~47 ∧ p ≤ c.flat) (e : a = c.a + 2 * c.h * (i / 2~47) ∧ b = c.a + 2 * c.h * (j / 2~47)) :
    SUPR / 2~73 * (tv (res 0) a b + |res 0 a| + |res 0 b|) ≤ p := by
  obtain ⟨_, d, -, a, u, v⟩ := f.o.near
  --> e : a✝ = ↑c.a + 2 * ↑c.h * (↑i / 140737488355328) ∧ b = ↑c.a + 2 * ↑c.h * (↑j / 140737488355328)
  --> w✝ : ℤ;  d : ℝ → ℝ
  --> a : ∀ (t : ℝ), res c.tb (↑c.a + 2 * ↑c.h * t) = phi c.toFrame t + d t + ↑w✝ * (131072 * ↑c.tb)
  --> u : ∀ (p : ℝ), 0 ≤ p ∧ p ≤ 1 → |d p| ≤ ↑c.err ∧ |d p| ≤ ↑c.sup * ↑c.rel1 / 1180591620717411303424
  --> v : ∀ (p q : ℝ), 0 ≤ p → p ≤ q → q ≤ 1 → |d p| + tv d p q ≤ ↑c.err ∧ tv (res c.tb) (↑c.a + 2 * ↑c.h * p) (↑c.a + 2 * ↑c.h * q) ≤ tv (phi c.toFrame) p q + tv d p q
  --> ⊢ 575642118115033088 / 9444732965739290427392 * (tv (res 0) a✝ b + |res 0 a✝| + |res 0 b|) ≤ ↑p
  simp only [c.tb_eq, Nat.cast_zero, mul_zero, add_zero] at a v
  --> a : ∀ (t : ℝ), res 0 (↑c.a + 2 * ↑c.h * t) = phi c.toFrame t + d t
  --> v : ∀ (p q : ℝ), 0 ≤ p → p ≤ q → q ≤ 1 → |d p| + tv d p q ≤ ↑c.err ∧ tv (res 0) (↑c.a + 2 * ↑c.h * p) (↑c.a + 2 * ↑c.h * q) ≤ tv (phi c.toFrame) p q + tv d p q
  grw [e.1, e.2, a, a, abs_add_le, abs_add_le]
  --> ⊢ … * (tv (res 0) (↑c.a + 2 * ↑c.h * (↑i / 140737488355328)) (↑c.a + 2 * ↑c.h * (↑j / 140737488355328)) + (|phi c.toFrame (↑i / 140737488355328)| + |d (↑i / 140737488355328)|) + (|phi c.toFrame (↑j / 140737488355328)| + |d (↑j / 140737488355328)|)) ≤ ↑p
  rw [Numerics.cell] at s; generalize k : _ + 3 * c.err = t at s
  --> t : ℕ
  --> k : c.var (c.locate i) (c.locate j + 1) + size c.VL (c.locate i) + size c.VL (c.locate j + 1) + 3 * c.err = t
  --> s : p = flatten t 1
  lin! [k, s, flatten_spec (v := t) (one_dvd _) λ[s, l, f.ok.2.1], (f.o.cell l.1 l.2.1).2, v (i / 2~47) (j / 2~47) λ[] λ[l] λ[l], u (j / 2~47) λ[l]]
lemma Fine.cells (l : i < j) (r : j ≤ 256) {a b : ℝ} (p : a = c.a + 2 * i * c.h8) (q : b = c.a + 2 * j * c.h8) : SUPR / 2~73 * (tv (res 0) a b + |res 0 a| + |res 0 b|) ≤ c.CT j - c.CT i := by
  obtain ⟨P, e⟩ : ∃ P : ℕ → ℝ, ∀ i : ℕ, c.a + 2 * i * c.h8 = P i := ⟨_, fun _ => rfl⟩
  rw [p, q, e, e]; clear p q
  --> ⊢ … * (tv (res 0) (P i) (P j) + |res 0 (P i)| + |res 0 (P j)|) ≤ ↑(c.CT j) - ↑(c.CT i)
  have (i : ℕ) (l : i + 1 ≤ 256) : SUPR / 2~73 * (tv (res 0) (P i) (P (i + 1)) + |res 0 (P i)| + |res 0 (P (i + 1))|) ≤ c.CT (i + 1) - c.CT i :=
    have s := @ct_succ c _ i
    (f.cell (i := i * 2~39) (j := (i + 1) * 2~39) rfl λ[s, l, (@ct_mono c _).1 l, c.flat_eq] (by rw [← e, ← e, c.h_eq]; lin! [])).trans λ[s]
  induction j, l using Nat.le_induction with
  --> r : i.succ ≤ 256
  --> ⊢ … * (tv (res 0) (P i) (P i.succ) + |res 0 (P i)| + |res 0 (P i.succ)|) ≤ ↑(c.CT i.succ) - ↑(c.CT i)
  | base => exact this i r
  --> hmn✝ : i.succ ≤ j
  --> I : j ≤ 256 → 575642118115033088 / 9444732965739290427392 * (tv (res 0) (P i) (P j) + |res 0 (P i)| + |res 0 (P j)|) ≤ ↑(c.CT j) - ↑(c.CT i)
  --> r : j + 1 ≤ 256
  --> ⊢ … * (tv (res 0) (P i) (P (j + 1)) + |res 0 (P i)| + |res 0 (P (j + 1))|) ≤ ↑(c.CT (j + 1)) - ↑(c.CT i)
  | succ j _ I => lin! [I ω, this j r, tv_adds (res 0) (P i) (P j) (P (j + 1))]
lemma Fine.part (s : Cut j nc) (n w : ℕ) : vl c n w c.sg j nc ≤ c.CT ((j + 1) * nc) - c.CT (j * nc) :=
  (val_le f.sg ω[]).trans (f.cells λ[Nat.pos_of_dvd_of_pos s.1 ω[]] λ[s.2] λ[] λ[])
lemma Fine.all : SUPR / 2~73 * (tv (res 0) c.a (c.a + 2 * c.h) + |res 0 c.a| + |res 0 (c.a + 2 * c.h)|) ≤ c.flat1 := by
  obtain ⟨e, -⟩ | ⟨e, -⟩ := min_eq_iff.1 c.flat1_eq.symm
  --> e : c.flat = c.flat1
  exacts [(f.cells (i := 0) ω[] le_rfl λ[] λ[c.h_eq]).trans λ[e, c.flat_eq], f.cell e.symm ω[c.flat1_eq] λ[]]
lemma Fine.flat (n w : ℕ) : vl c n w c.sg 0 256 ≤ c.flat1 := (val_le f.sg ω[]).trans (by simpa [c.h_eq, mul_comm c.h8] using f.all)
lemma Fine.sup (x : ℝ) (a : c.a ≤ x) (b : x ≤ c.a + 2 * c.h) : |res 0 x| ≤ c.sup / 2048 := by simpa [c.tb_eq] using f.o.res_le a b
lemma Fine.by_tv (h : tv (KK kind) (Hw n w c.a) (Hw n w (c.a + 2 * c.h)) ≤ x) : vl c n w kind 0 256 ≤ c.sup * x / 2~73 := by
  rw [vl_all]; /-> ⊢ sn kind / 4611686018427387904 * S (res 0) (fun x => KK kind (Hw n w x)) (↑c.a) (↑c.a + 2 * ↑c.h) ≤ ↑c.sup * x / 9444732965739290427392 -/ lin! [amul (sn_le kind) (S_le λ[] f.sup fun x => KK kind (Hw n w x)), mm (nn c.sup) ((tv_comp lip_KK (lip_Hw n w) (lift_iw n w).mono λ[]).trans h)]

lemma Fine.settle (s : Cut j nc) (A : n ≤ 120 ∧ kind < 4) (U : Up (vl c n WD kind j nc) p) (e : vl c n WD kind j nc + 2~55 ≤ up) (l : up ≤ cap) :
    Est (10 * i) (10 * i + 10) (fun d => (c.settle d i)⟦⟧ kind j nc p up cap) (cap - 2~55 - vl c n WD kind j nc) := by
  simp only [c.settle_eq]
  refine thin_better U e l ?_ ω[]
  --> ⊢ vl c n (wd w0 w1 w2 w3) kind j nc + 36028797018963968 ≤ ↑(better p up) → Good (fun e2 cap2 => audit e2 (60 + 61 * ge kind 2 * (ge 64 nc + ge 32 nc)) n w0 w1 w2 w3 kind (c.a + 2 * j * (nc * c.h8)) (nc * c.h8) 0 0 1 (better p up) cap2 (better p up - min (hcentre p) (better p up)) (5 * (ge 1 kind * ge (rad p * 4) (min c.flat1 (c.CT ((j + 1) * nc) - c.CT (j * nc)))))) (better p up) (vl c n (wd w0 w1 w2 w3) kind j nc)
  rw [vl, ← one_mul (val ..), ← Nat.cast_one]; /-> ⊢ ↑1 * val n (wd w0 w1 w2 w3) kind (c.a + 2 * j * (nc * c.h8)) (c.a + 2 * j * (nc * c.h8) + 2 * (nc * c.h8)) 0 0 + 36028797018963968 ≤ ↑(better p up) → Good … (better p up) (↑1 * val n (wd w0 w1 w2 w3) kind (c.a + 2 * j * (nc * c.h8)) (c.a + 2 * j * (nc * c.h8) + 2 * (nc * c.h8)) 0 0) -/ exact audit_spec (by simp [Args, A]) (one_dvd _) (f.top s)
lemma Fine.stage4 (s : Cut j nc) (A : n ≤ 120) (e : vl c n WD c.sg j nc + 2~55 ≤ up) : Good (fun d => (c.stage4 d)⟦⟧ j nc up) up (vl c n WD c.sg j nc) := fun cap l => by
  --> ⊢ Est 0 10 (fun x => (fun d => c.stage4 d n w0 w1 w2 w3 j nc up) x cap) (↑cap - 36028797018963968 - vl c n (wd w0 w1 w2 w3) c.sg j nc)
  simp only [c.stage4_eq]
  exact thin_better (i := 0) (f.value s ω[A, f.sg]) e l (fun e _ => f.settle (i := 0) s ω[A, f.sg] (f.value s ω[A, f.sg]) e) ω[]
lemma Fine.stage3 (A : n ≤ 120) (e : vl c n WD c.sg 0 256 + 2~55 ≤ up) : Good (fun d => (c.stage3 d)⟦⟧ nc up) up (vl c n WD c.sg 0 256) := fun cap l => by
  --> ⊢ Est 0 10 (fun x => (fun d => c.stage3 d n w0 w1 w2 w3 nc up) x cap) (↑cap - 36028797018963968 - vl c n (wd w0 w1 w2 w3) c.sg 0 256)
  simp -zeta -zetaHave -letToHave only [c.stage3_eq]; lets; rw [funext_iff] at PRE_eq BR_eq
  --> b u pole y x : ℕ;  PRE : ℕ → ℕ;  j8 : ℕ;  FIND BR : ℕ → ℕ;  NEXT : Draw → ℕ → ℕ
  --> b_eq : b = cap - 36028797018963968;  u_eq : u = b / 2147483648 + 1
  --> pole_eq : pole = if nc = 1 then hpole n w0 w1 w2 w3 c.a (2 * c.h8) else 0
  --> y_eq : y = (b / u - c.flat / u) / 4 * 3 / (pole % 256)
  --> x_eq : x = (b / u - (c.flat / u + y * (pole % 256))) * nc / 256 - 1
  --> PRE_eq : ∀ (x_1 : ℕ), PRE x_1 = c.CT (x_1 * nc) / u + x_1 * (x + 1) + y * min (x_1 - pole / 256) (pole % 256)
  --> j8_eq : j8 = 0
  --> BR_eq : ∀ (x_1 : ℕ), BR x_1 = have q := PRE x_1 * 4096 / (b / u); if n < 3 ∧ 0 < x_1 * nc % 256 then min (x * u / 2 + c.guess n w0 x_1 + q * 68719476736 - (c.guess n w0 256 * q / 4096 + 281474976710656)) (x * u) else x * u / 2
  --> NEXT_eq : NEXT = fun e2 j => c.stage4 e2 n w0 w1 w2 w3 j nc (36028797018963968 + (c.CT ((j + 1) * nc) - c.CT (j * nc))) (36028797018963968 + (PRE (j + 1) - PRE j) * u - BR j) + BR (j + 1)
  --> ⊢ Est 0 10 (fun x_1 => if 0 < x ∧ nc < 256 ∧ 256 % nc = 0 then pick NEXT PRE FIND x_1 (256 / nc) b u else c.stage4 x_1 n w0 w1 w2 w3 0 256 up cap) …
  split_ifs with g; swap; /-> g : ¬(0 < x ∧ nc < 256 ∧ 256 % nc = 0)  ⊢ Est 0 10 (fun x => c.stage4 x n w0 w1 w2 w3 0 256 up cap) … -/ exact f.stage4 (by decide) A e _ l
  --> g : 0 < x ∧ nc < 256 ∧ 256 % nc = 0  ⊢ Est 0 10 (fun x => pick NEXT PRE FIND x (256 / nc) b u) …
  have d := Nat.dvd_of_mod_eq_zero g.2.2; have ⟨m, z⟩ := @ct_mono c _
  --> d : nc ∣ 256;  m : Monotone c.CT;  z : c.CT 0 = 0
  clear pole_eq y_eq
  obtain ⟨T, Te, Tm, Tl, T0⟩ : ∃ T : ℕ → ℕ, (∀ j, y * min (j - pole / 256) (pole % 256) = T j) ∧ (∀ j, T j ≤ T (j + 1)) ∧ (∀ j, T j ≤ y * (pole % 256)) ∧ T 0 = 0 :=
    ⟨_, fun _ => rfl, fun _ => Nat.mul_le_mul_left _ ω[], fun _ => Nat.mul_le_mul_left _ ω[], by simp⟩
  simp only [Te] at PRE_eq; clear Te; generalize y * (pole % 256) = t at x_eq Tl
  --> PRE_eq : ∀ (x_1 : ℕ), PRE x_1 = c.CT (x_1 * nc) / u + x_1 * (x + 1) + T x_1;  t : ℕ
  --> x_eq : x = (b / u - (c.flat / u + t)) * nc / 256 - 1;  Tl : ∀ (j : ℕ), T j ≤ t
  have X : c.flat / u + t < b / u := Nat.lt_of_sub_ne_zero fun h => by rw [h] at x_eq; /-> x_eq : x = 0 * nc / 256 - 1;  h : b / u - (c.flat / u + t) = 0  ⊢ False -/ om [x_eq, g]
  have k := Nat.div_mul_cancel d
  --> k : 256 / nc * nc = 256
  refine (pick_spec (fun j => vl c n WD c.sg j nc - (BR (j + 1) - BR j)) (fun j h => ?_) ?_ (by simp [PRE_eq, z, T0]) (Nat.pos_of_mul_pos_right (b := nc) ω[k])).mono ?_
  --> j : ℕ;  h : j < 256 / nc
  --> ⊢ PRE j < PRE (j + 1) ∧ Est 0 10 (fun x => NEXT x j) ((↑(PRE (j + 1)) - ↑(PRE j)) * ↑u - (vl c n (wd w0 w1 w2 w3) c.sg j nc - (↑(BR (j + 1)) - ↑(BR j))))
  · have m : c.CT (j * nc) ≤ c.CT ((j + 1) * nc) := m λ[]
    have P : PRE j < PRE (j + 1) := λ[PRE_eq j, PRE_eq (j + 1), g, Tm j, Nat.div_le_div_right (c := u) m]
    simp only [NEXT_eq]
    --> ⊢ PRE j < PRE (j + 1) ∧ Est 0 10 (fun x => c.stage4 x n w0 w1 w2 w3 j nc (36028797018963968 + (c.CT ((j + 1) * nc) - c.CT (j * nc))) (36028797018963968 + (PRE (j + 1) - PRE j) * u - BR j) + BR (j + 1)) …
    have : 2~55 + (c.CT ((j + 1) * nc) - c.CT (j * nc)) + BR j ≤ 2~55 + (PRE (j + 1) - PRE j) * u := by
      grw [show BR j ≤ x * u by simp only [BR_eq]; split <;> om [], ← Nat.cast_le (α := ℝ)]; push_cast [P.le]; rw [PRE_eq, PRE_eq]; /-> ⊢ 36028797018963968 + ↑… + ↑x * ↑u ≤ 36028797018963968 + (↑(c.CT ((j + 1) * nc) / u + (j + 1) * (x + 1) + T (j + 1)) - ↑(c.CT (j * nc) / u + j * (x + 1) + T j)) * ↑u -/ lin! [Nat.mul_le_mul_right u (Tm j)]
    exact ⟨P, ((f.stage4 (cut_of d h) A λ[f.part (cut_of d h) n WD] _ ω[this]).plus _).mono (by rw [Nat.cast_sub ω[this]]; push_cast [P.le]; /-> ⊢ 36028797018963968 + (↑(PRE (j + 1)) - ↑(PRE j)) * ↑u - ↑(BR j) - 36028797018963968 - vl c n (wd w0 w1 w2 w3) c.sg j nc + ↑(BR (j + 1)) ≤ (↑(PRE (j + 1)) - ↑(PRE j)) * ↑u - … -/ lin! [])⟩
  --> ⊢ PRE (256 / nc) ≤ b / u
  · rw [PRE_eq, k, ← c.flat_eq]; /-> ⊢ c.flat / u + 256 / nc * (x + 1) + T (256 / nc) ≤ b / u -/ lin! [Tl (256 / nc), congr($k * (b / u - (c.flat / u + t))), Nat.sub_add_cancel X.le, Nat.mul_le_mul_left (256 / nc) (show (x + 1) * 256 ≤ (b / u - (c.flat / u + t)) * nc from ω[x_eq, g])]
  --> ⊢ ↑b - ∑ j ∈ range (256 / nc), (vl c n (wd w0 w1 w2 w3) c.sg j nc - (↑(BR (j + 1)) - ↑(BR j))) ≤ ↑cap - 36028797018963968 - vl c n (wd w0 w1 w2 w3) c.sg 0 256
  · rw [sum_sub_distrib, vl_sum d, sum_range_sub fun j => (BR j : ℝ), BR_eq, BR_eq, if_neg ω[k], if_neg ω[]]; /-> ⊢ ↑b - (vl c n (wd w0 w1 w2 w3) c.sg 0 256 - (↑(x * u / 2) - ↑(x * u / 2))) ≤ … -/ lin! [show b + 2~55 = cap from ω[b_eq, b.div_le_self u, Nat.zero_lt_of_lt X]]
set_option hygiene false in macro:max t:term:max "⟪⟫" : term => `($t⟦⟧ (rowq 0)⟦⟧ scale⟦⟧ (least (rowq 0)⟦⟧ n c.col c.h))
lemma Fine.survey (A : n ≤ 120) (e : vl c n WD c.sg 0 256 ≤ up) (l : up ≤ c.flat) : vl c n WD c.sg 0 256 ≤ (c.survey⟪⟫ up w / 65536 : ℕ) ∧ c.survey⟪⟫ up w / 65536 ≤ up := by
  generalize Q : c.survey⟪⟫ up w = p; revert Q; body c.survey_eq, c.col_eq, c.col2_eq; intro Q; subst t short
  --> p nu near : ℕ
  --> nu_eq : nu = least (rowq 0 n w0 w1 w2 w3) n (column c.a) c.h + least (row n w0 w1 w2 w3 4611686020574870528) n (column c.a) c.h
  --> near_eq : near = if 16400 * slack n ≤ nu then hnear nu (shrink c.ch nu (scale n w0 w1 w2 w3)) else 0
  --> ⊢ vl c n (wd w0 w1 w2 w3) c.sg 0 256 ≤ ↑(p / 65536) ∧ p / 65536 ≤ up
  have N : Low n WD c.a c.h nu := least_spec ⟨A, f.le⟩ (by simp [nu_eq, rowq])
  obtain rfl | ⟨lo, hi, W, E, rfl⟩ := (Q ▸ image_spec (I := fun x => c.a ≤ x ∧ x ≤ c.a + 2 * c.h) A) (by split <;> simp) (fun x m => by
    --> x : ℝ;  m : ↑c.a ≤ x ∧ x ≤ ↑c.a + 2 * ↑c.h
    --> ⊢ Enc (suffix 5 n (wd w0 w1 w2 w3) (if near = 0 then (n + 4) / 5 else 0) (vec x)) (if near = 0 then c.a else point (rowq 0 n w0 w1 w2 w3) (row n w0 w1 w2 w3 4611686020574870528) n (column c.a) 0) (if near = 0 then c.a + 2 * c.h else point (rowq 0 n w0 w1 w2 w3) (row n w0 w1 w2 w3 4611686020574870528) n (column (c.a + 2 * c.h)) 1)
    split_ifs with z
    --> z : near = 0  ⊢ Enc (suffix 5 n (wd w0 w1 w2 w3) ((n + 4) / 5) (vec x)) c.a (c.a + 2 * c.h)
    · exact ⟨ω[f.le], ω[f.le], x, (suffix_top _).symm ▸ dir_vec x, λ[m, show arc c.a (c.a + 2 * c.h) = 2 * c.h by unfold arc; /-> ⊢ (9223372036854775808 + (c.a + 2 * c.h) - c.a) % 9223372036854775808 = 2 * c.h -/ om [f.le]]⟩
    --> z : ¬near = 0
    --> ⊢ Enc (suffix 5 n (wd w0 w1 w2 w3) 0 (vec x)) (point (rowq 0 n w0 w1 w2 w3) … n (column c.a) 0) (point (rowq 0 n w0 w1 w2 w3) … n (column (c.a + 2 * c.h)) 1)
    have z := (guard near_eq z).1
    --> z : 16400 * slack n ≤ nu
    simpa [suffix, rowq] using (lift_iw n WD).enc (N.point (c := c.a) ω[A, f.le, z] 0) (N.point (c := c.a + 2 * c.h) ω[A, f.le, z] 1) (dir_vec x) λ[m, f.le])
  --> ⊢ vl c n (wd w0 w1 w2 w3) c.sg 0 256 ≤ ↑(up * 65536 / 65536) ∧ up * 65536 / 65536 ≤ up
  · simpa using e
  --> lo hi : ℕ;  W : arc lo hi < 1152921504606846976
  --> E : ∀ (x : ℝ), ↑c.a ≤ x ∧ x ≤ ↑c.a + 2 * ↑c.h → Enc (iw n (wd w0 w1 w2 w3) (vec x)) lo hi
  --> ⊢ vl c n (wd w0 w1 w2 w3) c.sg 0 256 ≤ ↑(reach lo (arc lo hi) (min (shrink c.ch nu (scale n w0 w1 w2 w3)) (arc lo hi)) c.sup (if 0 < nu then 288230376151711744 else 65536) up (c.cls + 4096 * w) / 65536) ∧ reach lo (arc lo hi) (min (shrink c.ch nu (scale n w0 w1 w2 w3)) (arc lo hi)) c.sup (if 0 < nu then 288230376151711744 else 65536) up (c.cls + 4096 * w) / 65536 ≤ up
  have L := lift_iw n WD
  --> L : Lift (iw n (wd w0 w1 w2 w3)) (Hw n (wd w0 w1 w2 w3))
  have (x : ℝ) (m : c.a ≤ x ∧ x ≤ c.a + 2 * c.h) : ∃ k : ℤ, lo + k * 2~63 ≤ Hw n WD x ∧ Hw n WD x ≤ lo + arc lo hi + k * 2~63 :=
    let ⟨_, _, y, d, q⟩ := E x m; ((L.img x).unique d).imp fun k e => λ[e, q]
  obtain ⟨i, u⟩ := this c.a λ[]; obtain ⟨j, v⟩ := this (c.a + 2 * c.h) λ[]
  --> i : ℤ
  --> u : ↑lo + ↑i * 9223372036854775808 ≤ Hw n (wd w0 w1 w2 w3) ↑c.a ∧ Hw n (wd w0 w1 w2 w3) ↑c.a ≤ ↑lo + ↑(arc lo hi) + ↑i * 9223372036854775808
  --> j : ℤ
  --> v : ↑lo + ↑j * 9223372036854775808 ≤ Hw n (wd w0 w1 w2 w3) (↑c.a + 2 * ↑c.h) ∧ Hw n (wd w0 w1 w2 w3) (↑c.a + 2 * ↑c.h) ≤ ↑lo + ↑(arc lo hi) + ↑j * 9223372036854775808
  have : j < i + 1 := by rify; /-> ⊢ ↑j < ↑i + 1 -/ lin! [u, v, L.per c.a, L.mono (show c.a + 2 * c.h ≤ (c.a + 2~62 : ℝ) from λ[f.le]), W]
  have := Int.le_of_lt_add_one this; rify at this
  --> this : ↑j ≤ ↑i
  refine reach_spec (y := Hw n WD c.a + -((i * 2 : ℤ) * 2~62)) (z := Hw n WD (c.a + 2 * c.h) + -((i * 2 : ℤ) * 2~62)) e ω[l, f.ok.2.1] (f.by_tv ?_) ?_ fun s => ?_
  --> ⊢ tv (KK c.sg) (Hw n (wd w0 w1 w2 w3) ↑c.a) (Hw n (wd w0 w1 w2 w3) (↑c.a + 2 * ↑c.h)) ≤ tv RR (Hw n (wd w0 w1 w2 w3) ↑c.a + -(↑(i * 2) * 4611686018427387904)) (Hw n (wd w0 w1 w2 w3) (↑c.a + 2 * ↑c.h) + -(↑(i * 2) * 4611686018427387904))
  · rw [KK, if_pos f.sg, tv_shift lip_RR (setup.pR.int_mul _).neg]
  --> ⊢ ↑lo ≤ Hw n (wd w0 w1 w2 w3) ↑c.a + -(↑(i * 2) * 4611686018427387904) ∧ Hw n (wd w0 w1 w2 w3) ↑c.a + -(↑(i * 2) * 4611686018427387904) ≤ Hw n (wd w0 w1 w2 w3) (↑c.a + 2 * ↑c.h) + -(↑(i * 2) * 4611686018427387904) ∧ Hw n (wd w0 w1 w2 w3) (↑c.a + 2 * ↑c.h) + -(↑(i * 2) * 4611686018427387904) ≤ ↑lo + ↑(arc lo hi)
  · push_cast; /-> ⊢ ↑lo ≤ Hw n (wd w0 w1 w2 w3) ↑c.a + -(↑i * 2 * 4611686018427387904) ∧ Hw n (wd w0 w1 w2 w3) ↑c.a + -(↑i * 2 * 4611686018427387904) ≤ … + -(↑i * 2 * 4611686018427387904) ∧ … + -(↑i * 2 * 4611686018427387904) ≤ ↑lo + ↑(arc lo hi) -/ lin! [u, v, this, L.mono (show c.a ≤ (c.a + 2 * c.h : ℝ) from λ[])]
  --> s : min (shrink c.ch nu (scale n w0 w1 w2 w3)) (arc lo hi) < 288230376151711744
  --> ⊢ Hw n (wd w0 w1 w2 w3) (↑c.a + 2 * ↑c.h) + -(↑(i * 2) * 4611686018427387904) - (Hw n (wd w0 w1 w2 w3) ↑c.a + -(↑(i * 2) * 4611686018427387904)) ≤ ↑…
  rcases min_choice (shrink c.ch nu scale⟦⟧) (arc lo hi) with m | m <;> rw [m] at s ⊢
  --> s : shrink c.ch nu (scale n w0 w1 w2 w3) < 288230376151711744
  --> m : min (shrink c.ch nu (scale n w0 w1 w2 w3)) (arc lo hi) = shrink c.ch nu (scale n w0 w1 w2 w3)
  --> ⊢ Hw n (wd w0 w1 w2 w3) (↑c.a + 2 * ↑c.h) + -(↑(i * 2) * 4611686018427387904) - (Hw n (wd w0 w1 w2 w3) ↑c.a + -(↑(i * 2) * 4611686018427387904)) ≤ ↑(shrink c.ch nu (scale n w0 w1 w2 w3))
  exacts [λ[N.shrink (B := 1) f.ok.2.2.2.2.1 λ[] s], λ[u, v, this]]
lemma Fine.stage2 (A : n ≤ 120) (e : vl c n WD c.sg 0 256 ≤ up) (l : up ≤ c.flat) :
    Good (fun d => (c.stage2 d)⟪⟫ up) (2~55 + up + c.shift n) (vl c n WD c.sg 0 256 + (c.shift n + -1 * c.shifted n w0)) := fun cap r => by
  --> ⊢ Est 0 10 (fun x => (fun d => c.stage2 d n w0 w1 w2 w3 (rowq 0 n w0 w1 w2 w3) (scale n w0 w1 w2 w3) (least (rowq 0 n w0 w1 w2 w3) n c.col c.h) up) x cap) (↑cap - 36028797018963968 - (vl c n (wd w0 w1 w2 w3) c.sg 0 256 + (↑(c.shift n) + -1 * ↑(c.shifted n w0))))
  have s := f.survey (w := min (n - 2) 2) A e l
  --> s : vl c n (wd w0 w1 w2 w3) c.sg 0 256 ≤ ↑(c.survey n w0 w1 w2 w3 (rowq 0 n w0 w1 w2 w3) (scale n w0 w1 w2 w3) (least (rowq 0 n w0 w1 w2 w3) n c.col c.h) up (min (n - 2) 2) / 65536) ∧ c.survey n w0 w1 w2 w3 (rowq 0 n w0 w1 w2 w3) (scale n w0 w1 w2 w3) (least (rowq 0 n w0 w1 w2 w3) n c.col c.h) up (min (n - 2) 2) / 65536 ≤ up
  simp only [c.stage2_eq]
  exact thin_spec (fun _ l => ((f.stage3 A λ[s] _ ω[l]).plus _).mono (by rw [Nat.cast_sub ω[l]]; lin! [])) λ[s] ω[s.2, r]
lemma Fine.slot (A : n ≤ 120) (l : 2~55 + c.flat1 + c.shift n ≤ cap) :
    Est (10 * i + 7) (10 * i + 10) (fun d => (c.slot d i)⟦⟧ cap) (cap - 2~55 - (vl c n WD c.sg 0 256 + (c.shift n + -1 * c.shifted n w0))) := by
  simp -zeta -zetaHave -letToHave only [c.slot_eq]; lets
  --> s sc nu b : ℕ;  NEXT : Draw → ℕ → ℕ;  s_eq : s = row n w0 w1 w2 w3 9223367639882006528
  --> sc_eq : sc = scale n w0 w1 w2 w3;  nu_eq : nu = least s n c.col c.h
  --> b_eq : b = min c.flat1 (shrink c.cb nu sc)
  --> NEXT_eq : NEXT = fun e2 cap2 => c.stage2 e2 n w0 w1 w2 w3 s sc nu b cap2
  --> ⊢ Est (10 * i + 7) (10 * i + 10) (fun d => thin NEXT d (5 * i + 4) i 36028797018963968 (36028797018963968 + b + c.shift n) cap (if b < (cap - 36028797018963968) / 1073741824 then 0 else 2 * b + c.shift n)) …
  obtain rfl : s = (rowq 0)⟦⟧ := by simp [s_eq, rowq]
  subst sc nu
  --> b_eq : b = min c.flat1 (shrink c.cb (least (rowq 0 n w0 w1 w2 w3) n c.col c.h) (scale n w0 w1 w2 w3))
  --> NEXT_eq : NEXT = fun e2 cap2 => c.stage2 e2 n w0 w1 w2 w3 (rowq 0 n w0 w1 w2 w3) (scale n w0 w1 w2 w3) (least (rowq 0 n w0 w1 w2 w3) n c.col c.h) b cap2
  have B : b ≤ c.flat1 ∧ b ≤ c.flat := ω[b_eq, c.flat1_eq]
  suffices vl c n WD c.sg 0 256 ≤ b from thin_spec (fun _ l => by simp only [NEXT_eq]; exact f.stage2 A this B.2 _ l) λ[this] ω[B, l]
  --> ⊢ vl c n (wd w0 w1 w2 w3) c.sg 0 256 ≤ ↑b
  obtain ⟨e, -⟩ | ⟨e, -⟩ := min_eq_iff.1 b_eq.symm; /-> e : c.flat1 = b -/ exact e ▸ f.flat n WD
  --> e : shrink c.cb (least (rowq 0 n w0 w1 w2 w3) n c.col c.h) (scale n w0 w1 w2 w3) = b
  rw [c.col_eq] at e
  --> e : shrink c.cb (least (rowq 0 n w0 w1 w2 w3) n (column c.a) c.h) (scale n w0 w1 w2 w3) = b
  grw [f.by_tv le_rfl, KK, if_pos f.sg, RR_lipC.tv ((lift_iw n WD).mono λ[]), ← e, ← (least_spec ⟨A, f.le⟩ le_self_add).shrink (B := c.sup * 3 / 2~32) f.ok.2.2.2.2.2 λ[] ω[e, B, f.ok.2.1]]; /-> ⊢ ↑c.sup * (6 * 1099511627776 * (Hw n (wd w0 w1 w2 w3) (↑c.a + 2 * ↑c.h) - Hw n (wd w0 w1 w2 w3) ↑c.a)) / 9444732965739290427392 ≤ ↑c.sup * 3 / 4294967296 * (Hw n (wd w0 w1 w2 w3) (↑c.a + 2 * ↑c.h) - Hw n (wd w0 w1 w2 w3) ↑c.a) -/ lin! []
lemma Fine.level (A : n ≤ 120) : Above (c.level · n) (mean n (vl c n · c.sg 0 256) / 4) := by
  simp -zeta -zetaHave -letToHave only [c.level_eq]; lets; subst r0 r1 r2 r3; rename' slots => k, slots_eq => K; generalize s : (if n < GD then _ else 0) = t
  --> k : ℕ
  --> K : k = (if n < 40 then c.flat + c.flat / 64 + max (EX ((2 * c.ch - n - 674) / 4) - 256) 24 * (c.flat / 256) + c.shift n else c.flat1 + c.flat1 / 16) / 1910760450480 + 1
  --> t : ℕ;  s : (if n < 3 then (∑ w ∈ range (4 ^ n), c.shifted n w) / 4 ^ n / 4 else 0) = t  ⊢ (long)
  set p := fun w => vl c n w c.sg 0 256 + (c.shift n + -1 * c.shifted n w)
  refine ⟨_, _, (Pen.slots (x := mean n p) ω[K] fun i => (est_words (fun w0 w1 w2 w3 d => (c.slot d i)⟦⟧ (2~55 + 4 * k * TC)) (fun w => 4 * k * TC + -1 * p w) A fun w0 w1 w2 w3 h =>
    (f.slot A (by have z := c.shift_eq n; split_ifs at K z with u v v <;> om [K, z, u, v, c.flat1_eq])).mono ?_).mono ?_).shift (9007199254740993 + t + · - k * TAU - c.shift n / 4) fun _ => ?_⟩
  --> i w0 w1 w2 w3 : ℕ;  h : n < 5 → wd w0 w1 w2 w3 = w0
  --> ⊢ ↑(36028797018963968 + 4 * k * 477690112620) - 36028797018963968 - (vl c n (wd w0 w1 w2 w3) c.sg 0 256 + (↑(c.shift n) + -1 * ↑(c.shifted n w0))) ≤ 4 * ↑k * 477690112620 + -1 * p (wd w0 w1 w2 w3)
  · simp only [p, show c.shifted n WD = c.shifted n w0 by rw [c.shifted_eq, c.shifted_eq]; split_ifs with l; exacts [by rw [h ω[l]], rfl]]; /-> ⊢ … ≤ 4 * ↑k * 477690112620 + -1 * (vl c n (wd w0 w1 w2 w3) c.sg 0 256 + (↑(c.shift n) + -1 * ↑(c.shifted n w0))) -/ lin! []
  --> i : ℕ  ⊢ (mean n fun w => 4 * ↑k * 477690112620 + -1 * p w) ≤ ↑(4 * k) * 477690112620 - mean n p
  · rw [mean_add, mean_const, mean_mul]; /-> ⊢ 4 * ↑k * 477690112620 + -1 * mean n p ≤ ↑(4 * k) * 477690112620 - mean n p -/ lin! []
  --> ⊢ ↑x✝ + (9007199254740992 + … / 4) ≤ ↑(9007199254740993 + t + x✝ - k * 485272495360 - c.shift n / 4) + (↑k * 485272495360 + mean n p / ↑4)
  have : mean n (c.shifted n ·) ≤ 4 * t + 4 := by
    split_ifs at s with l; swap; simp [c.shifted_eq, l, mean]; /-> l : ¬n < 3;  s : 0 = t  ⊢ 0 ≤ 4 * ↑t + 4 -/ lin! []
    --> l : n < 3;  s : (∑ w ∈ range (4 ^ n), c.shifted n w) / 4 ^ n / 4 = t
    rw [mean, div_le_iff₀ (by positivity)]; norm_cast; /-> ⊢ ∑ x ∈ range (4 ^ n), c.shifted n x ≤ (4 * t + 4) * 4 ^ n -/ exact ((Nat.div_lt_iff_lt_mul (by positivity)).1 ω[s]).le
  simp only [p, mean_add, mean_const, mean_mul]; /-> ⊢ … ≤ … + (↑k * 485272495360 + ((mean n fun x => vl c n x c.sg 0 256) + (↑(c.shift n) + -1 * mean n fun w => ↑(c.shifted n w))) / ↑4) -/ lin! [this]
lemma Fine.piece (s : Cut j nc) (A : n ≤ 120) : Above (c.piece · n w j nc) (vl c n (wd w 0 0 0) (2 + c.sg) j nc / 4 ^ n) := by
  simp -zeta -zetaHave -letToHave only [c.piece_eq]; lets
  --> p k : ℕ;  p_eq : p = c.value n w 0 0 0 (2 + c.sg) j nc 0
  --> k_eq : k = rad p / (4 ^ n * 477690112620) + 1
  --> ⊢ Above (fun x => if rad p < 288230376151711744 then 9007199254740992 + p / 256 / 4 ^ n + 1 + ∑ i ∈ range k, penalty (c.settle x i n w 0 0 0 (2 + c.sg) j nc p (upper p) (p / 256 + 4 ^ n * k * 477690112620)) (4 ^ n * k) - k * 485272495360 - 36028797018963968 / 4 ^ n else huge 0) …
  have U : Up (vl c n (wd w 0 0 0) (2 + c.sg) j nc) p := p_eq ▸ f.value s ω[A, f.sg]
  rw [show (4 : ℝ) ^ n = (4 ^ n : ℕ) by simp]
  --> ⊢ Above … (vl c n (wd w 0 0 0) (2 + c.sg) j nc / ↑(4 ^ n))
  have N : 0 < 4 ^ n := by positivity
  generalize 4 ^ n = m at *
  --> m : ℕ;  k_eq : k = rad p / (m * 477690112620) + 1;  N : 0 < m
  --> ⊢ Above (fun x => if rad p < 288230376151711744 then 9007199254740992 + p / 256 / m + 1 + ∑ i ∈ range k, penalty (c.settle x i n w 0 0 0 (2 + c.sg) j nc p (upper p) (p / 256 + m * k * 477690112620)) (m * k) - k * 485272495360 - 36028797018963968 / m else huge 0) (vl c n (wd w 0 0 0) (2 + c.sg) j nc / ↑m)
  split_ifs with r
  --> r : rad p < 288230376151711744  ⊢ Above (fun x => …) …
  · refine ⟨_, _, (Pen.slots (x := vl c n (wd w 0 0 0) (2 + c.sg) j nc + 2~55 - (p / 256 : ℕ)) λ[N, k_eq] fun i => ?_).shift (2~53 + p / 256 / m + 1 + · - k * TAU - 2~55 / m) fun _ => ?_⟩
    --> i : ℕ
    --> ⊢ Est (10 * i) (10 * i + 10) (fun x => c.settle x i n w 0 0 0 (2 + c.sg) j nc p (upper p) (p / 256 + m * k * 477690112620)) (↑(m * k) * 477690112620 - (vl c n (wd w 0 0 0) (2 + c.sg) j nc + 36028797018963968 - ↑(p / 256)))
    · exact (f.settle s ω[A, f.sg] U (by rw [upper_eq]; lin! [U r]) (by rw [k_eq, upper_eq]; lin! [])).mono λ[]
    --> ⊢ ↑x✝ + (9007199254740992 + vl c n (wd w 0 0 0) (2 + c.sg) j nc / ↑m) ≤ ↑(9007199254740992 + p / 256 / m + 1 + x✝ - k * 485272495360 - 36028797018963968 / m) + (↑k * 485272495360 + (vl c n (wd w 0 0 0) (2 + c.sg) j nc + 36028797018963968 - ↑(p / 256)) / ↑m)
    have (a : ℕ) := abs_cancel (x := (a / m : ℕ) - a / m + 1 / 2) (y := m) (z := m / 2) (by rw [add_mul, sub_mul, div_mul_cancel₀ _ (by positivity)]; lin! []) le_rfl λ[N]
    --> this : ∀ (a : ℕ), |↑(a / m) - ↑a / ↑m + 1 / 2| ≤ ↑m / 2 / ↑m
    lin! [this (p / 256), this 2~55, div_self (show (m : ℝ) ≠ 0 by positivity)]
  --> r : ¬rad p < 288230376151711744  ⊢ Above (fun x => huge 0) (vl c n (wd w 0 0 0) (2 + c.sg) j nc / ↑m)
  refine ⟨0, 0, Pen.const ?_⟩
  --> ⊢ 9007199254740992 + vl c n (wd w 0 0 0) (2 + c.sg) j nc / ↑m ≤ ↑(huge 0)
  suffices vl c n (wd w 0 0 0) (2 + c.sg) j nc ≤ 2~90 by grw [this, div_le_self λ[] λ[N], huge_eq]; /-> this : vl c n (wd w 0 0 0) (2 + c.sg) j nc ≤ 1237940039285380274899124224  ⊢ 9007199254740992 + 1237940039285380274899124224 ≤ ↑((0 + 2) ^ 200) -/ norm_num
  have L := lift_iw n (wd w 0 0 0)
  --> L : Lift (iw n (wd w 0 0 0)) (Hw n (wd w 0 0 0))
  have (a b : ℝ) (h : c.a ≤ a ∧ a ≤ b ∧ b ≤ c.a + 2 * c.h) : |S (res 0) (fun x => G 2~62 (Hw n (wd w 0 0 0) x)) a b| ≤ 2~150 := by
    grw [S_le h.2.1 (fun x u v => f.sup x λ[h, u] λ[h, v]) _ lip_res (lip_comp lip_G L.lip), tv_comp lip_G L.lip L.mono h.2.1, (G_lipC (.inr rfl)).tv (L.mono h.2.1), L.mono (show b ≤ a + 2~62 from λ[h, f.le]), L.per]; /-> ⊢ ↑c.sup / 2048 * (65536 * 1310720 * (Hw n (wd w 0 0 0) a + 4611686018427387904 - Hw n (wd w 0 0 0) a)) ≤ … -/ lin! [f.ok.1]
  simp only [vl, val, Bf, KK, if_neg (show ¬2 + c.sg < 2 from ω[]), Nat.cast_zero, zero_mul, add_zero, sub_zero]
  --> ⊢ sn (2 + c.sg) * S (res 0) (fun x => G 4611686018427387904 (Hw n (wd w 0 0 0) x)) ↑(c.a + 2 * j * (nc * c.h8)) ↑(c.a + 2 * j * (nc * c.h8) + 2 * (nc * c.h8)) / 4611686018427387904 ≤ 1237940039285380274899124224
  grw [le_of_abs_le (amul (sn_le _) (this _ _ λ[c.h_eq, Nat.mul_le_mul_right c.h8 s.2]))]; /-> ⊢ 1 * 1427247692705959881058285969449495136382746624 / 4611686018427387904 ≤ 1237940039285380274899124224 -/ norm_num
lemma Fine.leaf (A : w < 16) : Above (c.leaf · w) (vl c 2 w (2 + c.sg) 0 256 / 4 ^ 2) := by
  simp -zeta -zetaHave -letToHave only [c.leaf_eq]; lets
  --> x nc : ℕ;  x_eq : x = hleaf c.err w c.a c.h;  nc_eq : nc = if 256 % x = 0 then x else 1
  --> ⊢ Above (fun x => 9007199254740992 + ∑ j ∈ range (256 / nc), c.piece (Chance.part x j) 2 w j nc - 256 / nc * 9007199254740992) (vl c 2 w (2 + c.sg) 0 256 / 4 ^ 2)
  have d : nc ∣ 256 := by rw [nc_eq]; split_ifs with h; /-> h : 256 % x = 0  ⊢ x ∣ 256 -/ exacts [Nat.dvd_of_mod_eq_zero h, one_dvd _]
  nth_rw 2 [show w = wd w 0 0 0 by rw [wd]; /-> ⊢ w = w % 1152921504606846976 + 1152921504606846976 * (0 % 1152921504606846976 + 1152921504606846976 * (0 % 1152921504606846976 + 1152921504606846976 * (0 % 1152921504606846976))) -/ om [A]]
  --> ⊢ Above … (vl c 2 (wd w 0 0 0) (2 + c.sg) 0 256 / 4 ^ 2)
  rw [← vl_sum d, sum_div]; /-> ⊢ Above … (∑ i ∈ range (256 / nc), vl c 2 (wd w 0 0 0) (2 + c.sg) i nc / 4 ^ 2) -/ exact Above.total fun j h => f.piece (cut_of d h) ω[]
lemma Fine.tail (n : ℕ) : Wt (iw n) (res 0) n c.a (c.a + 2 * c.h) ≤ TAIL * 2~69 / SUPR * (c.flat1 * c.weight / TAIL + 1 : ℕ) * 0.8 ^ n := by
  obtain ⟨U, L, C⟩ := lya_both.1
  --> U : ℝ → ℝ;  L : Lya il U;  C : Cells 0 U
  have W := guard (c.weight_eq.trans (above_eq _)) f.ok.2.2.2.1.ne
  --> W : 16 * cellmax 0 (c.a / 17592186044416) 2 ≤ ↑(habove (16 * cellmax 0 (c.a / 17592186044416) 2)) ∧ c.weight = habove (16 * cellmax 0 (c.a / 17592186044416) 2)
  exact mean_weight (c := c.weight / 16) (fun w => (lift_iw n w).sl) (L.inv n) lip_res λ[] (fun x a b => λ[W, (C x).2 (c.a / 2~44) 2 λ[a, b, f.ok.2.2.1]])
    λ[mm (nn c.weight) (show SUPR / 2~73 * tv (res 0) c.a (c.a + 2 * c.h) ≤ c.flat1 from λ[f.all])]
lemma Fine.everything : Above c.everything (sn c.sg / 2~62 * Dn (res 0) (G 2~62) NL c.a (c.a + 2 * c.h) + (c.flat1 * c.weight / TAIL + 1 : ℕ)) := by
  have K : KK c.sg = RR ∧ KK (2 + c.sg) = G 2~62 ∧ sn (2 + c.sg) = sn c.sg := ⟨if_pos f.sg, if_neg ω[], by simp [sn, pow_add]⟩
  have T (N : ℕ) : sn c.sg / 2~62 * Dn (res 0) (G 2~62) (N + 2) c.a (c.a + 2 * c.h) = ∑ w ∈ range 16, vl c 2 w (2 + c.sg) 0 256 / 4 ^ 2 + ∑ n ∈ range N, mean (n + 2) (vl c (n + 2) · c.sg 0 256) / 4 := by
    simp only [vl_all, K, mean_mul, Dn]
    induction N with
    | zero => simp [mean, ← sum_div, ← mul_sum, mul_div]
    | succ n i =>
      --> n : ℕ  ⊢ (long)
      rw [sum_range_succ _ n, ← add_assoc, ← i, add_right_comm, mean_succ]; simp +contextual only [word_succ (n + 2)]
      simp only [← setup.split lip_res (lip_Hw _ _), div_eq_inv_mul, mean_add, mean_mul]; ring
  rw [T NL2, funext c.everything_eq]; generalize _ / TAIL + 1 = t; simp only []
  --> t : ℕ
  --> ⊢ Above (fun x => ∑ w ∈ range 16, c.leaf (Chance.part (Chance.part x 0) w) w + ∑ n ∈ range 97, c.level (Chance.part (Chance.part x 1) n) (n + 2) + t - 1008806316530991104) (∑ w ∈ range 16, vl c 2 w (2 + c.sg) 0 256 / 4 ^ 2 + ∑ n ∈ range 97, (mean (n + 2) fun x => vl c (n + 2) x c.sg 0 256) / 4 + ↑t)
  exact ⟨_, _, (((Above.sum fun _ => f.leaf).part (l := 0) (h := 10) 0).add ((Above.sum (n := NL2) fun n h => f.level (n := n + 2) ω[h]).part (h := 20) 1)).shift (· + t - (NL + 13) * 2~53) fun _ => λ[]⟩
end Ly

end
end

section -- Ly.Main

/-! The bound on the exponent. -/
namespace Ly
open Finset Numerics Chance

theorem bound [Fact Facts] : 2~97 * sn SIDE * (value - G0 / 2~63) ≤ 2~97 * CLAIM + 20.75 * TAU + 160 * TVR * 0.8 ^ NL := by
  obtain ⟨N, u0, u1, u⟩ := fact9
  --> N : UB 0 ≤ 700000;  u0 : UB 1 = 0;  u1 : UB (UB 0 + 1) = 9007199254740992
  --> u : ∀ i < UB 0, UB (i + 1) < UB (i + 2)
  have m (i : ℕ) (h : i ≤ UB 0) : UB (i + 1) ≤ 2~53 := Nat.decreasingInduction (motive := fun i _ => UB (i + 1) ≤ 2~53) (fun i h z => (u i h).le.trans z) u1.le h
  choose c s a h _ e using fun i => unit_eq SIDE (UB (i + 1) * 512) (UB (i + 2) - UB (i + 1)) (hoffset i)
  --> c : ℕ → unitC;  s : ∀ (i : ℕ), (c i).sg = SIDE;  a : ∀ (i : ℕ), (c i).a = UB (i + 1) * 512
  --> h : ∀ (i : ℕ), (c i).h8 = UB (i + 2) - UB (i + 1);  h✝ : ∀ (i : ℕ), (c i).off = hoffset i
  --> e : ∀ (i : ℕ), (fun d => unit d SIDE (UB (i + 1) * 512) (UB (i + 2) - UB (i + 1)) (hoffset i)) = (c i).out
  let Z (d : Draw) := ∑ i ∈ range (UB 0), (c i).out (part d i)
  have P (d : Draw) (p : Passes d) : Z (part d 0) ≤ UB 0 * 2~53 + 2~97 * CLAIM ∨ (Z (part d 0) + Z (part d 1) : ℕ) ≤ 2 * (UB 0 * 2~53 + 2~97 * CLAIM) + 17 * TAU := by
    have := p.1; simp only [twice_eq, estimate_eq, sum_sub_distrib, sum_const, card_range, nsmul_eq_mul] at this
    simp only [Z, ← e, Nat.cast_sum, Nat.cast_add]; split_ifs at this; exacts [.inl λ[this], .inr λ[this]]
  obtain ⟨X, x⟩ : ∃ X : ℕ → ℝ, ∀ i, X i = UB (i + 1) * 512 := ⟨_, fun _ => rfl⟩
  obtain ⟨x0, x1⟩ : X 0 = 0 ∧ X (UB 0) = 2~62 := λ[x 0, x (UB 0), u0, u1]
  have F (i : ℕ) (l : i < UB 0) : Fine (c i) ∧ (c i).out = (c i).everything ∧ X i = (c i).a ∧ X (i + 1) = (c i).a + 2 * (c i).h := by
    have b : (c i).a + 2 * (c i).h = UB (i + 2) * 512 := ω[a i, h i, (c i).h_eq, u i l]
    obtain ⟨d, p⟩ := MeasureTheory.nonempty_of_measureReal_ne_zero (lt_trans λ[] fact11).ne'
    --> d : Draw;  p : d ∈ {d | Passes d}
    have g := (guard (congrFun (c i).out_eq (part (part d 0) i)) (ne_of_lt λ[show ∑ i ∈ range (UB 0), (c i).out (part (part d 0) i) ≤ 2~100 by rcases P d p with h | h <;> unfold Z at h <;> lin! [h, N, fact10], huge_eq 0, single_le_sum (f := fun i => (c i).out (part (part d 0) i)) (by simp) (mem_range.2 l)])).1
    exact ⟨⟨λ[b, m (i + 1) l], ω[s i, fact10.1], g⟩, by simp only [(c i).out_eq, if_pos g], λ[x i, x (i + 1), a i, b]⟩
  have A := (Above.sum (z := fun i => (c i).out) (x := fun i => sn SIDE / 2~62 * Dn (res 0) (G 2~62) NL (X i) (X (i + 1)) + ((c i).flat1 * (c i).weight / TAIL + 1 : ℕ)) fun i l => by
    --> i : ℕ;  l : i < UB 0
    --> ⊢ Above (c i).out (sn SIDE / 4611686018427387904 * Dn (res 0) (G 4611686018427387904) 99 (X i) (X (i + 1)) + ↑((c i).flat1 * (c i).weight / 8378186180 + 1))
    simpa only [F i l, s] using (F i l).1.everything).twice λ[] fact11 P
  --> A : ↑(UB 0) * 9007199254740992 + ∑ i ∈ range (UB 0), (sn SIDE / 4611686018427387904 * Dn (res 0) (G 4611686018427387904) 99 (X i) (X (i + 1)) + ↑((c i).flat1 * (c i).weight / 8378186180 + 1)) < ↑(UB 0) * 9007199254740992 + 158456325028528675187087900672 * CLAIM + 20.75 * 485272495360
  rw [sum_add_distrib, ← mul_sum, Dn_adds.sum, x0, x1] at A
  --> A : ↑(UB 0) * 9007199254740992 + (sn SIDE / 4611686018427387904 * Dn (res 0) (G 4611686018427387904) 99 0 4611686018427387904 + ∑ x ∈ range (UB 0), ↑((c x).flat1 * (c x).weight / 8378186180 + 1)) < …
  have T (n : ℕ) (l : n ≤ UB 0) : ∀ x, 0 ≤ x → x < X n → |res 0 x| ≤ 2~50 := by
    induction n with
    --> l : 0 ≤ UB 0  ⊢ ∀ (x : ℝ), 0 ≤ x → x < X 0 → |res 0 x| ≤ 1125899906842624
    | zero => exact fun _ a b => λ[a, b, x0]
    | succ n I =>
      --> I : n ≤ UB 0 → ∀ (x : ℝ), 0 ≤ x → x < X n → |res 0 x| ≤ 1125899906842624;  l : n + 1 ≤ UB 0
      --> ⊢ ∀ (x : ℝ), 0 ≤ x → x < X (n + 1) → |res 0 x| ≤ 1125899906842624
      obtain ⟨f, -, p, q⟩ := F n l
      --> f : Fine (c n);  p : X n = ↑(c n).a;  q : X (n + 1) = ↑(c n).a + 2 * ↑(c n).h
      exact
        fun x a b => (lt_or_ge ..).elim (I ω[l] x a) fun a => λ[f.sup x λ[a, p] λ[b, q], f.ok.1]
  obtain ⟨U, L, C⟩ := lya_both.2
  --> U : ℝ → ℝ;  L : Lya fl U;  C : Cells 1 U
  have L := setup.limit L (fun x => (C x).1.2) (by_period 2~62 λ[] (fun x => by rw [setup.pr]) (x1 ▸ T _ le_rfl)) RR_le NL
    (fun n => Wt_sum X (fun i l => by simp only [F i l]; exact (F i l).1.tail n) ⟨x0, x1⟩) RR_wt
  --> L : |Dn (res 0) (G 4611686018427387904) 99 0 4611686018427387904 - 604462909807314587353088 * (1208925819614629174706176 * value - 2163216933073925888 * 131072)| ≤ (7.5 * (575642118115033088 / 2048) * (8378186180 * 590295810358705651712 / 575642118115033088 * ∑ i ∈ range (UB 0), ↑((c i).flat1 * (c i).weight / 8378186180 + 1)) + 5 * 1125899906842624 * (131072 * 2421135159674378752)) * 0.8 ^ 99
  norm_num only at L ⊢; lin! [amul (sn_le SIDE) L, A, sum_nonneg (s := range (UB 0)) fun i _ => nn ((c i).flat1 * (c i).weight / TAIL + 1)]
end Ly

end

section -- Ly.Final

theorem main : Facts → Lower (0.234536449839874258537028) := fun h => by
  --> ⊢ Lower 0.234536449839874258537028
  have : Fact Facts := ⟨h⟩
  have := Ly.bound
  --> this : 158456325028528675187087900672 * Ly.sn Numerics.SIDE * (value - 2163216933073925888 / 9223372036854775808) ≤ 158456325028528675187087900672 * Numerics.CLAIM + 20.75 * 485272495360 + 160 * 2421135159674378752 * 0.8 ^ 99
  norm_num [Numerics.fact10.1] at this
  unfold Lower; linarith [Numerics.fact10.2]

end
```

## Numerical facts for the upper bound

The proof assumes some finite numerical facts, as the proposition `Facts`, with their definitions in the namespace `Numerics`. They were checked in ball arithmetic by a generated program, which isn't shown.

Some assertions are random. `Passes d` says that those hold for a draw `d` of independent uniform numbers, whose law is `Chance.law`. Of them, `Facts` says only that they hold with probability above 10⁻⁹.

## Proof for the upper bound

What is the same as in the lower bound's proof, or nearly so, is left out.

```lean
-- Left out here: 360 repetitive declarations («term__~__», Holds, before, …, fact9).
section
noncomputable section
namespace Numerics
theorem fact10 [h : Fact Facts] : (((Numerics.SIDE) = (0 : ℕ)) ∧ ((Numerics.CLAIM) ≤ (0.000000000000256441 : ℝ))) := h.out.2.2.2.2.2.2.2.2.2.2.1
theorem fact11 [h : Fact Facts] : (1 : ℝ) / 10 ^ 9 < Chance.law.real {d | Passes d} := h.out.2.2.2.2.2.2.2.2.2.2.2.1
macro "TAU" : term => `(371382011648)
macro "TC" : term => `(348170635920)
macro "SUPR" : term => `(575642118115033088)
macro "G0" : term => `(2163216933073925888)
macro "C0" : term => `(2774368288604728832)
macro "NL" : term => `(99)
macro "NU" : term => `(700000)
macro "FLAT" : term => `(1125899906842624)
macro "LIP" : term => `(1310720)
macro "GD" : term => `(3)
macro "NL2" : term => `(97)
macro "TVR" : term => `(2513368880042926592)

-- Left out here: 296 repetitive declarations (termTAIL, Frame, probeC, …, quo41_def).
end Numerics
namespace Ly
open Finset Numerics
variable {c k j p lo hi f tb yb klo khi dl pb : ℕ} {v : V} {x y t s : ℝ} {CH FR : ℕ → ℕ}
variable [Fact Facts]
lemma chunk_ok (h : c < NC) : 0 < clen c ∧ |base c - (cmin c - 2~62)| ≤ 2 ∧ ups (32 * c + 32) = 0 ∧ cmom c 0 < 2~58 ∧ msum c 0 ≤ cmom c 0 ∧
    msum c 1 ≤ cmom c 1 * 65536 ∧ msum c 2 ≤ cmom c 2 * 65536 := …  -- left out, as it's much like another proof
lemma ups_zero (h : k % 32 = 0 ∧ k ≤ 32 * NC) : ups k = 0 := …  -- left out, as it's much like another proof
lemma knot_ok (h : k < 32 * NC) : rabs k < (65536 * LIP) ∧ cy (k / 32 + 1) = cy (k / 32) + clen (k / 32) ∧
    (k % 32 = 31 ∧ ups k + wid k = 65536 ∧ (k + 1) / 32 = k / 32 + 1 ∧ (k + 1) % 32 = 0 ∧ ups (k + 1) = 0 ∨ (k + 1) / 32 = k / 32 ∧ (k + 1) % 32 = k % 32 + 1 ∧ ups (k + 1) = ups k + wid k) := …  -- left out, as it's much like another proof

-- Left out here: 34 repetitive declarations (kn_succ, kn_mono, kn_chunk, …, segmoms_spec).
lemma moment_spec (p j long dl : ℕ) (h : j ≤ p ∧ p ≤ 2 ∧ khi ≤ 32 * NC) : ∑ k ∈ Ico klo khi, mom p j dl k ≤ moment klo khi p j long dl / 65536 := …  -- left out, as it's much like another proof

-- Left out here: 73 repetitive declarations (termU01_, ab1, abs_cancel, …, basic).
end Ly
namespace Ly
open Finset Numerics
variable {g g' : ℝ → ℝ} {E E' x y : ℝ} {K : ℕ → ℕ} {i j n f : ℕ} {F : Frame}
variable (o : Ok F)
include o
lemma Ok.merge : Monotone F.KS ∧ (∀ j ∈ range F.m, 0 < F.T2 (j + 1)) ∧
    ∀ c : ℕ → ℝ, ∑ i ∈ range F.m, c (F.KS (i + 1)) * (F.SL (i + 1) - F.SL i) = ∑ j ∈ range F.m, c (F.T1 j) * (F.T2 (j + 1) - F.T2 j) := …  -- left out, as it's much like another proof

-- Left out here: 34 repetitive declarations (unit, next, phi_eq, …, move).
end Ly
namespace Ly
open Finset Numerics
variable {E x y ε : ℝ} {i j k n v d X : ℕ} {F : Frame} (o : Ok F)
include o
variable {RC : ℕ → ℕ} (R : ∀ i, RC i = record F.KS F.SL F.VL F.AR (i / 3) (i % 3) F.m F.l2) (C : F.co = 65536)
include R C in
lemma Ok.evq {EV : ℕ → ℕ} (h : Ev F (12288 + F.sup / 2~49) (EV k) (k / 2~63)) : Ev F (12288 + F.sup / 2~49) (evq RC EV (3 * i) k) (k / 2~63) := …  -- left out, as it's much like another proof

-- Left out here: 89 repetitive declarations (four_def, whole_spec, portion_spec, …, est_words).
end Ly
namespace Ly
open Finset Numerics Chance
variable {l r h i j n v b u k up cap want cnt w0 w1 w2 w3 kind a ta tc gain mode fuel : ℕ} {x : ℝ} {NEXT : Draw → ℕ → ℕ} {PRE FIND : ℕ → ℕ} {z : Draw → ℕ}
variable [Fact Facts]
lemma audit_spec (A : Args n kind ta tc) (G : gain ∣ 2~24) (l : a + 2 * h ≤ 2~62) (e : gain * val n WD kind a (a + 2 * h) ta tc + 2~55 ≤ up) :
    Good (fun d cap => (audit d fuel)⟦⟧ kind a h ta tc gain up cap r mode) up (gain * val n WD kind a (a + 2 * h) ta tc) := by
  induction fuel using Nat.strong_induction_on generalizing a h ta tc gain up r mode with | _ fuel I =>
  --> I : ∀ m < fuel, ∀ {r h up a ta tc gain mode : ℕ}, Args n kind ta tc → gain ∣ 16777216 → a + 2 * h ≤ 4611686018427387904 → ↑gain * val n (wd w0 w1 w2 w3) kind a (a + 2 * h) ta tc + 36028797018963968 ≤ ↑up → Good (fun d cap => audit d m n w0 w1 w2 w3 kind a h ta tc gain up cap r mode) up (↑gain * val n (wd w0 w1 w2 w3) kind a (a + 2 * h) ta tc)
  intro cap c
  --> cap : ℕ;  c : up ≤ cap  ⊢ Est 0 10 (fun x => … x cap) (↑cap - 36028797018963968 - ↑gain * …)
  simp -zeta -zetaHave -letToHave only [audit_eq _ fuel]; lets; rw [funext_iff] at PRE_eq RS_eq
  --> cnt zoom cut prec : ℕ;  RS : ℕ → ℕ;  room used rads b u ratio : ℕ;  PRE FIND : ℕ → ℕ;  good : ℕ
  --> NEXT : Draw → ℕ → ℕ;  cnt_eq : cnt = hfan h fuel
  --> zoom_eq : zoom = if hzoom gain (cap - up + r) cap mode = 1 ∧ 16777216 % (gain * 8) = 0 then 8 else 1
  --> cut_eq : cut = if kind < 2 then mode % 2 else 0;  prec_eq : prec = hprec kind h mode
  --> RS_eq : ∀ (x : ℕ), RS x = probe n w0 w1 w2 w3 kind (a + 2 * (h * x / cnt)) (h * (x + 1) / cnt - h * x / cnt) (if x = 0 then ta else cut) (if x + 1 = cnt then tc else cut) (gain * zoom) prec
  --> room_eq : room = zoom * cap + cnt * 36028797018963968
  --> used_eq : used = zoom * 36028797018963968 + ∑ j ∈ range cnt, upper (RS j)
  --> rads_eq : rads = ∑ j ∈ range cnt, width (RS j);  b_eq : b = room - used + rads
  --> u_eq : u = b / 2147483648 + 1;  ratio_eq : ratio = hslack (rads / (gain * zoom)) kind
  --> PRE_eq : ∀ (x : ℕ), PRE x = ∑ j ∈ range x, (width (RS j) / u + 1 + hshare (width (RS j)) rads b u ratio)
  --> FIND_eq : FIND = fun c => ∑ j ∈ range cnt, ge c (PRE (j + 1))
  --> good_eq : good = if 0 < cnt ∧ rads < 288230376151711744 ∧ used ≤ room ∧ PRE cnt ≤ b / u ∧ (prec = 1 ∧ 512 * gain < r ∨ rads < r * zoom) then 1 else 0
  --> NEXT_eq : NEXT = fun e j => have p := RS j; if fuel = 0 then 0 else audit e (fuel - 1) n w0 w1 w2 w3 kind (a + 2 * (h * j / cnt)) (h * (j + 1) / cnt - h * j / cnt) (if j = 0 then ta else cut) (if j + 1 = cnt then tc else cut) (gain * zoom) (upper p) (upper p + ((PRE (j + 1) - PRE j) * u - width p)) (width p) (hmode p prec mode)
  --> ⊢ Est 0 10 (fun x => if good = 1 then pick NEXT PRE FIND x cnt b u / zoom else if fuel = 0 ∨ prec = 1 then cap - up else audit x (fuel - 1) n w0 w1 w2 w3 kind a h ta tc gain up cap r (mode + 2)) …
  split_ifs with g; rotate_left
  --> g : ¬good = 1;  h✝ : fuel = 0 ∨ prec = 1  ⊢ Est 0 10 (fun x => cap - up) …
  · exact .const λ[e, c]
  --> g : ¬good = 1;  h✝ : ¬(fuel = 0 ∨ prec = 1)  ⊢ Est 0 10 (fun x => …) …
  · exact I _ ω A G l e _ c
  --> g : good = 1  ⊢ Est 0 10 (fun x => pick NEXT PRE FIND x cnt b u / zoom) …
  obtain ⟨g1, g2, g3, g4, -⟩ := (guard good_eq ω[g]).1
  --> g1 : 0 < cnt;  g2 : rads < 288230376151711744;  g3 : used ≤ room;  g4 : PRE cnt ≤ b / u
  have Z : 0 < zoom ∧ gain * zoom ∣ 2~24 := by rw [zoom_eq]; split_ifs with h; exacts [⟨ω[], Nat.dvd_of_mod_eq_zero h.2⟩, by simpa using G]
  let t (j : ℕ) := if j = 0 then ta else if j = cnt then tc else cut
  refine ((pick_spec (fun j => gain * zoom * val n WD kind (a + 2 * (h * j / cnt)) (a + 2 * (h * (j + 1) / cnt)) (t j) (t (j + 1)) + 2~55 + width (RS j) - upper (RS j))
    (fun j m => ?_) g4 (by simp [PRE_eq]) ω[g1]).map (· / zoom) (zoom : ℝ)⁻¹ 0 (by positivity) nn fun _ => Nat.cast_div_le.trans λ[]).mono ?_
  --> j : ℕ;  m : j < cnt
  --> ⊢ PRE j < PRE (j + 1) ∧ Est 0 10 (fun x => NEXT x j) ((↑(PRE (j + 1)) - ↑(PRE j)) * ↑u - (↑gain * ↑zoom * val n (wd w0 w1 w2 w3) kind (a + 2 * (h * j / cnt)) (a + 2 * (h * (j + 1) / cnt)) (t j) (t (j + 1)) + 36028797018963968 + ↑(width (RS j)) - ↑(upper (RS j))))
  · have P := PRE_eq (j + 1); rw [sum_range_succ, ← PRE_eq] at P
    --> P : PRE (j + 1) = PRE j + (width (RS j) / u + 1 + hshare (width (RS j)) rads b u ratio)
    replace P : PRE j < PRE (j + 1) ∧ width (RS j) ≤ (PRE (j + 1) - PRE j) * u := ⟨λ[P], ((Nat.div_lt_iff_lt_mul ω[u_eq]).1 λ[P]).le⟩
    have T : (if j = 0 then ta else cut) = t j ∧ (if j + 1 = cnt then tc else cut) = t (j + 1) ∧ Args n kind (t j) (t (j + 1)) := by
      simp only [t, m.ne, if_false, Nat.succ_ne_zero, true_and, cut_eq]; unfold Args at A ⊢; /-> A : n ≤ 120 ∧ kind < 4 ∧ (ta ≤ 1 ∧ tc ≤ 1) ∧ (2 ≤ kind → ta = 0 ∧ tc = 0)  ⊢ n ≤ 120 ∧ kind < 4 ∧ ((if j = 0 then ta else if kind < 2 then mode % 2 else 0) ≤ 1 ∧ (if j + 1 = cnt then tc else if kind < 2 then mode % 2 else 0) ≤ 1) ∧ (2 ≤ kind → (if j = 0 then ta else if kind < 2 then mode % 2 else 0) = 0 ∧ (if j + 1 = cnt then tc else if kind < 2 then mode % 2 else 0) = 0) -/ split_ifs <;> omega
    have u : h * j / cnt ≤ h * (j + 1) / cnt := by gcongr; /-> ⊢ j ≤ j + 1 -/ om []
    --> ⊢ PRE j < PRE (j + 1) ∧ Est 0 10 (fun x => NEXT x j) ((↑(PRE (j + 1)) - ↑(PRE j)) * ↑u✝ - …)
    have v : h * (j + 1) / cnt ≤ h := Nat.div_le_of_le_mul λ[Nat.mul_le_mul_left h (show j + 1 ≤ cnt from m)]
    have R := RS_eq j
    --> R : RS j = probe n w0 w1 w2 w3 kind (a + 2 * (h * j / cnt)) (h * (j + 1) / cnt - h * j / cnt) (if j = 0 then ta else cut) (if j + 1 = cnt then tc else cut) (gain * zoom) prec
    simp only [NEXT_eq, T.1, T.2.1] at R ⊢
    --> R : RS j = probe n w0 w1 w2 w3 kind (a + 2 * (h * j / cnt)) (h * (j + 1) / cnt - h * j / cnt) (t j) (t (j + 1)) (gain * zoom) prec
    --> ⊢ PRE j < PRE (j + 1) ∧ Est 0 10 (fun x => if fuel = 0 then 0 else audit x (fuel - 1) n w0 w1 w2 w3 kind (a + 2 * (h * j / cnt)) (h * (j + 1) / cnt - h * j / cnt) (t j) (t (j + 1)) (gain * zoom) (upper (RS j)) (upper (RS j) + ((PRE (j + 1) - PRE j) * u✝ - width (RS j))) (width (RS j)) (hmode (RS j) prec mode)) …
    generalize h * j / cnt = p, h * (j + 1) / cnt = q at u v R ⊢
    --> p q : ℕ;  u : p ≤ q;  v : q ≤ h
    --> R : RS j = probe n w0 w1 w2 w3 kind (a + 2 * p) (q - p) (t j) (t (j + 1)) (gain * zoom) prec
    --> ⊢ PRE j < PRE (j + 1) ∧ Est 0 10 (fun x => if fuel = 0 then 0 else audit x (fuel - 1) n w0 w1 w2 w3 kind (a + 2 * p) (q - p) (t j) (t (j + 1)) (gain * zoom) (upper (RS j)) … (width (RS j)) (hmode (RS j) prec mode)) ((↑(PRE (j + 1)) - ↑(PRE j)) * ↑u✝ - (↑gain * ↑zoom * val n (wd w0 w1 w2 w3) kind (a + 2 * p) (a + 2 * q) (t j) (t (j + 1)) + 36028797018963968 + ↑(width (RS j)) - ↑(upper (RS j))))
    have U := (R ▸ probe_spec T.2.2 Z.2 ω[u, v, l] : Up _ (RS j)) ω[g2, rads_eq, single_le_sum (f := fun j => width (RS j)) (by simp) (mem_range.2 m), width_eq (RS j)]
    --> U : ↑(gain * zoom) * val n (wd w0 w1 w2 w3) kind (a + 2 * p) (a + 2 * p + 2 * (q - p)) (t j) (t (j + 1)) + 36028797018963968 ≤ ↑(RS j / 256) + ↑(rad (RS j))
    rw [← Nat.cast_add, ← upper_eq] at U; rw [show a + 2 * q = a + 2 * p + 2 * (q - p) from ω[u], ← Nat.cast_sub P.1.le]
    --> U : … ≤ ↑(upper (RS j))
    --> ⊢ PRE j < PRE (j + 1) ∧ Est 0 10 … (↑(PRE (j + 1) - PRE j) * ↑u✝ - (↑gain * ↑zoom * val n (wd w0 w1 w2 w3) kind (a + 2 * p) (a + 2 * p + 2 * (q - p)) (t j) (t (j + 1)) + 36028797018963968 + ↑(width (RS j)) - ↑(upper (RS j))))
    refine ⟨P.1, ?_⟩; split_ifs with f
    --> f : fuel = 0  ⊢ Est 0 10 (fun x => 0) …
    · exact .const λ[U, P]
    --> f : ¬fuel = 0  ⊢ Est 0 10 (fun x => …) …
    · exact (I _ ω[f] T.2.2 Z.2 ω[u, v, l] U _ ω[]).mono λ[P]
  --> ⊢ (↑zoom)⁻¹ * (↑b - ∑ j ∈ range cnt, (↑gain * ↑zoom * val n (wd w0 w1 w2 w3) kind (a + 2 * (h * j / cnt)) (a + 2 * (h * (j + 1) / cnt)) (t j) (t (j + 1)) + 36028797018963968 + ↑(width (RS j)) - ↑(upper (RS j)))) + 0 ≤ ↑cap - 36028797018963968 - …
  simp only [sum_sub_distrib, sum_add_distrib, ← mul_sum, val_sum n WD kind (fun j => a + 2 * (h * j / cnt)) t, ← Nat.cast_sum, sum_const, card_range, nsmul_eq_mul, Nat.mul_div_cancel _ g1,
    mul_zero, Nat.zero_div, add_zero, show t 0 = ta ∧ t cnt = tc by simp [t, show cnt ≠ 0 from ω[g1]]]
  --> ⊢ (↑zoom)⁻¹ * (↑b - (↑gain * ↑zoom * … + ↑cnt * 36028797018963968 + ↑(∑ x ∈ range cnt, width (RS x)) - ↑(∑ x ∈ range cnt, upper (RS x)))) ≤ ↑cap - 36028797018963968 - ↑gain * val n (wd w0 w1 w2 w3) kind a (a + 2 * h) ta tc
  rw [inv_mul_le_iff₀ λ[Z]]; /-> ⊢ ↑b - … ≤ ↑zoom * (↑cap - 36028797018963968 - …) -/ lin! [b_eq, room_eq, used_eq, rads_eq, g3]

-- Left out here: 34 repetitive declarations (dec, ip, n2, …, top).
end Ly
namespace Ly
open Finset Numerics Chance
variable {c : unitC} {i j n nc kind tier w w0 w1 w2 w3 up cap want p : ℕ} {x : ℝ} [Fact Facts]
variable (f : Fine c)
include f
lemma Fine.value (s : Cut j nc) (A : n ≤ 120 ∧ kind < 4 ∧ tier < 2) : Up (vl c n WD kind j nc) (c.value⟦⟧ kind j nc tier) := …  -- left out, as it's much like another proof

-- Left out here: 9 repetitive declarations (cell, cells, part, …, stage4).
lemma Fine.stage3 (A : n ≤ 120) (e : vl c n WD c.sg 0 256 + 2~55 ≤ up) : Good (fun d => (c.stage3 d)⟦⟧ nc up) up (vl c n WD c.sg 0 256) := …  -- left out, as it's much like another proof

-- Left out here: 10 repetitive declarations («_aux_Proof___macroRules_Ly_term_⟪⟫_1», survey, stage2, …, bound).
end Ly
end

theorem main : Facts → Upper (0.234536449839874539985428) := fun h => by
  --> ⊢ Upper 0.234536449839874539985428
  have : Fact Facts := ⟨h⟩
  have := Ly.bound
  --> this : 158456325028528675187087900672 * Ly.sn Numerics.SIDE * (value - 2163216933073925888 / 9223372036854775808) ≤ 158456325028528675187087900672 * Numerics.CLAIM + 20.75 * 371382011648 + 160 * 2513368880042926592 * 0.8 ^ 99
  norm_num [Numerics.fact10.1] at this
  unfold Upper; linarith [Numerics.fact10.2]

end
```
